# A doubly bottom tetraquark with mixed colours: bounds proved in Lean

## Problem

I want a rigorous lower bound on the ground-state energy of a tetraquark made of two bottom quarks of 5.2 GeV and two light antiquarks of 0.33 GeV, in a nonrelativistic quark model with colour. Each pair has the potential −(3/16) λᵢ·λⱼ (0.17 r − 0.5/r), where λ stands for a quark's Gell-Mann matrices, or minus their conjugates for an antiquark. Energies are in GeV and lengths in GeV⁻¹, with ħ = c = 1, and the rest masses are left out. The four particles have two colour singlets, in which the quarks form an antitriplet or a sextet, and the potential mixes them. There are no spin forces, and spin can satisfy the exclusion principle, so the wavefunction need have no symmetry. The known value, from my own variational calculation with explicitly correlated Gaussians, is 1.249959 GeV. Two mesons far apart have 1.25652 GeV, so this tetraquark is stable against strong decay, as lattice QCD also predicts.

## Result

The exact value is between 1.2499586301444 and 1.2499586313002. The bounds differ by 9.2e-10 of the upper one. The known value quoted above is only approximate.

## The claim in Lean 4

```lean
import Mathlib

open MeasureTheory

abbrev Space := EuclideanSpace ℝ (Fin 3)

/-- The mass of each quark, in GeV. -/
noncomputable def quarkMass : ℝ := 5.2

/-- The mass of each antiquark, in GeV. -/
noncomputable def antiquarkMass : ℝ := 0.33

/-- The strength of the Coulomb attraction in a meson. -/
noncomputable def coulomb : ℝ := 0.5

noncomputable def kinetic {N : ℕ} (mass : Fin N → ℝ) (ψ : (Fin N → Space) → ℝ)
    (x : Fin N → Space) : ℝ :=
  ∑ i, ∑ k, fderiv ℝ ψ x (Pi.single i (EuclideanSpace.single k 1)) ^ 2 / (2 * mass i)

/-- The potential of a quark and an antiquark in a meson. -/
noncomputable def force (r : ℝ) : ℝ := 0.17 * r - coulomb / r

/-- The quadratic form of `-(3/16) λᵢ·λⱼ`, on the colour singlet that has amplitude `a` for the quarks
to form an antitriplet and `b` for a sextet. Particles 0 and 1 are the quarks. -/
noncomputable def colour (i j : ℕ) (a b : ℝ) : ℝ :=
  if (i < 2 ↔ j < 2) then a ^ 2 / 2 - b ^ 2 / 4
  else a ^ 2 / 4 + 5 / 8 * b ^ 2 + (-1) ^ (i + j) * (3 * Real.sqrt 2 / 4) * a * b

noncomputable def masses : Fin 4 → ℝ := ![quarkMass, quarkMass, antiquarkMass, antiquarkMass]

/-- Every state, with antitriplet part `ψ` and sextet part `χ`, has energy at least `bound`. -/
def Claim (bound : ℝ) : Prop :=
  ∀ ψ χ : (Fin 4 → Space) → ℝ, ContDiff ℝ (⊤ : ℕ∞) ψ → HasCompactSupport ψ →
    ContDiff ℝ (⊤ : ℕ∞) χ → HasCompactSupport χ →
    bound * ∫ x, (ψ x ^ 2 + χ x ^ 2) ≤ ∫ x, (kinetic masses ψ x + kinetic masses χ x +
      ∑ i : Fin 4, ∑ j ∈ Finset.Iio i, force ‖x i - x j‖ * colour i j (ψ x) (χ x))
```

## Numerical facts

These assertions were checked in ball arithmetic. The proof assumes them, as the proposition `Facts` about exact real numbers, with their definitions in the namespace `Numerics`. A body of `...` stands for an array in the certificate.

```python
bits = 128

# Lengths are in units of pi / 0.17, so that a pair's potential is pi r - bb / (2 r).  Energies are in GeV.
# The index s is the sector: a state has the sign (-1)^s under exchange of the antiquarks, and the parity (-1)^(s // 2).
quark = real(5.2)
antiquark = real(0.33)
strength = real(0.5)
lower = 1.2499586301444
upper = 1.2499586313002
length = pi / 0.17
bb = 2 * strength / length

@table(3)
def lam(i: Nat) -> Real:
    return ((0 if i == 1 else 1 / quark) + (0 if i == 0 else 1 / antiquark)) / (4 * length ** 2)

# The pairs 01, 23, 02, 13, 03, 12 in terms of the three Jacobi vectors.
@table(6, 3)
def pv(e: Nat, i: Nat) -> Real:
    return (real(2) if i == e else 0) if e < 2 else (-1 if (i == 0 and (e == 3 or e == 5)) or (i == 1 and (e == 2 or e == 5)) else 1)

# The coefficient of the squared distance g in the dot product of two combinations of Jacobi vectors.
def dotc(p0: Real, p1: Real, p2: Real, q0: Real, q1: Real, q2: Real, g: Nat) -> Real:
    return (p0 * q0 - p2 * q2) / 4 if g == 0 else (p1 * q1 - p2 * q2) / 4 if g == 1 else (2 * p2 * q2 + pv(g, 0) * pv(g, 1) * (p0 * q1 + p1 * q0) + pv(g, 0) * (p0 * q2 + p2 * q0) + pv(g, 1) * (p1 * q2 + p2 * q1)) / 8

@table(6, 6, 6)
def dots(e: Nat, f: Nat, g: Nat) -> Real:
    return dotc(pv(e, 0), pv(e, 1), pv(e, 2), pv(f, 0), pv(f, 1), pv(f, 2), g)

# ---------------------------------------------------------------------------------------------------------------------
# Step 1.  In each sector, H - (spare kinetic energy) - level is a sum of squares plus an oscillator with one negative level.
def level(s: Nat) -> Real: ...
def spare(s: Nat, i: Nat) -> Real: ...

# The monomials in the six distances.  The index I = 2 i + c stands for monomial i times colour channel c.
def nb() -> Nat: ...
def pw(i: Nat, e: Nat) -> Nat: ...
def lowered(i: Nat, e: Nat) -> Nat: ...
def partner(i: Nat) -> Nat: ...
assert 0 < nb() and all(pw(0, e) == 0 for e in range(6))
assert all(pw(i, e) <= 2 and lowered(i, e) < nb() and (pw(i, e) == 0 or all(pw(lowered(i, e), f) == pw(i, f) - (1 if f == e else 0) for f in range(6))) for i in range(nb()) for e in range(6))
assert all(partner(i) < nb() and partner(partner(i)) == i and all(pw(partner(i), e) == pw(i, e if e < 2 else e + 2 if e < 4 else e - 2) for e in range(6)) for i in range(nb()))

# The wavefunction is divided by this positive, even and symmetric polynomial.
def weight(s: Nat, i: Nat) -> Real: ...
assert all(0 < weight(s, 0) and all(0 <= weight(s, i) and weight(s, partner(i)) == weight(s, i) and (weight(s, i) == 0 or all(pw(i, e) % 2 == 0 for e in range(6))) for i in range(nb())) for s in range(4))

# Two-body inequalities  |grad_w F|^2 + (lin r + quad r^2 - inv / r - en) F^2 >= 0.
def nq() -> Nat: ...
def edge(q: Nat) -> Nat: ...
def wdir(q: Nat, i: Nat) -> Real: ...
def lin(q: Nat) -> Real: ...
def quad(q: Nat) -> Real: ...
def inv(q: Nat) -> Real: ...
def en(q: Nat) -> Real: ...
def rank(q: Nat) -> Nat: ...
def factor(s: Nat, q: Nat, k: Nat, I: Nat) -> Real: ...
# Some follow from a positive supersolution, expanded in Poisson weights.
def rate(q: Nat) -> Real: ...
def steps(q: Nat) -> Nat: ...
def solution(q: Nat, n: Nat) -> Real: ...
def sup(q: Nat, n: Nat) -> Real:
    return max(1, solution(q, min(n, steps(q))))
def defect(q: Nat, n: Nat) -> Real:
    k = rate(q)
    return n * (lin(q) * ((n - 1) * sup(q, n - 1 - 1) / k) - en(q) * sup(q, n - 1) - k * (k * (sup(q, n - 1 + 1 + 1) - sup(q, n - 1 + 1)) - k * (sup(q, n - 1 + 1) - sup(q, n - 1)))) / k - 2 * (k * (sup(q, n + 1) - sup(q, n))) - inv(q) * sup(q, n)
assert all(quad(q) != 0 or (edge(q) < 6 and sum(wdir(q, i) * pv(edge(q), i) for i in range(3)) == 1 and 0 < rate(q) and 0 <= lin(q) and all(0 <= defect(q, n) for n in range(steps(q) + 2))
    and en(q) <= lin(q) * steps(q) / rate(q) and inv(q) <= steps(q) * (lin(q) * steps(q) / rate(q) - en(q)) / rate(q)) for q in range(nq()))
# The others are for functions that are odd under exchange of the antiquarks.
assert all(quad(q) == 0 or (edge(q) == 1 and wdir(q, 0) == 0 and wdir(q, 2) == 0 and lin(q) == 0 and inv(q) == 0 and en(q) == 5 and 1 <= 4 * wdir(q, 1) ** 2 * quad(q)
    and all(factor(s, q, k, 2 * partner(i) + 1) == -((-1) ** s * factor(s, q, k, 2 * i)) for s in range(4) for k in range(rank(q)) for i in range(nb()))) for q in range(nq()))

# The oscillator acts on this mixture of the colour channels, in frame 0.  For odd parity an oscillator has no level below
# one quantum, so two more, in frames 1 and 2, can act on any number of functions.
def mix(s: Nat, c: Nat) -> Real: ...
def frame(s: Nat, o: Nat, i: Nat) -> Real: ...
def orank() -> Nat: ...
def ofactor(s: Nat, q: Nat, k: Nat, I: Nat) -> Real: ...
assert all(0 < frame(s, o, i) for s in range(4) for o in range(3) for i in range(3))

# Terms 0 to 2 are the Hamiltonian, 3 to 8 minus the oscillators and their mirror images, and the rest minus the two-body inequalities.
def cnorm(q: Nat) -> Real:
    return 1 if q == 0 else 2 if q == 1 else real(0)
def ccol(q: Nat, e: Nat) -> Real:
    return (1 / 2 if e < 2 else 1 / 4) if q == 0 else (-1 / 2 if e < 2 else 5 / 4) if q == 1 else (0 if e < 2 else 3 / 2 if e < 4 else -3 / 2)
def shear(s: Nat, q: Nat) -> Real:
    return frame(s, (q - 3) // 2, 3) if q % 2 == 1 else -frame(s, (q - 3) // 2, 3)
def fmat(s: Nat, q: Nat, i: Nat, j: Nat) -> Real:
    return frame(s, (q - 3) // 2, i) if i == j else shear(s, q) if i == 1 and j == 0 else 0
def finv(s: Nat, q: Nat, i: Nat, j: Nat) -> Real:
    return 1 / frame(s, (q - 3) // 2, i) if i == j else -shear(s, q) / frame(s, (q - 3) // 2, 0) / frame(s, (q - 3) // 2, 1) if i == 1 and j == 0 else 0
@table(4, 9 + nq(), 3, 3)
def kinm(s: Nat, q: Nat, t: Nat, u: Nat) -> Real:
    return (cnorm(q) * (lam(t) - spare(s, t)) / pi if t == u else 0) if q < 3 else -sum(fmat(s, q, t, i) * fmat(s, q, u, i) for i in range(3)) if q < 9 else -(wdir(q - 9, t) * wdir(q - 9, u))
def vlin(q: Nat, e: Nat) -> Real:
    return ccol(q, e) if q < 3 else 0 if q < 9 else -lin(q - 9) if e == edge(q - 9) else 0
def vinv(q: Nat, e: Nat) -> Real:
    return -ccol(q, e) * bb / 2 / pi if q < 3 else 0 if q < 9 else inv(q - 9) if e == edge(q - 9) else 0
@table(4, 9 + nq(), 6)
def vquad(s: Nat, q: Nat, e: Nat) -> Real:
    return 0 if q < 3 else -sum(dotc(finv(s, q, i, 0), finv(s, q, i, 1), finv(s, q, i, 2), finv(s, q, i, 0), finv(s, q, i, 1), finv(s, q, i, 2), e) for i in range(3)) if q < 9 else -quad(q - 9) if e == edge(q - 9) else 0
def vconst(s: Nat, q: Nat) -> Real:
    return -cnorm(q) * level(s) / pi if q < 3 else 9 + (4 if s < 2 and q < 5 else real(2)) if q < 9 else en(q - 9)
def potv(s: Nat, q: Nat, b: Nat) -> Real:
    return vlin(q, b) if b < 6 else vinv(q, b - 6) if b < 12 else vquad(s, q, b - 12) if b < 18 else vconst(s, q) if b < 19 else 0
def ranks(q: Nat) -> Nat:
    return 1 if q < 5 else orank() if q < 9 else rank(q - 9)
def side(s: Nat, q: Nat, k: Nat, right: Nat, I: Nat) -> Real:
    return weight(s, I // 2) * (-1 if I % 2 == 1 and (q == 1 or (q == 2 and right == 1)) else 1) if q < 3 else (mix(s, (I + q + 1) % 2) if I < 2 else 0) if q < 5 else (0 if s < 2 else ofactor(s, q - 5, k, I)) if q < 9 else factor(s, q - 9, k, I)
@table(4, 9 + nq(), 2 * nb(), 2 * nb())
def outer(s: Nat, q: Nat, I: Nat, J: Nat) -> Real:
    return sum(side(s, q, k, 0, I) * side(s, q, k, 1, J) for k in range(ranks(q)))

# Block b has the nonnegative multiplier (r_x + r_y - r_z) r_v / r_w, where the index 6 stands for the number 1.
def extra() -> Nat: ...
def multiplier(b: Nat, k: Nat) -> Nat: ...
@table(19 + extra(), 5)
def mi(b: Nat, k: Nat) -> Nat:
    return (b % 6 if (k == 0 and b < 6) or (k == 4 and b // 6 == 1) or ((k == 0 or k == 3) and b // 6 == 2) else 6) if b < 19 else multiplier(b - 19, k)
def sides(x: Nat, y: Nat, z: Nat) -> Nat:
    return 2 ** x + 2 ** y + 2 ** z
def triangle(x: Nat, y: Nat, z: Nat) -> Nat:
    return 1 if x < 6 and y < 6 and z < 6 and (sides(x, y, z) == 37 or sides(x, y, z) == 25 or sides(x, y, z) == 22 or sides(x, y, z) == 42) else 0
assert all(mi(b, 1) == mi(b, 2) or triangle(mi(b, 0), mi(b, 1), mi(b, 2)) == 1 for b in range(19 + extra()))

# These Gram matrices add up to a divergence.  Number 9 H + K < 81 pairs the vectors H and K, which are the three gradients
# and the six unit vectors, and number 81 + b belongs to block b.  Adding the terms above makes them all positive.
def slot(k: Nat, I: Nat, J: Nat) -> Nat: ...
def stored(s: Nat, n: Nat) -> Real: ...
def gram(s: Nat, k: Nat, I: Nat, J: Nat) -> Real:
    return stored(s, slot(k, I, J) // 2) if slot(k, I, J) % 2 == 0 else -stored(s, slot(k, I, J) // 2)
def dead(b: Nat, I: Nat) -> Nat: ...
@table(4, 19 + extra(), 2 * nb(), 2 * nb())
def smat(s: Nat, b: Nat, I: Nat, J: Nat) -> Real:
    return gram(s, 81 + b, I, J) + sum(potv(s, q, b) * outer(s, q, I, J) for q in range(9 + nq()))
assert all(psd(2 * nb(), lambda I, J: smat(s, b, I, J) + (real(dead(b, I)) if I == J else 0))
    and all(dead(b, I) + dead(b, J) == 0 or smat(s, b, I, J) == 0 for I in range(2 * nb()) for J in range(2 * nb())) for s in range(4) for b in range(19 + extra()))

@table(3 * (2 * nb()), 9 * (2 * nb()))
def lift(p: Nat, n: Nat) -> Real:
    return (real(1) if n == 9 * (p // 3) + p % 3 else 0) + sum(pv(e, p % 3) * pw(p // 3 // 2, e) if n == 9 * (2 * lowered(p // 3 // 2, e) + p // 3 % 2) + (3 + e) else 0 for e in range(6))
@table(4, 3 * (2 * nb()), 3 * (2 * nb()))
def wmat(s: Nat, p: Nat, r: Nat) -> Real:
    return sum(kinm(s, q, p % 3, r % 3) * outer(s, q, p // 3, r // 3) for q in range(9 + nq()))
@table(9 * (2 * nb()), 3 * (2 * nb()))
def touch(n: Nat, p: Nat) -> Nat:
    return 0 if lift(p, n) == 0 else 1
@table(4, 3 * (2 * nb()), 9 * (2 * nb()))
def half(s: Nat, p: Nat, m: Nat) -> Real:
    return sum(0 if touch(m, r) == 0 else lift(r, m) * wmat(s, p, r) for r in range(3 * (2 * nb())))
def vgram(s: Nat, n: Nat, m: Nat) -> Real:
    return gram(s, 9 * (n % 9) + m % 9, n // 9, m // 9) if n % 9 < 3 or 3 <= m % 9 else 0
assert all(psd(9 * (2 * nb()), lambda n, m: vgram(s, n, m) + sum(0 if touch(n, p) == 0 else lift(p, n) * half(s, p, m) for p in range(3 * (2 * nb())))) for s in range(4))

# That they add up to a divergence is a set of exact identities between polynomials, whose monomials are written in base 8.
@table(7)
def step(e: Nat) -> Nat:
    return 8 ** e if e < 6 else 0
@table(nb())
def code(i: Nat) -> Nat:
    return sum(pw(i, e) * 8 ** e for e in range(6))
def products() -> Nat: ...
def pcode(u: Nat) -> Nat: ...
def lookup(n: Nat) -> Nat: ...
assert all(lookup(code(i) + code(j)) < products() and pcode(lookup(code(i) + code(j))) == code(i) + code(j) for i in range(nb()) for j in range(nb()))
@table(products(), nb())
def hits(u: Nat, i: Nat) -> Nat:
    return sum(1 if code(i) + code(j) == pcode(u) else 0 for j in range(nb()))
@table(4, 100 + extra(), 2, 2, products())
def poly(s: Nat, k: Nat, c: Nat, d: Nat, u: Nat) -> Real:
    return sum(0 if hits(u, i) == 0 else sum(gram(s, k, 2 * i + c, 2 * j + d) if code(i) + code(j) == pcode(u) else 0 for j in range(nb())) for i in range(nb()))
# The coefficient t of  x r_g r_h / (r_e r_f)  times the derivative with respect to r_v of polynomial k, times all six distances.
def term(s: Nat, k: Nat, c: Nat, d: Nat, g: Nat, h: Nat, e: Nat, f: Nat, v: Nat, x: Real, t: Nat) -> Real:
    have = t + step(e) + step(f) + step(v)
    need = 37449 + step(g) + step(h)
    n = have - need
    return x * real(n // step(v) % 8 if v < 6 else 1) * poly(s, k, c, d, lookup(n)) if need <= have and lookup(n) < products() and pcode(lookup(n)) == n else 0
@table(6, 6, 6)
def acute(e: Nat, f: Nat, g: Nat) -> Nat:
    return 0 if dots(e, f, g) == 0 else 1
@table(6, 6, 6, 3)
def slope(e: Nat, f: Nat, g: Nat, i: Nat) -> Real:
    return dots(e, f, g) * pv(f, i) / 2
unit = real(1)
def scalar(s: Nat, c: Nat, d: Nat, t: Nat) -> Real:
    angles = sum(0 if acute(e, f, g) == 0 else term(s, 9 * (3 + e) + (3 + f), c, d, g, g, e, f, 6, dots(e, f, g), t) - sum(term(s, 9 * i + (3 + e), c, d, g, g, e, f, f, slope(e, f, g, i), t) for i in range(3)) for e in range(6) for f in range(6) for g in range(6))
    spread = sum(term(s, 9 * i + (3 + e), c, d, 6, 6, e, 6, 6, pv(e, i), t) for i in range(3) for e in range(6))
    def block(b: Nat, k: Nat) -> Real:
        return term(s, 81 + b, c, d, mi(b, k), mi(b, 3), mi(b, 4), 6, 6, unit, t)
    return angles - spread + sum(block(b, 0) + block(b, 1) - block(b, 2) for b in range(19 + extra()))
def current(s: Nat, c: Nat, d: Nat, i: Nat, j: Nat, t: Nat) -> Real:
    return sum(term(s, 9 * i + (3 + e), c, d, 6, 6, e, 6, 6, pv(e, j), t) for e in range(6))
assert all(scalar(s, 0, 0, t) == 0 and scalar(s, 1, 1, t) == 0 and scalar(s, 0, 1, t) + scalar(s, 1, 0, t) == 0 for s in range(4) for t in range(262144))
assert all(current(s, 0, 1, i, j, t) - current(s, 1, 0, i, j, t) == 0 for s in range(4) for i in range(3) for j in range(3) for t in range(262144))
assert all(term(s, 9 * i + j, c, d, 6, 6, 6, 6, 6, unit, t) + term(s, 9 * j + i, d, c, 6, 6, 6, 6, 6, unit, t) == 0 for s in range(4) for c in range(2) for d in range(2) for i in range(3) for j in range(3) for t in range(262144))

# ---------------------------------------------------------------------------------------------------------------------
# Step 2.  The energy of a trial function of correlated Gaussians exceeds the bound by more than its squared residual, in the
# norm dual to  level - lower + spare kinetic energy.  The index 8 k + 2 g + s is Gaussian k of sector s after exchange g.
def count(s: Nat) -> Nat: ...
def shape(s: Nat, k: Nat, i: Nat, j: Nat) -> Real: ...
def coef(s: Nat, k: Nat, a: Nat) -> Real: ...
size = 8 * max(count(0), count(1))
def sg(g: Nat, i: Nat) -> Real:
    return -1 if (i == 0 and g % 2 == 1) or (i == 1 and g // 2 == 1) else 1
def cof(a: Real, b: Real, c: Real, d: Real, e: Real, f: Real, i: Nat, j: Nat) -> Real:
    return (b * c - f * f if i == 0 else a * c - e * e if i == 1 else a * b - d * d) if i == j else e * f - c * d if i + j == 1 else d * f - b * e if i + j == 2 else d * e - a * f
def det3(a: Real, b: Real, c: Real, d: Real, e: Real, f: Real) -> Real:
    return a * (b * c - f * f) + d * (e * (f + f) - c * d) - b * e * e
@table(size, 3, 3)
def prec(n: Nat, i: Nat, j: Nat) -> Real:
    return sg(n // 2 % 4, i) * shape(n % 2, n // 8, min(i, j), max(i, j)) * sg(n // 2 % 4, j)
@table(size)
def pdet(n: Nat) -> Real:
    return det3(prec(n, 0, 0), prec(n, 1, 1), prec(n, 2, 2), prec(n, 0, 1), prec(n, 0, 2), prec(n, 1, 2))
assert all(psd(3, lambda i, j: prec(n, i, j)) and 0 < pdet(n) for n in range(size))
@table(size, 3, 3)
def cov(n: Nat, i: Nat, j: Nat) -> Real:
    return cof(prec(n, 0, 0), prec(n, 1, 1), prec(n, 2, 2), prec(n, 0, 1), prec(n, 0, 2), prec(n, 1, 2), i, j) * (1 / pdet(n))
@table(size, 6, 3)
def arm(n: Nat, e: Nat, i: Nat) -> Real:
    return sum(cov(n, i, j) * pv(e, j) for j in range(3))
@table(size, 6)
def wide(n: Nat, e: Nat) -> Real:
    return sum(pv(e, i) * arm(n, e, i) for i in range(3))
@table(size, 2)
def amp(n: Nat, a: Nat) -> Real:
    return (sg(n // 2 % 4, 0) * sg(n // 2 % 4, 1)) ** (n % 2 + a) * coef(n % 2, n // 8, a)
def col(e: Nat, c: Nat, d: Nat) -> Real:
    return ((1 / 2 if c == 0 else -1 / 4) if c == d else 0) if e < 2 else (1 / 4 if c == 0 else 5 / 8) if c == d else (3 if e < 4 else -3) * sqrt(2) / 8
@table(size, 6, 2)
def hue(n: Nat, e: Nat, a: Nat) -> Real:
    return sum(col(e, a, d) * amp(n, d) for d in range(2))
@table(3)
def mu(i: Nat) -> Real:
    return 4 * pi * lam(i)

# The dual norm is at most a sum of heat kernels, of which the first is the identity.
def kernels(s: Nat) -> Nat: ...
def time(s: Nat, j: Nat) -> Real: ...
def share(s: Nat, j: Nat) -> Real: ...
@table(2, max(kernels(0), kernels(1)) + 1, 3)
def heat(s: Nat, j: Nat, i: Nat) -> Real:
    return time(s, j) * (4 * pi * spare(s, i))
nought = real(0)
mid = 1 / 2
sesqui = 3 / 2
seven = 7 / 4

def angle(c: Real, D: Real) -> Real:
    return 1 / D if c == nought else arctan(c / D) / c if nought < D else (pi / 2 - arctan(D / abs(c))) / abs(c)
# The product of two potentials.
def both(aa: Real, h: Real, pp: Real, c: Real) -> Real:
    cc = c * c
    D = sqrt(aa - cc)
    return D * h + angle(c, D) * (pp + cc + cc)
def tint(n: Nat, m: Nat, e: Nat, f: Nat) -> Real:
    return hue(n, e, 0) * hue(m, f, 0) + hue(n, e, 1) * hue(m, f, 1)
def plain(n: Nat, m: Nat) -> Real:
    return amp(n, 0) * amp(m, 0) + amp(n, 1) * amp(m, 1)
def tinge(n: Nat, m: Nat, e: Nat) -> Real:
    return hue(n, e, 0) * amp(m, 0) + hue(n, e, 1) * amp(m, 1)

def flat(n: Nat, m: Nat) -> Real:
    w0 = prec(m, 0, 0) + prec(n, 0, 0)
    w1 = prec(m, 1, 1) + prec(n, 1, 1)
    w2 = prec(m, 2, 2) + prec(n, 2, 2)
    w3 = prec(m, 0, 1) + prec(n, 0, 1)
    w4 = prec(m, 0, 2) + prec(n, 0, 2)
    w5 = prec(m, 1, 2) + prec(n, 1, 2)
    r = 1 / det3(w0, w1, w2, w3, w4, w5)
    @table(3, 3)
    def C(i: Nat, j: Nat) -> Real:
        return cof(w0, w1, w2, w3, w4, w5, i, j) * r
    def along(e: Nat, x: Real, y: Real, z: Real) -> Real:
        return x + x if e == 0 else y + y if e == 1 else z + x - y if e == 2 else z - x + y if e == 3 else z + x + y if e == 4 else z - x - y
    @table(6, 3)
    def v(e: Nat, i: Nat) -> Real:
        return along(e, C(i, 0), C(i, 1), C(i, 2))
    @table(6)
    def a(e: Nat) -> Real:
        return along(e, v(e, 0), v(e, 1), v(e, 2))
    @table(6)
    def h(e: Nat) -> Real:
        return sesqui - bb / a(e)
    @table(6)
    def p(e: Nat) -> Real:
        return a(e) - bb
    @table(3, 3)
    def w(e: Nat, f: Nat) -> Real:
        return tint(n, m, 2 * e, 2 * f)
    return pi * sum(w(e // 2, e // 2) * (mid * p(e) * p(e) / a(e) + a(e)) for e in range(6)) + sum((w(e // 2, f // 2) + w(f // 2, e // 2)) * both(a(e) * a(f), h(e) + h(f), p(e) * p(f), along(e, v(f, 0), v(f, 1), v(f, 2))) for e in range(6) for f in range(e))

def core(j: Nat, n: Nat, m: Nat, c00: Real, c11: Real, c22: Real, c01: Real, c02: Real, c12: Real) -> Real:
    def who(o: Nat) -> Nat:
        return n if o == 0 else m
    @table(2, 3, 3)
    def y(o: Nat, e: Nat, i: Nat) -> Real:
        k = who(o)
        return c00 * arm(k, e, 0) + c01 * arm(k, e, 1) + c02 * arm(k, e, 2) if i == 0 else c01 * arm(k, e, 0) + c11 * arm(k, e, 1) + c12 * arm(k, e, 2) if i == 1 else c02 * arm(k, e, 0) + c12 * arm(k, e, 1) + c22 * arm(k, e, 2)
    @table(2, 6, 3)
    def z(o: Nat, e: Nat, i: Nat) -> Real:
        return y(o, e, i) if e < 3 else y(o, 2, i) + y(o, 1, i) - y(o, 0, i) if e == 3 else y(o, 2, i) + y(o, 1, i) if e == 4 else y(o, 2, i) - y(o, 0, i)
    def link(o: Nat, e: Nat, k: Nat, f: Nat) -> Real:
        return z(o, e, 0) * arm(k, f, 0) + z(o, e, 1) * arm(k, f, 1) + z(o, e, 2) * arm(k, f, 2)
    @table(2, 6)
    def a(o: Nat, e: Nat) -> Real:
        return wide(who(o), e) - link(o, e, who(o), e)
    @table(2, 6)
    def h(o: Nat, e: Nat) -> Real:
        return sesqui - bb / a(o, e)
    @table(2, 6)
    def p(o: Nat, e: Nat) -> Real:
        return a(o, e) - bb
    k0 = mu(0) * c00
    k1 = mu(1) * c11
    k2 = mu(2) * c22
    t = sesqui * (k0 + k1 + k2) - lower
    tt = t * t + sesqui * (k0 * k0 + k1 * k1 + k2 * k2) + 3 * (mu(0) * (mu(1) * c01 * c01 + mu(2) * c02 * c02) + mu(1) * mu(2) * c12 * c12)
    def tv(o: Nat, e: Nat) -> Real:
        return (t * (a(o, e) + p(o, e)) - (seven - mid * h(o, e)) * (mu(0) * z(o, e, 0) * z(o, e, 0) + mu(1) * z(o, e, 1) * z(o, e, 1) + mu(2) * z(o, e, 2) * z(o, e, 2))) / sqrt(a(o, e))
    def vv(e: Nat, x0: Real, x1: Real, x2: Real) -> Real:
        d0 = link(0, e, m, 0)
        d1 = link(0, e, m, 1)
        d2 = link(0, e, m, 2)
        d4 = d2 + d1
        def at(f: Nat, c: Real) -> Real:
            return both(a(0, e) * a(1, f), h(0, e) + h(1, f), p(0, e) * p(1, f), c)
        return x0 * (at(0, d0) + at(1, d1)) + x1 * (at(2, d2) + at(3, d4 - d0)) + x2 * (at(4, d4) + at(5, d2 - d0))
    def twin(e: Nat) -> Real:
        x0 = tint(n, m, e, 0)
        x1 = tint(n, m, e, 2)
        x2 = tint(n, m, e, 4)
        return vv(e, x0, x1, x2) + vv(e + 1, x0, x1, x2)
    def mixed(e: Nat) -> Real:
        return tinge(n, m, e) * (tv(0, e) + tv(1, e) + tv(0, e + 1) + tv(1, e + 1))
    return plain(n, m) * tt + (mixed(0) + mixed(2) + mixed(4)) + (flat(n, m) if j == 0 else twin(0) + twin(2) + twin(4))

def element(s: Nat, j: Nat, n: Nat, m: Nat) -> Real:
    w0 = heat(s, j, 0) + cov(m, 0, 0) + cov(n, 0, 0)
    w1 = heat(s, j, 1) + cov(m, 1, 1) + cov(n, 1, 1)
    w2 = heat(s, j, 2) + cov(m, 2, 2) + cov(n, 2, 2)
    w3 = cov(m, 0, 1) + cov(n, 0, 1)
    w4 = cov(m, 0, 2) + cov(n, 0, 2)
    w5 = cov(m, 1, 2) + cov(n, 1, 2)
    r = 1 / det3(w0, w1, w2, w3, w4, w5)
    c00 = cof(w0, w1, w2, w3, w4, w5, 0, 0) * r
    c11 = cof(w0, w1, w2, w3, w4, w5, 1, 1) * r
    c22 = cof(w0, w1, w2, w3, w4, w5, 2, 2) * r
    c01 = cof(w0, w1, w2, w3, w4, w5, 0, 1) * r
    c02 = cof(w0, w1, w2, w3, w4, w5, 0, 2) * r
    c12 = cof(w0, w1, w2, w3, w4, w5, 1, 2) * r
    return r * sqrt(r) * core(j, n, m, c00, c11, c22, c01, c02, c12)

def energy(n: Nat, m: Nat) -> Real:
    w0 = cov(m, 0, 0) + cov(n, 0, 0)
    w1 = cov(m, 1, 1) + cov(n, 1, 1)
    w2 = cov(m, 2, 2) + cov(n, 2, 2)
    w3 = cov(m, 0, 1) + cov(n, 0, 1)
    w4 = cov(m, 0, 2) + cov(n, 0, 2)
    w5 = cov(m, 1, 2) + cov(n, 1, 2)
    r = 1 / det3(w0, w1, w2, w3, w4, w5)
    c00 = cof(w0, w1, w2, w3, w4, w5, 0, 0) * r
    c11 = cof(w0, w1, w2, w3, w4, w5, 1, 1) * r
    c22 = cof(w0, w1, w2, w3, w4, w5, 2, 2) * r
    c01 = cof(w0, w1, w2, w3, w4, w5, 0, 1) * r * 2
    c02 = cof(w0, w1, w2, w3, w4, w5, 0, 2) * r * 2
    c12 = cof(w0, w1, w2, w3, w4, w5, 1, 2) * r * 2
    def mean(e: Nat) -> Real:
        a = wide(n, e) - (arm(n, e, 0) * (c00 * arm(n, e, 0) + c01 * arm(n, e, 1) + c02 * arm(n, e, 2)) + arm(n, e, 1) * (c11 * arm(n, e, 1) + c12 * arm(n, e, 2)) + arm(n, e, 2) * (c22 * arm(n, e, 2)))
        return (a + a - bb) / sqrt(a)
    return r * sqrt(r) * (plain(n, m) * (sesqui * (mu(0) * c00 + mu(1) * c11 + mu(2) * c22) - lower) + sum(tinge(n, m, 2 * e) * (mean(2 * e) + mean(2 * e + 1)) for e in range(3)))

def overlap(n: Nat, m: Nat) -> Real:
    r = 1 / det3(cov(m, 0, 0) + cov(n, 0, 0), cov(m, 1, 1) + cov(n, 1, 1), cov(m, 2, 2) + cov(n, 2, 2), cov(m, 0, 1) + cov(n, 0, 1), cov(m, 0, 2) + cov(n, 0, 2), cov(m, 1, 2) + cov(n, 1, 2))
    return plain(n, m) * (r * sqrt(r))

def entry(s: Nat, j: Nat, n: Nat, m: Nat) -> Real:
    return overlap(n, m) if j == 0 else energy(n, m) if j == 1 else element(s, j - 2, n, m)
# The norm, the excess energy, and the squared residual under each kernel.
def total(s: Nat, j: Nat) -> Real:
    @table(count(s))
    def row(k: Nat) -> Real:
        return sum(entry(s, j, 8 * k + 2 * 0 + s, 8 * k + 2 * g + s) for g in range(4)) + 2 * sum(entry(s, j, 8 * k + 2 * 0 + s, 8 * l + 2 * g + s) for l in range(k) for g in range(4))
    return show(4 * sum(row(k) for k in range(count(s))))
@table(2, 2)
def basic(s: Nat, j: Nat) -> Real:
    return total(s, j)

def grid(s: Nat, i: Nat) -> Real:
    return (level(s) - lower) * 1.002 ** i
assert all(lower <= level(s) and all(0 <= spare(s, i) for i in range(3)) for s in range(4))
assert all((mix(s, 0) == 0 and mix(s, 1) == 0) or (lower < level(s) and time(s, 0) == 0 and all(0 <= time(s, j) and 0 <= share(s, j) for j in range(kernels(s) + 1))
    and all(1 <= grid(s, i) * sum(share(s, j) * exp(-time(s, j) * (grid(s, i + 1) - (level(s) - lower))) for j in range(kernels(s) + 1)) for i in range(15000)) and 1 <= grid(s, 15000) * share(s, 0)
    and basic(s, 1) < (level(s) - lower) * basic(s, 0) and show(sum(share(s, j) * total(s, j + 2) for j in range(kernels(s) + 1))) <= basic(s, 1)) for s in range(2))

# The upper bound.
def best() -> Nat: ...
assert best() < 2 and basic(best(), 1) < (upper - lower) * basic(best(), 0)
```

The certificate's arrays, by value or by size: edge = [2, 5, 4, 3, 2, 5, 4, 3, 2, 5, 4, 3, 1, 1, 1, 1, 1]; wdir: 17 × 3; lin: 17; quad: 17; inv: 17; en: 17; weight: 4 × 57; mix = [[0.03385788103524918, 0.011850258362337211], [0.051945516690193, -0.010908558504940529], [0.0, 0.0], [0.0, 0.0]]; stored: 4 × 225930; nb = 57; pw: 57 × 6; lowered: 57 × 6; partner: 57; nq = 17; rank = [81, 81, 81, 81, 81, 81, 81, 81, 81, 81, 81, 81, 44, 44, 44, 44, 44]; factor: 4 × 17 × 81 × 114; orank = 44; ofactor: 4 × 4 × 44 × 114; rate: 17; steps = [91, 91, 91, 91, 91, 91, 91, 91, 92, 92, 92, 92, 0, 0, 0, 0, 0]; solution: 17 × 93; frame: 4 × 3 × 4; extra = 36; multiplier: 36 × 5; slot: 136 × 114 × 114; dead: 55 × 114; products = 574; pcode: 574; lookup: 400000; level = [1.2503643648272182, 1.250683996158869, 1.2505090412555127, 1.2501960443856885]; spare: 4 × 3; count = [2040, 160]; shape: 2 × 2040 × 3 × 3; coef: 2 × 2040 × 2; kernels = [4, 4]; time: 2 × 5; share: 2 × 5; best = 0.

The calls to `show` printed:

```text
[0.9999999999991368560531037 +/- 1.32e-26]
[1.154863717850417925092289e-9 +/- 5.17e-34]
[1.000000000001072198368195 +/- 3.80e-25]
[0.0004508968227187750240288535 +/- 1.09e-29]
[5.877006784173088898130980e-6 +/- 1.81e-24]
[9.669576517242778376152230e-14 +/- 1.05e-34]
[6.817301212224739325765510e-12 +/- 1.09e-33]
[2.344814314305633359659077e-10 +/- 7.69e-33]
[2.220123825442610749183758e-8 +/- 1.29e-31]
[1.150656735393991956836852e-9 +/- 3.58e-29]
[0.0002188284177521061713345919 +/- 4.89e-29]
[4.614762293760342248343039e-8 +/- 2.23e-33]
[2.175669414413327203302064e-7 +/- 4.30e-32]
[6.509305825322134823984973e-7 +/- 7.74e-32]
[6.905581674746285187051153e-6 +/- 1.36e-30]
[0.0001555237338071081344298550 +/- 1.36e-29]
```

## Proof

Comments that start with `-->` or `/->` are Lean's own output: what is new in the first goal and its hypotheses before the next tactic, apart from very long entries. In them, … is a subterm that hasn't changed since that goal or hypothesis was last shown.

```lean
-- Left out here: 21 repetitive declarations (f_first, f_power, f_partner, …, M3).
noncomputable section
namespace TQ
open Real Filter Topology Matrix
open scoped RealInnerProductSpace FourierTransform

def cl (x : X) (k : Fin 3) : V3 := fun i => x (i, k)
def vc (e : V3) (x : X) : Space := WithLp.toLp 2 fun k => e ⬝ᵥ cl x k
def qf (A : M3) (x : X) : ℝ := ∑ k, cl x k ⬝ᵥ (A *ᵥ cl x k)
def gs (A : M3) (x : X) : ℝ := exp (-π * qf A x)
def act (B : M3) : X →ₗ[ℝ] X := Matrix.toEuclideanLin (Matrix.kroneckerMap (· * ·) B (1 : M3))
def p32 (x : ℝ) : ℝ := 1 / (x * √x)

lemma p32_mul {x : ℝ} (hx : 0 ≤ x) (y : ℝ) : p32 (x * y) = p32 x * p32 y := by
  simp only [p32, sqrt_mul hx]; /-> ⊢ 1 / (x * y * (√x * √y)) = 1 / (x * √x) * (1 / (y * √y)) -/ ring
lemma p32_pos {x : ℝ} (hx : 0 < x) : 0 < p32 x := by unfold p32; /-> ⊢ 0 < 1 / (x * √x) -/ positivity
@[simp] lemma p32_one : p32 1 = 1 := by simp [p32]

@[fun_prop] lemma vc_cont (e : V3) : Continuous (vc e) := by
  unfold vc cl dotProduct; /-> ⊢ Continuous fun x => WithLp.toLp 2 fun k => ∑ i, e i * (fun i => x.ofLp (i, k)) i -/ fun_prop
@[fun_prop] lemma qf_smooth (A : M3) (n : WithTop ℕ∞) : ContDiff ℝ n (qf A) := by
  unfold qf cl mulVec dotProduct; /-> ⊢ ContDiff ℝ n fun x => ∑ k, ∑ i, (fun i => x.ofLp (i, k)) i * (fun x_1 => have i := x_1; ∑ i_1, (fun j => A i j) i_1 * (fun i => x.ofLp (i, k)) i_1) i -/ fun_prop
@[fun_prop] lemma gs_smooth (A : M3) (n : WithTop ℕ∞) : ContDiff ℝ n (gs A) := by
  unfold gs; /-> ⊢ ContDiff ℝ n fun x => rexp (-π * qf A x) -/ fun_prop
@[fun_prop] lemma gs_cont (A : M3) : Continuous (gs A) := (gs_smooth A 0).continuous
lemma gs_pos (A : M3) (x : X) : 0 < gs A x := exp_pos _

lemma cl_act (B : M3) (x : X) (k : Fin 3) : cl (act B x) k = B *ᵥ cl x k := by
  ext i
  --> i : Fin 3  ⊢ cl ((act B) x) k i = (B *ᵥ cl x k) i
  simp [cl, act, Matrix.mulVec, dotProduct, Fintype.sum_prod_type, Matrix.one_apply]
lemma inner_cl (x y : X) : ⟪x, y⟫ = ∑ k, cl x k ⬝ᵥ cl y k := by
  simp [PiLp.inner_apply, Fintype.sum_prod_type, cl, dotProduct, Fin.sum_univ_three]; ring
lemma norm_act (B : M3) (x : X) : ‖act B x‖ ^ 2 = qf (Bᵀ * B) x := by
  rw [← real_inner_self_eq_norm_sq, inner_cl]
  --> ⊢ ∑ k, cl ((act B) x) k ⬝ᵥ cl ((act B) x) k = qf (Bᵀ * B) x
  refine Finset.sum_congr rfl fun k _ => ?_
  --> k : Fin 3;  x✝ : k ∈ Finset.univ
  --> ⊢ cl ((act B) x) k ⬝ᵥ cl ((act B) x) k = cl x k ⬝ᵥ (Bᵀ * B) *ᵥ cl x k
  rw [cl_act, ← mulVec_mulVec, dotProduct_mulVec (cl x k), vecMul_transpose]
lemma inner_act (B : M3) (x y : X) : ⟪act B x, y⟫ = ⟪x, act Bᵀ y⟫ := by
  simp only [inner_cl, cl_act]
  --> ⊢ ∑ x_1, B *ᵥ cl x x_1 ⬝ᵥ cl y x_1 = ∑ x_1, cl x x_1 ⬝ᵥ Bᵀ *ᵥ cl y x_1
  refine Finset.sum_congr rfl fun k _ => ?_
  --> k : Fin 3;  x✝ : k ∈ Finset.univ  ⊢ B *ᵥ cl x k ⬝ᵥ cl y k = cl x k ⬝ᵥ Bᵀ *ᵥ cl y k
  rw [dotProduct_mulVec (cl x k), vecMul_transpose]
lemma cl_ext {x y : X} (h : ∀ k, cl x k = cl y k) : x = y := by
  ext ⟨i, k⟩; /-> i k : Fin 3  ⊢ x.ofLp (i, k) = y.ofLp (i, k) -/ exact congrFun (h k) i
lemma act_act (A B : M3) (x : X) : act A (act B x) = act (A * B) x := cl_ext (by simp [cl_act])
lemma act_one (x : X) : act 1 x = x := cl_ext (by simp [cl_act])

lemma integral_act {E : Type*} [NormedAddCommGroup E] [NormedSpace ℝ E] {B : M3} (h : B.det ≠ 0) (F : X → E) :
    ∫ x, F (act B x) = (|B.det| ^ 3)⁻¹ • ∫ x, F x := by
  have hd : LinearMap.det (act B) = B.det ^ 3 := by
    rw [act, Matrix.toEuclideanLin_eq_toLin_orthonormal, LinearMap.det_toLin, Matrix.det_kronecker]; /-> ⊢ det B ^ Fintype.card (Fin 3) * det 1 ^ Fintype.card (Fin 3) = det B ^ 3 -/ simp
  have h0 : LinearMap.det (act B) ≠ 0 := by rw [hd]; /-> ⊢ det B ^ 3 ≠ 0 -/ positivity
  have he : MeasurableEmbedding (act B) :=
    ((act B).equivOfDetNeZero h0).toContinuousLinearEquiv.toHomeomorph.measurableEmbedding
  rw [← he.integral_map, Measure.map_linearMap_addHaar_eq_smul_addHaar _ h0, integral_smul_measure, hd]
  --> ⊢ (ENNReal.ofReal |(det B ^ 3)⁻¹|).toReal • ∫ (x : X), F x ∂volume = (|det B| ^ 3)⁻¹ • ∫ (x : X), F x
  simp

open scoped MatrixOrder in
lemma exists_root {A : M3} (h : A.PosDef) : ∃ B : M3, A = Bᵀ * B ∧ B.det ≠ 0 := by
  obtain ⟨B, hB⟩ := CStarAlgebra.nonneg_iff_eq_star_mul_self.mp h.posSemidef.nonneg
  --> B : Matrix (Fin 3) (Fin 3) ℝ;  hB : A = star B * B
  refine ⟨B, hB, fun h0 => ?_⟩
  --> h0 : B.det = 0  ⊢ False
  have := h.det_pos
  --> this : 0 < det A
  simp [hB, h0] at this

def ft (f : X → ℝ) : X → ℂ := 𝓕 (fun x => (f x : ℂ))

lemma ft_gs {A : M3} (h : A.PosDef) (ξ : X) : ft (gs A) ξ = (p32 A.det * gs A⁻¹ ξ : ℝ) := by
  obtain ⟨B, rfl, hB⟩ := exists_root h
  --> B : M3;  hB : det B ≠ 0;  h : (Bᵀ * B).PosDef
  --> ⊢ ft (gs (Bᵀ * B)) ξ = ↑(p32 (Bᵀ * B).det * gs (Bᵀ * B)⁻¹ ξ)
  have h1 := fourier_gaussian_innerProductSpace (b := π) (by simpa using pi_pos) (act B⁻¹ᵀ ξ)
  --> h1 : 𝓕 (fun v => Complex.exp (-↑π * ↑‖v‖ ^ 2)) ((act B⁻¹ᵀ) ξ) = (↑π / ↑π) ^ (↑(Module.finrank ℝ X) / 2) * Complex.exp (-↑π ^ 2 * ↑‖(act B⁻¹ᵀ) ξ‖ ^ 2 / ↑π)
  rw [Real.fourier_eq] at h1
  --> h1 : ∫ (v : X), 𝐞 (-⟪v, (act B⁻¹ᵀ) ξ⟫) • Complex.exp (-↑π * ↑‖v‖ ^ 2) = …
  have h2 := integral_act hB (fun v : X => 𝐞 (-⟪v, act B⁻¹ᵀ ξ⟫) • Complex.exp (-π * ‖v‖ ^ 2))
  --> h2 : ∫ (x : X), 𝐞 (-⟪(act B) x, (act B⁻¹ᵀ) ξ⟫) • Complex.exp (-↑π * ↑‖(act B) x‖ ^ 2) = (|det B| ^ 3)⁻¹ • ∫ (x : X), 𝐞 (-⟪x, (act B⁻¹ᵀ) ξ⟫) • Complex.exp (-↑π * ↑‖x‖ ^ 2)
  rw [h1] at h2
  --> h2 : … = (|det B| ^ 3)⁻¹ • ((↑π / ↑π) ^ (↑(Module.finrank ℝ X) / 2) * Complex.exp (-↑π ^ 2 * ↑‖(act B⁻¹ᵀ) ξ‖ ^ 2 / ↑π))
  simp only [← inner_act, act_act, Matrix.nonsing_inv_mul B hB.isUnit, act_one, ← Complex.ofReal_pow, norm_act] at h2
  --> h2 : ∫ (x : X), 𝐞 (-⟪x, ξ⟫) • Complex.exp (-↑π * ↑(qf (Bᵀ * B) x)) = (|det B| ^ 3)⁻¹ • (… * Complex.exp (-↑(π ^ 2) * ↑(qf (B⁻¹ᵀᵀ * B⁻¹ᵀ) ξ) / ↑π))
  have hp : (π : ℂ) ≠ 0 := by simp
  rw [ft, Real.fourier_eq]
  --> ⊢ ∫ (v : X), 𝐞 (-⟪v, ξ⟫) • ↑(gs (Bᵀ * B) v) = ↑(p32 (Bᵀ * B).det * gs (Bᵀ * B)⁻¹ ξ)
  simp only [gs]; push_cast; rw [h2]
  --> ⊢ (|det B| ^ 3)⁻¹ • ((↑π / ↑π) ^ (↑(Module.finrank ℝ X) / 2) * Complex.exp (-↑(π ^ 2) * ↑(qf (B⁻¹ᵀᵀ * B⁻¹ᵀ) ξ) / ↑π)) = ↑(p32 (Bᵀ * B).det) * Complex.exp (-↑π * ↑(qf (Bᵀ * B)⁻¹ ξ))
  simp only [div_self hp, Complex.one_cpow, one_mul, transpose_transpose, Matrix.mul_inv_rev, Matrix.transpose_nonsing_inv, Complex.real_smul]
  --> ⊢ ↑(|det B| ^ 3)⁻¹ * Complex.exp (-↑(π ^ 2) * ↑(qf (B⁻¹ * Bᵀ⁻¹) ξ) / ↑π) = ↑(p32 (Bᵀ * B).det) * Complex.exp (-↑π * ↑(qf (B⁻¹ * Bᵀ⁻¹) ξ))
  congr 2
  --> ⊢ (|det B| ^ 3)⁻¹ = p32 (Bᵀ * B).det
  · rw [p32, det_mul, det_transpose, sqrt_mul_self_eq_abs, ← abs_mul_abs_self]; /-> ⊢ (|det B| ^ 3)⁻¹ = 1 / (|det B| * |det B| * |det B|) -/ ring
  --> ⊢ -↑(π ^ 2) * ↑(qf (B⁻¹ * Bᵀ⁻¹) ξ) / ↑π = -↑π * ↑(qf (B⁻¹ * Bᵀ⁻¹) ξ)
  · push_cast; /-> ⊢ -↑π ^ 2 * ↑(qf (B⁻¹ * Bᵀ⁻¹) ξ) / ↑π = -↑π * ↑(qf (B⁻¹ * Bᵀ⁻¹) ξ) -/ field_simp

lemma int_gs {A : M3} (h : A.PosDef) : ∫ x, gs A x = p32 A.det := by
  have := ft_gs h 0
  --> this : ft (gs A) 0 = ↑(p32 (det A) * gs A⁻¹ 0)
  have h0 : gs A⁻¹ 0 = 1 := by simp [gs, qf, cl, dotProduct]
  simp [ft, Real.fourier_eq, h0, integral_complex_ofReal] at this
  --> this : ∫ (x : X), gs A x = p32 (det A)
  exact this
lemma gs_int {A : M3} (h : A.PosDef) : Integrable (gs A) :=
  Integrable.of_integral_ne_zero (by rw [int_gs h]; /-> ⊢ p32 (det A) ≠ 0 -/ exact (p32_pos h.det_pos).ne')

lemma gs_add (A B : M3) (x : X) : gs (A + B) x = gs A x * gs B x := by
  simp only [gs, qf, add_mulVec, dotProduct_add, Finset.sum_add_distrib, mul_add, exp_add]
lemma gs_le {A : M3} (h : A.PosSemidef) (x : X) : gs A x ≤ 1 := by
  have : 0 ≤ qf A x := Finset.sum_nonneg fun k _ => by simpa using h.dotProduct_mulVec_nonneg (cl x k)
  rw [gs, exp_le_one_iff]; /-> ⊢ -π * qf A x ≤ 0 -/ nlinarith [pi_pos]

/-- A rank-one update. -/
def up (W : M3) (z : ℝ) (u : V3) : M3 := W + z • vecMulVec u u
def ip (W : M3) (u v : V3) : ℝ := u ⬝ᵥ (W⁻¹ *ᵥ v)

lemma gs_up (W : M3) (z : ℝ) (u : V3) (x : X) : gs (up W z u) x = exp (-(π * ‖vc u x‖ ^ 2) * z) * gs W x := by
  rw [up, gs_add, mul_comm, gs]; congr 2
  --> ⊢ -π * qf (z • vecMulVec u u) x = -(π * ‖vc u x‖ ^ 2) * z
  rw [EuclideanSpace.norm_sq_eq]
  --> ⊢ -π * qf (z • vecMulVec u u) x = -(π * ∑ i, ‖(vc u x).ofLp i‖ ^ 2) * z
  simp [qf, vc, mulVec, dotProduct, vecMulVec, Fin.sum_univ_three]; ring
lemma up_pos {W : M3} (h : W.PosDef) {z : ℝ} (hz : 0 ≤ z) (u : V3) : (up W z u).PosDef :=
  h.add_posSemidef (PosSemidef.smul (by simpa using posSemidef_vecMulVec_self_star u) hz)
lemma ip_eq (W : M3) (u v : V3) : ip W u v = u ⬝ᵥ (W.adjugate *ᵥ v) / W.det := by
  simp [ip, Matrix.inv_def, smul_mulVec, div_eq_inv_mul]
lemma det_up {W : M3} (h : W.det ≠ 0) (z : ℝ) (u : V3) : (up W z u).det = W.det * (1 + z * ip W u u) := by
  rw [ip_eq]; field_simp
  --> ⊢ det (up W z u) = det W + z * u ⬝ᵥ adjugate W *ᵥ u
  simp [up, det_fin_three, adjugate_fin_three, vecMulVec, mulVec, dotProduct, Fin.sum_univ_three]; ring
lemma dot_symm {W : M3} (h : W.PosDef) (u v : V3) : u ⬝ᵥ (W *ᵥ v) = v ⬝ᵥ (W *ᵥ u) := by
  have : Wᵀ = W := h.1
  rw [dotProduct_mulVec, ← mulVec_transpose, this, dotProduct_comm]
lemma ip_symm {W : M3} (h : W.PosDef) (u v : V3) : ip W u v = ip W v u := dot_symm h.inv u v
lemma ip_up {W : M3} (h : W.PosDef) {z : ℝ} {u : V3} (hz : 1 + z * ip W u u ≠ 0) (v : V3) :
    ip (up W z u) v v = ip W v v - z * ip W u v ^ 2 / (1 + z * ip W u u) := by
  have hd := h.det_pos.ne'
  --> hd : det W ≠ 0
  have hu : IsUnit (up W z u).det := by rw [det_up hd]; /-> ⊢ IsUnit (det W * (1 + z * ip W u u)) -/ exact (mul_ne_zero hd hz).isUnit
  have : up W z u *ᵥ (W⁻¹ *ᵥ v - (z * ip W u v / (1 + z * ip W u u)) • W⁻¹ *ᵥ u) = v := by
    have k (w : V3) : up W z u *ᵥ (W⁻¹ *ᵥ w) = w + (z * ip W u w) • u := by
      rw [up, add_mulVec, mulVec_mulVec, mul_nonsing_inv _ hd.isUnit, one_mulVec, smul_mulVec, vecMulVec_mulVec]
      --> ⊢ w + z • MulOpposite.op (u ⬝ᵥ W⁻¹ *ᵥ w) • u = w + (z * ip W u w) • u
      simp [ip, smul_smul]
    rw [mulVec_sub, mulVec_smul, k, k]; ext i; simp; field_simp; /-> i : Fin 3  ⊢ v i + z * ip W u v * u i - z * ip W u v * u i = v i -/ ring
  have h2 := congrArg (fun y => v ⬝ᵥ ((up W z u)⁻¹ *ᵥ y)) this
  --> h2 : v ⬝ᵥ (up W z u)⁻¹ *ᵥ up W z u *ᵥ (W⁻¹ *ᵥ v - (z * ip W u v / (1 + z * ip W u u)) • W⁻¹ *ᵥ u) = v ⬝ᵥ (up W z u)⁻¹ *ᵥ v
  simp only [mulVec_mulVec, nonsing_inv_mul _ hu, one_mulVec, dotProduct_sub, dotProduct_smul] at h2
  --> h2 : v ⬝ᵥ W⁻¹ *ᵥ v - (z * ip W u v / (1 + z * ip W u u)) • (v ⬝ᵥ W⁻¹ *ᵥ u) = v ⬝ᵥ (up W z u)⁻¹ *ᵥ v
  change ip W v v - _ * ip W v u = ip _ v v at h2
  --> h2 : ip W v v - z * ip W u v / (1 + z * ip W u u) * ip W v u = ip (up W z u) v v
  rw [← h2, ip_symm h v u]; /-> ⊢ ip W v v - z * ip W u v / (1 + z * ip W u u) * ip W u v = ip W v v - z * ip W u v ^ 2 / (1 + z * ip W u u) -/ ring
lemma ip_pos {W : M3} (h : W.PosDef) {u : V3} (hu : u ≠ 0) : 0 < ip W u u := by
  simpa [ip] using h.inv.dotProduct_mulVec_pos hu
lemma ip_nonneg {W : M3} (h : W.PosDef) (u : V3) : 0 ≤ ip W u u := by
  simpa [ip] using h.inv.posSemidef.dotProduct_mulVec_nonneg u

def dir (w : V3) (k : Fin 3) : X := WithLp.toLp 2 fun p => if p.2 = k then w p.1 else 0
lemma vc_line (e w : V3) (x : X) (t : ℝ) (k : Fin 3) :
    vc e (x + t • dir w k) = vc e x + t • (w ⬝ᵥ e) • EuclideanSpace.single k 1 := by
  ext j; by_cases h : j = k <;> simp [vc, cl, dir, h, dotProduct, Fin.sum_univ_three]; /-> j : Fin 3;  h : j = k  ⊢ e 0 * (x.ofLp (0, k) + t * w 0) + e 1 * (x.ofLp (1, k) + t * w 1) + e 2 * (x.ofLp (2, k) + t * w 2) = e 0 * x.ofLp (0, k) + e 1 * x.ofLp (1, k) + e 2 * x.ofLp (2, k) + t * (w 0 * e 0 + w 1 * e 1 + w 2 * e 2) -/ ring

lemma ae_comp {e : V3} (he : e ≠ 0) (k : Fin 3) : ∀ᵐ x : X, vc e x k ≠ 0 := by
  have h (x : X) : ⟪dir e k, x⟫ = vc e x k := by
    simp [PiLp.inner_apply, dir, vc, cl, dotProduct, Fintype.sum_prod_type, mul_comm]
  have := Measure.addHaar_submodule volume (LinearMap.ker (innerₗ X (dir e k))) (by
    --> ⊢ ((innerₗ X) (dir e k)).ker ≠ ⊤
    intro h0
    --> h0 : ((innerₗ X) (dir e k)).ker = ⊤  ⊢ False
    have h1 : dir e k ∈ LinearMap.ker (innerₗ X (dir e k)) := by rw [h0]; /-> ⊢ dir e k ∈ ⊤ -/ trivial
    have h2 : dir e k = 0 := by simpa using h1
    apply he; ext i; /-> i : Fin 3  ⊢ e i = 0 i -/ simpa [dir] using congrArg (fun x : X => x (i, k)) h2)
  --> this : volume ↑((innerₗ X) (dir e k)).ker = 0
  rw [ae_iff]; convert this; ext x; /-> x : X  ⊢ x ∈ {a | ¬(vc e a).ofLp k ≠ 0} ↔ x ∈ ↑((innerₗ X) (dir e k)).ker -/ simp [← h]
lemma ae_pos {e : V3} (he : e ≠ 0) : ∀ᵐ x : X, 0 < ‖vc e x‖ :=
  (ae_comp he 0).mono fun x hx => norm_pos_iff.2 fun h => hx (by simp [h])

lemma p32_rpow {x : ℝ} (hx : 0 < x) : p32 x = x ^ (-(3 / 2) : ℝ) := by
  rw [p32, rpow_neg hx.le, sqrt_eq_rpow, show (3 / 2 : ℝ) = 1 + 1 / 2 by norm_num, rpow_add hx]; /-> ⊢ 1 / (x * x ^ (1 / 2)) = (x ^ 1 * x ^ (1 / 2))⁻¹ -/ simp

lemma gs_sing {A : M3} (h : A.PosDef) {e : V3} (he : e ≠ 0) : Integrable fun x => gs A x / ‖vc e x‖ ^ 2 := by
  have hi : Integrable (fun p : ℝ × X => gs (up A p.1 e) p.2) ((volume.restrict (Set.Ioi 0)).prod volume) := by
    refine (integrable_prod_iff (by simp only [gs_up]; exact Continuous.aestronglyMeasurable (by fun_prop))).2 ⟨?_, ?_⟩
    --> ⊢ ∀ᵐ (x : ℝ) ∂volume.restrict (Set.Ioi 0), Integrable (fun y => gs (up A (x, y).1 e) (x, y).2) volume
    · filter_upwards [ae_restrict_mem measurableSet_Ioi] with t ht using gs_int (up_pos h (le_of_lt ht) e)
    --> ⊢ Integrable (fun x => ∫ (y : X), ‖gs (up A (x, y).1 e) (x, y).2‖) (volume.restrict (Set.Ioi 0))
    · have ha := ip_pos h he
      --> ha : 0 < ip A e e
      have := (((integrable_one_add_norm (E := ℝ) (μ := volume) (r := 3 / 2) (by norm_num)).comp_mul_right' ha.ne').const_mul (p32 A.det)).integrableOn (s := Set.Ioi 0)
      --> this : IntegrableOn (fun x => p32 (det A) * (1 + ‖x * ip A e e‖) ^ (-(3 / 2))) (Set.Ioi 0) volume
      refine this.congr_fun (fun t (ht : 0 < t) => ?_) measurableSet_Ioi
      --> t : ℝ;  ht : 0 < t
      --> ⊢ (fun x => p32 (det A) * (1 + ‖x * ip A e e‖) ^ (-(3 / 2))) t = ∫ (y : X), ‖gs (up A (t, y).1 e) (t, y).2‖
      simp only [norm_of_nonneg (gs_pos _ _).le]
      --> ⊢ p32 (det A) * (1 + ‖t * ip A e e‖) ^ (-(3 / 2)) = ∫ (y : X), gs (up A t e) y
      rw [int_gs (up_pos h ht.le e), det_up h.det_pos.ne', p32_mul h.det_pos.le, norm_of_nonneg (by positivity), p32_rpow (x := 1 + _) (by positivity)]
  refine (hi.integral_prod_right.const_mul π).congr ?_
  --> ⊢ (fun x => π * ∫ (x_1 : ℝ) in Set.Ioi 0, gs (up A (x_1, x).1 e) (x_1, x).2) =ᵐ[volume] fun x => gs A x / ‖vc e x‖ ^ 2
  filter_upwards [ae_pos he] with x hx
  --> x : X;  hx : 0 < ‖vc e x‖  ⊢ π * ∫ (x_1 : ℝ) in Set.Ioi 0, gs (up A x_1 e) x = gs A x / ‖vc e x‖ ^ 2
  simp only [gs_up]
  --> ⊢ π * ∫ (x_1 : ℝ) in Set.Ioi 0, rexp (-(π * ‖vc e x‖ ^ 2) * x_1) * gs A x = gs A x / ‖vc e x‖ ^ 2
  rw [integral_mul_const, integral_exp_mul_Ioi (by simp only [neg_lt_zero]; /-> ⊢ 0 < π * ‖vc e x‖ ^ 2 -/ positivity)]
  --> ⊢ π * (-rexp (-(π * ‖vc e x‖ ^ 2) * 0) / -(π * ‖vc e x‖ ^ 2) * gs A x) = gs A x / ‖vc e x‖ ^ 2
  simp; /-> ⊢ π * ((‖vc e x‖ ^ 2)⁻¹ * π⁻¹ * gs A x) = gs A x / ‖vc e x‖ ^ 2 -/ field_simp

/-- Continuous functions with Gaussian decay. -/
def Dec (f : X → ℝ) : Prop := Continuous f ∧ ∃ b > 0, ∃ C ≥ 0, ∀ x, |f x| ≤ C * exp (-b * ‖x‖ ^ 2)

lemma Dec.le {f g : X → ℝ} (h : Dec f) (hg : Continuous g) (hl : ∀ x, |g x| ≤ |f x|) : Dec g := by
  obtain ⟨_, b, hb, C, hC, H⟩ := h
  --> left✝ : Continuous f;  b : ℝ;  hb : b > 0;  C : ℝ;  hC : C ≥ 0
  --> H : ∀ (x : X), |f x| ≤ C * rexp (-b * ‖x‖ ^ 2)
  exact ⟨hg, b, hb, C, hC, fun x => (hl x).trans (H x)⟩
lemma Dec.add {f g : X → ℝ} (h : Dec f) (h' : Dec g) : Dec fun x => f x + g x := by
  obtain ⟨hf, b, hb, C, hC, H⟩ := h
  --> hf : Continuous f;  b : ℝ;  hb : b > 0;  C : ℝ;  hC : C ≥ 0
  --> H : ∀ (x : X), |f x| ≤ C * rexp (-b * ‖x‖ ^ 2)
  obtain ⟨hg, b', hb', C', hC', H'⟩ := h'
  --> hg : Continuous g;  b' : ℝ;  hb' : b' > 0;  C' : ℝ;  hC' : C' ≥ 0
  --> H' : ∀ (x : X), |g x| ≤ C' * rexp (-b' * ‖x‖ ^ 2)
  refine ⟨hf.add hg, min b b', lt_min hb hb', C + C', by positivity, fun x => (abs_add_le _ _).trans ?_⟩
  --> x : X  ⊢ |f x| + |g x| ≤ (C + C') * rexp (-min b b' * ‖x‖ ^ 2)
  rw [add_mul]
  --> ⊢ |f x| + |g x| ≤ C * rexp (-min b b' * ‖x‖ ^ 2) + C' * rexp (-min b b' * ‖x‖ ^ 2)
  refine add_le_add ((H x).trans ?_) ((H' x).trans ?_) <;> gcongr <;> simp
lemma Dec.lin {f g : X → ℝ} (h : Dec f) (hg : Continuous g) (K : ℝ) (hl : ∀ x, |g x| ≤ K * (1 + ‖x‖)) : Dec fun x => g x * f x := by
  obtain ⟨hf, b, hb, C, hC, H⟩ := h
  --> hf : Continuous f;  b : ℝ;  hb : b > 0;  C : ℝ;  hC : C ≥ 0
  --> H : ∀ (x : X), |f x| ≤ C * rexp (-b * ‖x‖ ^ 2)
  have hK : 0 ≤ K := by simpa using (abs_nonneg _).trans (hl 0)
  refine ⟨hg.mul hf, b / 2, by positivity, K * (2 + 2 / b) * C, by positivity, fun x => ?_⟩
  --> x : X  ⊢ |(fun x => g x * f x) x| ≤ K * (2 + 2 / b) * C * rexp (-(b / 2) * ‖x‖ ^ 2)
  have : 1 + ‖x‖ ≤ (2 + 2 / b) * exp (b / 2 * ‖x‖ ^ 2) := by
    refine le_trans ?_ (mul_le_mul_of_nonneg_left (add_one_le_exp _) (by positivity))
    --> ⊢ 1 + ‖x‖ ≤ (2 + 2 / b) * (b / 2 * ‖x‖ ^ 2 + 1)
    have : (2 + 2 / b) * (b / 2 * ‖x‖ ^ 2 + 1) = 2 + ‖x‖ ^ 2 + (b * ‖x‖ ^ 2 + 2 / b) := by field_simp; /-> ⊢ (b + 1) * (b * ‖x‖ ^ 2 + 2) = b * (2 + ‖x‖ ^ 2) + (b ^ 2 * ‖x‖ ^ 2 + 2) -/ ring
    have h2 : 0 ≤ b * ‖x‖ ^ 2 + 2 / b := by positivity
    nlinarith [sq_nonneg (‖x‖ - 1), norm_nonneg x]
  calc _ ≤ K * ((2 + 2 / b) * exp (b / 2 * ‖x‖ ^ 2)) * (C * exp (-b * ‖x‖ ^ 2)) := by
        rw [abs_mul]; gcongr; exact (hl x).trans (by gcongr); /-> ⊢ |f x| ≤ C * rexp (-b * ‖x‖ ^ 2) -/ exact H x
    _ = _ := by rw [show -(b / 2) * ‖x‖ ^ 2 = b / 2 * ‖x‖ ^ 2 + -b * ‖x‖ ^ 2 by ring, exp_add]; /-> ⊢ … = K * (2 + 2 / b) * C * (rexp (b / 2 * ‖x‖ ^ 2) * rexp (-b * ‖x‖ ^ 2)) -/ ring
lemma Dec.bdd {f g : X → ℝ} (h : Dec f) (hg : Continuous g) (K : ℝ) (hl : ∀ x, |g x| ≤ K) : Dec fun x => g x * f x :=
  h.lin hg K fun x => by nlinarith [hl x, abs_nonneg (g x), norm_nonneg x]
lemma Dec.smul {f : X → ℝ} (h : Dec f) (c : ℝ) : Dec fun x => c * f x := h.bdd continuous_const |c| fun _ => le_rfl
lemma Dec.bound {f : X → ℝ} (h : Dec f) : ∃ C, ∀ x, |f x| ≤ C := by
  obtain ⟨hf, b, hb, C, hC, H⟩ := h
  --> hf : Continuous f;  b : ℝ;  hb : b > 0;  C : ℝ;  hC : C ≥ 0
  --> H : ∀ (x : X), |f x| ≤ C * rexp (-b * ‖x‖ ^ 2)
  exact ⟨C, fun x => (H x).trans (mul_le_of_le_one_right hC (exp_le_one_iff.2 (by nlinarith [sq_nonneg ‖x‖])))⟩
lemma Dec.mul {f g : X → ℝ} (h : Dec f) (h' : Dec g) : Dec fun x => f x * g x :=
  h.bound.elim fun C hC => h'.bdd h.1 C hC
lemma Dec.abs {f : X → ℝ} (h : Dec f) : Dec fun x => |f x| := h.le h.1.abs (by simp)
lemma Dec.zero : Dec fun _ => 0 := ⟨continuous_const, 1, one_pos, 0, le_rfl, by simp⟩
lemma Dec.sum {ι : Type*} {s : Finset ι} {f : ι → X → ℝ} (h : ∀ i ∈ s, Dec (f i)) : Dec fun x => ∑ i ∈ s, f i x := by
  rw [← Finset.sum_fn]; exact Finset.sum_induction _ Dec (fun _ _ a b => a.add b) Dec.zero h
lemma Dec.linear {E : Type*} [NormedAddCommGroup E] [NormedSpace ℝ E] {f : X → ℝ} (h : Dec f) (L : X →L[ℝ] E) : Dec fun x => ‖L x‖ * f x :=
  h.lin (by fun_prop) ‖L‖ fun x => by rw [abs_norm]; /-> ⊢ ‖L x‖ ≤ ‖L‖ * (1 + ‖x‖) -/ nlinarith [L.le_opNorm x, norm_nonneg L]
def vcL (e : V3) : X →L[ℝ] Space := LinearMap.toContinuousLinearMap
  { toFun := vc e
    map_add' := fun x y => by ext k; simp [vc, cl, dotProduct, Fin.sum_univ_three]; /-> k : Fin 3  ⊢ e 0 * (x.ofLp (0, k) + y.ofLp (0, k)) + e 1 * (x.ofLp (1, k) + y.ofLp (1, k)) + e 2 * (x.ofLp (2, k) + y.ofLp (2, k)) = e 0 * x.ofLp (0, k) + e 1 * x.ofLp (1, k) + e 2 * x.ofLp (2, k) + (e 0 * y.ofLp (0, k) + e 1 * y.ofLp (1, k) + e 2 * y.ofLp (2, k)) -/ ring
    map_smul' := fun c x => by ext k; simp [vc, cl, dotProduct, Fin.sum_univ_three]; ring }
lemma Dec.dist {f : X → ℝ} (h : Dec f) (e : V3) : Dec fun x => ‖vc e x‖ * f x := h.linear (vcL e)
lemma Dec.compact {f : X → ℝ} (h : Continuous f) (hs : HasCompactSupport f) : Dec f := by
  obtain ⟨C, hC⟩ := (hs.mul_right (f' := fun x => exp (‖x‖ ^ 2))).exists_bound_of_continuous (by fun_prop)
  --> C : ℝ;  hC : ∀ (x : X), ‖(f * fun x => rexp (‖x‖ ^ 2)) x‖ ≤ C
  refine ⟨h, 1, one_pos, C, (norm_nonneg _).trans (hC 0), fun x => ?_⟩
  --> x : X  ⊢ |f x| ≤ C * rexp (-1 * ‖x‖ ^ 2)
  rw [neg_one_mul, exp_neg, ← div_eq_mul_inv, le_div_iff₀ (exp_pos _)]; /-> ⊢ |f x| * rexp (‖x‖ ^ 2) ≤ C -/ simpa using hC x
lemma gs_dec {A : M3} (h : A.PosDef) : Dec (gs A) := by
  obtain ⟨B, rfl, hB⟩ := exists_root h
  --> B : M3;  hB : det B ≠ 0;  h : (Bᵀ * B).PosDef  ⊢ Dec (gs (Bᵀ * B))
  obtain ⟨K, hK, H⟩ := (LinearMap.toContinuousLinearMap (act B⁻¹)).bound
  --> K : ℝ;  hK : 0 < K;  H : ∀ (x : X), ‖(LinearMap.toContinuousLinearMap (act B⁻¹)) x‖ ≤ K * ‖x‖
  refine ⟨gs_cont _, π / K ^ 2, by positivity, 1, zero_le_one, fun x => ?_⟩
  --> x : X  ⊢ |gs (Bᵀ * B) x| ≤ 1 * rexp (-(π / K ^ 2) * ‖x‖ ^ 2)
  have := H (act B x)
  --> this : ‖(LinearMap.toContinuousLinearMap (act B⁻¹)) ((act B) x)‖ ≤ K * ‖(act B) x‖
  simp only [LinearMap.coe_toContinuousLinearMap', act_act, nonsing_inv_mul B hB.isUnit, act_one] at this
  --> this : ‖x‖ ≤ K * ‖(act B) x‖
  rw [abs_of_pos (gs_pos _ _), gs, ← norm_act, one_mul, exp_le_exp, neg_mul, neg_mul, neg_le_neg_iff]
  --> ⊢ π / K ^ 2 * ‖x‖ ^ 2 ≤ π * ‖(act B) x‖ ^ 2
  calc _ ≤ π / K ^ 2 * (K * ‖act B x‖) ^ 2 := by gcongr
    _ = _ := by field_simp
lemma Dec.dom {f : X → ℝ} (h : Dec f) : ∃ A : M3, A.PosDef ∧ ∃ C, ∀ x, |f x| ≤ C * gs A x := by
  obtain ⟨hf, b, hb, C, hC, H⟩ := h
  --> hf : Continuous f;  b : ℝ;  hb : b > 0;  C : ℝ;  hC : C ≥ 0
  --> H : ∀ (x : X), |f x| ≤ C * rexp (-b * ‖x‖ ^ 2)
  refine ⟨(b / π) • 1, PosDef.one.smul (by positivity), C, fun x => (H x).trans_eq ?_⟩
  --> x : X  ⊢ C * rexp (-b * ‖x‖ ^ 2) = C * gs ((b / π) • 1) x
  simp only [gs, qf, smul_mulVec, one_mulVec, dotProduct_smul, smul_eq_mul, ← Finset.mul_sum, ← inner_cl, real_inner_self_eq_norm_sq]
  --> ⊢ C * rexp (-b * ‖x‖ ^ 2) = C * rexp (-π * (b / π * ‖x‖ ^ 2))
  congr 2; /-> ⊢ -b * ‖x‖ ^ 2 = -π * (b / π * ‖x‖ ^ 2) -/ field_simp
lemma Dec.int {f : X → ℝ} (h : Dec f) : Integrable f := by
  obtain ⟨A, hA, C, H⟩ := h.dom
  --> A : M3;  hA : PosDef A;  C : ℝ;  H : ∀ (x : X), |f x| ≤ C * gs A x
  exact ((gs_int hA).const_mul C).mono' h.1.aestronglyMeasurable (.of_forall H)
lemma Dec.int2 {f : X → ℝ} (h : Dec f) {e : V3} (he : e ≠ 0) : Integrable fun x => f x / ‖vc e x‖ ^ 2 := by
  obtain ⟨A, hA, C, H⟩ := h.dom
  --> A : M3;  hA : PosDef A;  C : ℝ;  H : ∀ (x : X), |f x| ≤ C * gs A x
  have := h.1
  --> this : Continuous f
  refine ((gs_sing hA he).const_mul C).mono' (Measurable.aestronglyMeasurable (by fun_prop)) (.of_forall fun x => ?_)
  --> x : X  ⊢ ‖f x / ‖vc e x‖ ^ 2‖ ≤ C * (gs A x / ‖vc e x‖ ^ 2)
  rw [norm_div, norm_pow, norm_norm, ← mul_div_assoc]; gcongr; /-> ⊢ ‖f x‖ ≤ C * gs A x -/ exact H x
lemma Dec.int11 {f : X → ℝ} (h : Dec f) {e e' : V3} (he : e ≠ 0) (he' : e' ≠ 0) : Integrable fun x => f x / ‖vc e x‖ / ‖vc e' x‖ := by
  have := h.1
  --> this : Continuous f
  refine ((h.abs.int2 he).add (h.abs.int2 he')).mono' (Measurable.aestronglyMeasurable (by fun_prop)) (.of_forall fun x => ?_)
  --> x : X
  --> ⊢ ‖f x / ‖vc e x‖ / ‖vc e' x‖‖ ≤ ((fun x => |f x| / ‖vc e x‖ ^ 2) + fun x => |f x| / ‖vc e' x‖ ^ 2) x
  simp only [norm_div, norm_norm, Pi.add_apply]
  --> ⊢ ‖f x‖ / ‖vc e x‖ / ‖vc e' x‖ ≤ |f x| / ‖vc e x‖ ^ 2 + |f x| / ‖vc e' x‖ ^ 2
  simp only [div_eq_mul_inv, ← inv_pow, norm_eq_abs, mul_assoc, ← mul_add]
  --> ⊢ |f x| * (‖vc e x‖⁻¹ * ‖vc e' x‖⁻¹) ≤ |f x| * (‖vc e x‖⁻¹ ^ 2 + ‖vc e' x‖⁻¹ ^ 2)
  gcongr; /-> ⊢ ‖vc e x‖⁻¹ * ‖vc e' x‖⁻¹ ≤ ‖vc e x‖⁻¹ ^ 2 + ‖vc e' x‖⁻¹ ^ 2 -/ nlinarith [sq_nonneg (‖vc e x‖⁻¹ - ‖vc e' x‖⁻¹), sq_nonneg ‖vc e x‖⁻¹, sq_nonneg ‖vc e' x‖⁻¹]
lemma Dec.int1 {f : X → ℝ} (h : Dec f) {e : V3} (he : e ≠ 0) : Integrable fun x => f x / ‖vc e x‖ :=
  ((h.dist e).int2 he).congr ((ae_pos he).mono fun x hx => by simp only; /-> ⊢ ‖vc e x‖ * f x / ‖vc e x‖ ^ 2 = f x / ‖vc e x‖ -/ field_simp)

end TQ
end

/-! ## The potential as a superposition of Gaussians, and the one-dimensional integrals that follow -/
noncomputable section
namespace TQ
open Real Filter Topology Set

def HasI (g : ℝ → ℝ) (v : ℝ) : Prop := IntegrableOn g (Ioi 0) ∧ ∫ t in Ioi 0, g t = v
lemma HasI.congr {g g' : ℝ → ℝ} {v v' : ℝ} (h : HasI g v) (hg : ∀ t > 0, g t = g' t) (hv : v = v') : HasI g' v' :=
  ⟨h.1.congr_fun hg measurableSet_Ioi, by rw [← hv, ← h.2]; /-> ⊢ ∫ (t : ℝ) in Ioi 0, g' t = ∫ (t : ℝ) in Ioi 0, g t -/ exact (setIntegral_congr_fun measurableSet_Ioi hg).symm⟩
lemma HasI.smul {g : ℝ → ℝ} {v : ℝ} (h : HasI g v) (c : ℝ) : HasI (fun t => c * g t) (c * v) :=
  ⟨h.1.const_mul c, by rw [integral_const_mul, h.2]⟩
lemma HasI.sub {g g' : ℝ → ℝ} {v v' : ℝ} (h : HasI g v) (h' : HasI g' v') : HasI (fun t => g t - g' t) (v - v') :=
  ⟨h.1.sub h'.1, by rw [integral_sub h.1 h'.1, h.2, h'.2]⟩
lemma hasI_of {F g : ℝ → ℝ} {v : ℝ} (hd : ∀ t, HasDerivAt F (g t) t) (hp : ∀ t, 0 ≤ g t) (h0 : F 0 = 0) (hl : Tendsto F atTop (𝓝 v)) : HasI g v :=
  ⟨integrableOn_Ioi_deriv_of_nonneg' (fun t _ => hd t) (fun t _ => hp t) hl, by
    --> ⊢ ∫ (t : ℝ) in Ioi 0, g t = v
    rw [integral_Ioi_of_hasDerivAt_of_nonneg' (fun t _ => hd t) (fun t _ => hp t) hl, h0, sub_zero]⟩
lemma lim_inv {F : ℝ → ℝ} {v : ℝ} (G : ℝ → ℝ) (hG : ContinuousAt G 0) (h : ∀ t > 0, G t⁻¹ = F t) (hv : G 0 = v) : Tendsto F atTop (𝓝 v) :=
  hv ▸ (hG.tendsto.comp tendsto_inv_atTop_zero).congr' ((eventually_gt_atTop 0).mono h)

def HasJ (b : ℝ) (h : ℝ → ℝ) (v : ℝ) : Prop := HasI (fun t => (h 0 - h t) / t ^ 2 - b * h t) v
def pot (b r : ℝ) : ℝ := π * r - b / (2 * r)
lemma HasJ.smul {b v : ℝ} {h : ℝ → ℝ} (H : HasJ b h v) (c : ℝ) : HasJ b (fun t => c * h t) (c * v) :=
  (HasI.smul H c).congr (fun t _ => by ring) rfl

lemma hasI_gauss {r : ℝ} (hr : 0 < r) : HasI (fun t => exp (-(π * r ^ 2) * t ^ 2)) (1 / (2 * r)) := by
  refine ⟨(integrable_exp_neg_mul_sq (by positivity)).integrableOn, ?_⟩
  --> ⊢ ∫ (t : ℝ) in Ioi 0, (fun t => rexp (-(π * r ^ 2) * t ^ 2)) t = 1 / (2 * r)
  rw [integral_gaussian_Ioi, show π / (π * r ^ 2) = (1 / r) ^ 2 by field_simp, sqrt_sq (by positivity)]; /-> ⊢ 1 / r / 2 = 1 / (2 * r) -/ ring

lemma hasI_lin {r : ℝ} (hr : 0 < r) : HasI (fun t => (1 - exp (-(π * r ^ 2) * t ^ 2)) / t ^ 2) (π * r) := by
  have hg := hasI_gauss hr
  --> hg : HasI (fun t => rexp (-(π * r ^ 2) * t ^ 2)) (1 / (2 * r))
  have hc : 0 < π * r ^ 2 := by positivity
  have hv : 2 * (π * r ^ 2) * (1 / (2 * r)) = π * r := by field_simp
  generalize π * r ^ 2 = c at *
  --> c : ℝ;  hg : HasI (fun t => rexp (-c * t ^ 2)) (1 / (2 * r));  hc : 0 < c
  --> hv : 2 * c * (1 / (2 * r)) = π * r  ⊢ HasI (fun t => (1 - rexp (-c * t ^ 2)) / t ^ 2) (π * r)
  have b0 (t : ℝ) : 0 ≤ 1 - exp (-c * t ^ 2) := sub_nonneg.2 (exp_le_one_iff.2 (by nlinarith [sq_nonneg t]))
  have b1 (t : ℝ) : 1 - exp (-c * t ^ 2) ≤ c * t ^ 2 := by linarith [add_one_le_exp (-c * t ^ 2)]
  have b2 (t : ℝ) : 1 - exp (-c * t ^ 2) ≤ 1 := by linarith [exp_pos (-c * t ^ 2)]
  have hi : IntegrableOn (fun t => (1 - exp (-c * t ^ 2)) / t ^ 2) (Ioi 0) := by
    refine (integrable_inv_one_add_sq.const_mul (c + 1)).integrableOn.mono' (Measurable.aestronglyMeasurable (by fun_prop)) ?_
    --> ⊢ ∀ᵐ (a : ℝ) ∂volume.restrict (Ioi 0), ‖(1 - rexp (-c * a ^ 2)) / a ^ 2‖ ≤ (c + 1) * (1 + a ^ 2)⁻¹
    filter_upwards [ae_restrict_mem measurableSet_Ioi] with t (ht : 0 < t)
    --> t : ℝ;  ht : 0 < t  ⊢ ‖(1 - rexp (-c * t ^ 2)) / t ^ 2‖ ≤ (c + 1) * (1 + t ^ 2)⁻¹
    rw [norm_of_nonneg (div_nonneg (b0 t) (sq_nonneg t)), ← div_eq_mul_inv, div_le_div_iff₀ (by positivity) (by positivity)]
    --> ⊢ (1 - rexp (-c * t ^ 2)) * (1 + t ^ 2) ≤ (c + 1) * t ^ 2
    nlinarith [b1 t, b2 t, sq_nonneg t]
  have := integral_Ioi_of_hasDerivAt_of_tendsto (f := fun t => (1 - exp (-c * t ^ 2)) / t) (a := 0) (m := 0) ?_ ?_ ((hg.smul (2 * c)).1.sub hi) ?_
  --> this : ∫ (x : ℝ) in Ioi 0, ((fun t => 2 * c * rexp (-c * t ^ 2)) - fun t => (1 - rexp (-c * t ^ 2)) / t ^ 2) x = 0 - (1 - rexp (-c * 0 ^ 2)) / 0
  · rw [integral_sub' (hg.smul (2 * c)).1 hi, (hg.smul (2 * c)).2, hv, div_zero] at this
    --> this : π * r - ∫ (a : ℝ) in Ioi 0, (1 - rexp (-c * a ^ 2)) / a ^ 2 = 0 - 0
    exact ⟨hi, by linarith⟩
  --> ⊢ ContinuousWithinAt (fun t => (1 - rexp (-c * t ^ 2)) / t) (Ici 0) 0
  · rw [ContinuousWithinAt, div_zero]
    --> ⊢ Tendsto (fun t => (1 - rexp (-c * t ^ 2)) / t) (𝓝[≥] 0) (𝓝 0)
    refine squeeze_zero' (g := fun t => c * t) ?_ ?_ (tendsto_nhdsWithin_of_tendsto_nhds (Continuous.tendsto' (by fun_prop) _ _ (by simp)))
    --> ⊢ ∀ᶠ (t : ℝ) in 𝓝[≥] 0, 0 ≤ (1 - rexp (-c * t ^ 2)) / t
    · filter_upwards [self_mem_nhdsWithin] with t ht using div_nonneg (b0 t) ht
    --> ⊢ ∀ᶠ (t : ℝ) in 𝓝[≥] 0, (1 - rexp (-c * t ^ 2)) / t ≤ c * t
    · filter_upwards [self_mem_nhdsWithin] with t (ht : 0 ≤ t) using div_le_of_le_mul₀ ht (by positivity) (by linarith [b1 t])
  --> ⊢ ∀ x ∈ Ioi 0, HasDerivAt (fun t => (1 - rexp (-c * t ^ 2)) / t) (((fun t => 2 * c * rexp (-c * t ^ 2)) - fun t => (1 - rexp (-c * t ^ 2)) / t ^ 2) x) x
  · intro t (ht : 0 < t)
    --> t : ℝ;  ht : 0 < t  ⊢ HasDerivAt … (… t) t
    refine ((((hasDerivAt_pow 2 t).const_mul (-c)).exp.const_sub 1).div (hasDerivAt_id' t) ht.ne').congr_deriv ?_
    --> ⊢ (-(rexp (-c * t ^ 2) * (-c * (↑2 * t ^ (2 - 1)))) * t - (1 - rexp (-c * t ^ 2)) * 1) / t ^ 2 = … t
    simp; /-> ⊢ (rexp (-(c * t ^ 2)) * (c * (2 * t)) * t - (1 - rexp (-(c * t ^ 2)))) / t ^ 2 = 2 * c * rexp (-(c * t ^ 2)) - (1 - rexp (-(c * t ^ 2))) / t ^ 2 -/ field_simp
  --> ⊢ Tendsto (fun t => (1 - rexp (-c * t ^ 2)) / t) atTop (𝓝 0)
  · refine squeeze_zero' ?_ ?_ tendsto_inv_atTop_zero
    --> ⊢ ∀ᶠ (t : ℝ) in atTop, 0 ≤ (1 - rexp (-c * t ^ 2)) / t
    · filter_upwards [eventually_gt_atTop 0] with t ht using div_nonneg (b0 t) ht.le
    --> ⊢ ∀ᶠ (t : ℝ) in atTop, (1 - rexp (-c * t ^ 2)) / t ≤ t⁻¹
    · filter_upwards [eventually_gt_atTop 0] with t ht
      --> t : ℝ;  ht : 0 < t
      rw [← one_div]; gcongr; /-> ⊢ 1 - rexp (-c * t ^ 2) ≤ 1 -/ exact b2 t

lemma der_sqrt {p q : ℝ} (hp : 0 < p) (hq : 0 ≤ q) (t : ℝ) : HasDerivAt (fun t => √(p + t ^ 2 * q)) (t * q / √(p + t ^ 2 * q)) t := by
  refine ((((hasDerivAt_pow 2 t).mul_const q).const_add p).sqrt (by positivity)).congr_deriv ?_
  --> ⊢ ↑2 * t ^ (2 - 1) * q / (2 * √(p + t ^ 2 * q)) = t * q / √(p + t ^ 2 * q)
  simp; /-> ⊢ 2 * t * q / (2 * √(p + t ^ 2 * q)) = t * q / √(p + t ^ 2 * q) -/ ring
lemma der_ratio {p q : ℝ} (hp : 0 < p) (hq : 0 ≤ q) (t : ℝ) : HasDerivAt (fun t => t / √(p + t ^ 2 * q)) (p * p32 (p + t ^ 2 * q)) t := by
  have h : 0 < p + t ^ 2 * q := by positivity
  refine ((hasDerivAt_id' t).div (der_sqrt hp hq t) (by positivity)).congr_deriv ?_
  --> ⊢ (1 * √(p + t ^ 2 * q) - t * (t * q / √(p + t ^ 2 * q))) / √(p + t ^ 2 * q) ^ 2 = p * p32 (p + t ^ 2 * q)
  rw [p32, sq_sqrt h.le]; field_simp; rw [sq_sqrt h.le]; /-> ⊢ p + t ^ 2 * q - t ^ 2 * q = p -/ ring
lemma sqrt_flip (p q : ℝ) {t : ℝ} (ht : 0 < t) : √(p * t⁻¹ ^ 2 + q) = √(p + t ^ 2 * q) / t := by
  rw [show p * t⁻¹ ^ 2 + q = (p + t ^ 2 * q) / t ^ 2 by field_simp, sqrt_div' _ (sq_nonneg t), sqrt_sq ht.le]
lemma lim_ratio (p : ℝ) {q : ℝ} (hq : 0 < q) : Tendsto (fun t => t / √(p + t ^ 2 * q)) atTop (𝓝 (1 / √q)) :=
  lim_inv (fun u => 1 / √(p * u ^ 2 + q)) (by fun_prop (disch := simp; positivity)) (fun t ht => by rw [sqrt_flip p q ht, one_div_div]) (by simp)

lemma hasJ_one (b : ℝ) {a : ℝ} (ha : 0 < a) : HasJ b (fun t => p32 (1 + t ^ 2 * a)) ((2 * a - b) / √a) := by
  have hp (t : ℝ) : 0 < p32 (1 + t ^ 2 * a) := p32_pos (by positivity)
  have h1 := hasI_of (der_ratio one_pos ha.le) (fun t => by simpa using (hp t).le) (by simp) (lim_ratio 1 ha)
  --> h1 : HasI (fun t => 1 * p32 (1 + t ^ 2 * a)) (1 / √a)
  have h2 : HasI (fun t => 1 / (√(1 + t ^ 2 * a) * (1 + √(1 + t ^ 2 * a)))) (1 / √a) := by
    refine hasI_of (F := fun t => t / (1 + √(1 + t ^ 2 * a))) (fun t => ?_) (fun t => by positivity) (by simp) ?_
    --> t : ℝ
    --> ⊢ HasDerivAt (fun t => t / (1 + √(1 + t ^ 2 * a))) (1 / (√(1 + t ^ 2 * a) * (1 + √(1 + t ^ 2 * a)))) t
    · have h : 0 < 1 + t ^ 2 * a := by positivity
      refine ((hasDerivAt_id' t).div ((der_sqrt one_pos ha.le t).const_add 1) (by positivity)).congr_deriv ?_
      --> ⊢ (1 * (1 + √(1 + t ^ 2 * a)) - t * (t * a / √(1 + t ^ 2 * a))) / (1 + √(1 + t ^ 2 * a)) ^ 2 = 1 / …
      field_simp; /-> ⊢ √(1 + t ^ 2 * a) * (1 + √(1 + t ^ 2 * a)) - t ^ 2 * a = 1 + √(1 + t ^ 2 * a) -/ linear_combination sq_sqrt h.le
    --> ⊢ Tendsto (fun t => t / (1 + √(1 + t ^ 2 * a))) atTop (𝓝 (1 / √a))
    · exact lim_inv (fun u => 1 / (u + √(1 * u ^ 2 + a))) (by fun_prop (disch := simp; positivity)) (fun t ht => by rw [sqrt_flip 1 a ht]; field_simp) (by simp)
  refine ((h2.smul a).sub (h1.smul (b - a))).congr (fun t ht => ?_) (by ring)
  --> t : ℝ;  ht : t > 0
  --> ⊢ a * (1 / (√(1 + t ^ 2 * a) * (1 + √(1 + t ^ 2 * a)))) - (b - a) * (1 * p32 (1 + t ^ 2 * a)) = ((fun t => p32 (1 + t ^ 2 * a)) 0 - (fun t => p32 (1 + t ^ 2 * a)) t) / t ^ 2 - b * (fun t => p32 (1 + t ^ 2 * a)) t
  have h : 0 < 1 + t ^ 2 * a := by positivity
  have hs := sq_sqrt h.le
  --> hs : √(1 + t ^ 2 * a) ^ 2 = 1 + t ^ 2 * a
  have hs0 := sqrt_pos.2 h
  --> hs0 : 0 < √(1 + t ^ 2 * a)
  simp only [p32]; generalize √(1 + t ^ 2 * a) = s at *
  --> s : ℝ;  hs : s ^ 2 = 1 + t ^ 2 * a;  hs0 : 0 < s
  --> ⊢ a * (1 / (s * (1 + s))) - (b - a) * (1 * (1 / ((1 + t ^ 2 * a) * s))) = (1 / ((1 + 0 ^ 2 * a) * √(1 + 0 ^ 2 * a)) - 1 / ((1 + t ^ 2 * a) * s)) / t ^ 2 - b * (1 / ((1 + t ^ 2 * a) * s))
  rw [← hs, show a = (s ^ 2 - 1) / t ^ 2 by rw [hs]; field_simp; /-> ⊢ a * t ^ 2 = 1 + a * t ^ 2 - 1 -/ ring]
  --> ⊢ (s ^ 2 - 1) / t ^ 2 * (1 / (s * (1 + s))) - (b - (s ^ 2 - 1) / t ^ 2) * (1 * (1 / (s ^ 2 * s))) = (1 / ((1 + 0 ^ 2 * ((s ^ 2 - 1) / t ^ 2)) * √(1 + 0 ^ 2 * ((s ^ 2 - 1) / t ^ 2))) - 1 / (s ^ 2 * s)) / t ^ 2 - b * (1 / (s ^ 2 * s))
  simp; field_simp; /-> ⊢ s ^ 2 * (s ^ 2 - 1) - (1 + s) * (t ^ 2 * b - (s ^ 2 - 1)) = (1 + s) * (s ^ 3 - 1 - t ^ 2 * b) -/ ring

/-- The angle between two correlated vectors, divided by their covariance. -/
def ang (c D : ℝ) : ℝ := if c = 0 then 1 / D else (π / 2 - arctan (D / |c|)) / |c|
lemma ang_pos {c D : ℝ} (hD : 0 < D) : ang c D = if c = 0 then 1 / D else arctan (c / D) / c := by
  unfold ang; split_ifs with h; /-> h : c = 0  ⊢ 1 / D = 1 / D -/ rfl
  --> h : ¬c = 0  ⊢ (π / 2 - arctan (D / |c|)) / |c| = arctan (c / D) / c
  rw [← arctan_inv_of_pos (by positivity), inv_div]
  --> ⊢ arctan (|c| / D) / |c| = arctan (c / D) / c
  rcases abs_choice c with k | k <;> simp [k, neg_div, div_neg]

lemma hasI_ang {a a' c D : ℝ} (ha : 0 < a) (ha' : 0 < a') (hD : 0 ≤ D) (h : D ^ 2 = a * a' - c ^ 2) :
    HasI (fun t => 1 / ((1 + t ^ 2 * a) * √(a' + t ^ 2 * D ^ 2))) (ang c D) := by
  have hl (hD : 0 < D) := lim_ratio a' (pow_pos hD 2)
  --> hl : 0 < D → Tendsto (fun t => t / √(a' + t ^ 2 * D ^ 2)) atTop (𝓝 (1 / √(D ^ 2)))
  simp only [sqrt_sq hD] at hl
  --> hl : 0 < D → Tendsto (fun t => t / √(a' + t ^ 2 * D ^ 2)) atTop (𝓝 (1 / D))
  unfold ang; split_ifs with hc
  --> hc : c = 0  ⊢ HasI (fun t => 1 / ((1 + t ^ 2 * a) * √(a' + t ^ 2 * D ^ 2))) (1 / D)
  · have hD : 0 < D := by subst hc; rcases hD.eq_or_lt with rfl | k; nlinarith; /-> h : D ^ 2 = a * a' - 0 ^ 2;  k : 0 < D -/ exact k
    refine hasI_of (fun t => (der_ratio ha' (sq_nonneg D) t).congr_deriv ?_) (fun t => by positivity) (by simp) (hl hD)
    --> t : ℝ  ⊢ a' * p32 (a' + t ^ 2 * D ^ 2) = 1 / ((1 + t ^ 2 * a) * √(a' + t ^ 2 * D ^ 2))
    rw [p32]; field_simp; rw [h, hc]; /-> ⊢ a' * (1 + t ^ 2 * a) = a' + t ^ 2 * (a * a' - 0 ^ 2) -/ ring
  --> hc : ¬c = 0
  --> ⊢ HasI (fun t => 1 / ((1 + t ^ 2 * a) * √(a' + t ^ 2 * D ^ 2))) ((π / 2 - arctan (D / |c|)) / |c|)
  · have hc0 := abs_pos.2 hc
    --> hc0 : 0 < |c|
    refine hasI_of (fun t => (((der_ratio ha' (sq_nonneg D) t).const_mul |c|).arctan.div_const |c|).congr_deriv ?_) (fun t => by positivity) (by simp) (Tendsto.div_const ?_ _)
    --> t : ℝ
    --> ⊢ 1 / (1 + (|c| * (t / √(a' + t ^ 2 * D ^ 2))) ^ 2) * (|c| * (a' * p32 (a' + t ^ 2 * D ^ 2))) / |c| = …
    · rw [p32, mul_pow, div_pow, sq_sqrt (by positivity), sq_abs]; field_simp; rw [h]; /-> ⊢ a' * (1 + t ^ 2 * a) = a' + t ^ 2 * (a * a' - c ^ 2) + c ^ 2 * t ^ 2 -/ ring
    --> ⊢ Tendsto (fun x => arctan (|c| * (x / √(a' + x ^ 2 * D ^ 2)))) atTop (𝓝 (π / 2 - arctan (D / |c|)))
    · rcases hD.eq_or_lt with rfl | k
      --> hD : 0 ≤ 0;  h : 0 ^ 2 = a * a' - c ^ 2
      --> hl : 0 < 0 → Tendsto (fun t => t / √(a' + t ^ 2 * 0 ^ 2)) atTop (𝓝 (1 / 0))
      --> ⊢ Tendsto (fun x => arctan (|c| * (x / √(a' + x ^ 2 * 0 ^ 2)))) atTop (𝓝 (π / 2 - arctan (0 / |c|)))
      · simp only [zero_div, arctan_zero, sub_zero, zero_pow two_ne_zero, mul_zero, add_zero]
        --> ⊢ Tendsto (fun x => arctan (|c| * (x / √a'))) atTop (𝓝 (π / 2))
        exact (tendsto_nhds_of_tendsto_nhdsWithin tendsto_arctan_atTop).comp ((tendsto_id.atTop_div_const (sqrt_pos.2 ha')).const_mul_atTop hc0)
      --> k : 0 < D
      · rw [← arctan_inv_of_pos (by positivity), inv_div, ← mul_one_div]
        --> ⊢ Tendsto (fun x => arctan (|c| * (x / √(a' + x ^ 2 * D ^ 2)))) atTop (𝓝 (arctan (|c| * (1 / D))))
        exact (continuous_arctan.tendsto _).comp ((hl k).const_mul |c|)

def two (b a a' c : ℝ) : ℝ :=
  √(a * a' - c ^ 2) * (3 - b / a - b / a') + ang c √(a * a' - c ^ 2) * ((a - b) * (a' - b) + 2 * c ^ 2)

lemma hasJ_two {b a a' c v : ℝ} (ha : 0 < a) (hpos : ∀ t : ℝ, 0 < a' - t ^ 2 * c ^ 2 / (1 + t ^ 2 * a))
    (H : HasJ b (fun t => p32 (1 + t ^ 2 * a) * ((2 * (a' - t ^ 2 * c ^ 2 / (1 + t ^ 2 * a)) - b) / √(a' - t ^ 2 * c ^ 2 / (1 + t ^ 2 * a)))) v) :
    v = two b a a' c := by
  have ha' : 0 < a' := by simpa using hpos 0
  have h0 : 0 ≤ a * a' - c ^ 2 := by
    have : 0 ≤ a' - c ^ 2 / a := ge_of_tendsto' (lim_inv (fun u => a' - c ^ 2 / (u ^ 2 + a)) (by fun_prop (disch := positivity))
      (fun t ht => by field_simp) (by simp)) fun t => (hpos t).le
    rw [sub_nonneg, div_le_iff₀ ha] at this; /-> this : c ^ 2 ≤ a' * a -/ linarith
  have h := sq_sqrt h0
  --> h : √(a * a' - c ^ 2) ^ 2 = a * a' - c ^ 2
  have hD := sqrt_nonneg (a * a' - c ^ 2)
  --> hD : 0 ≤ √(a * a' - c ^ 2)
  unfold two; generalize √(a * a' - c ^ 2) = D at *
  --> D : ℝ;  h : D ^ 2 = a * a' - c ^ 2;  hD : 0 ≤ D
  --> ⊢ v = D * (3 - b / a - b / a') + ang c D * ((a - b) * (a' - b) + 2 * c ^ 2)
  have e1 (t : ℝ) : a' - t ^ 2 * c ^ 2 / (1 + t ^ 2 * a) = (a' + t ^ 2 * D ^ 2) / (1 + t ^ 2 * a) := by rw [h]; field_simp; /-> ⊢ a' * (1 + t ^ 2 * a) - t ^ 2 * c ^ 2 = a' + t ^ 2 * (a' * a - c ^ 2) -/ ring
  have e2 (t : ℝ) : p32 (1 + t ^ 2 * a) * ((2 * ((a' + t ^ 2 * D ^ 2) / (1 + t ^ 2 * a)) - b) / √((a' + t ^ 2 * D ^ 2) / (1 + t ^ 2 * a)))
      = (2 * (a' + t ^ 2 * D ^ 2) - b * (1 + t ^ 2 * a)) / ((1 + t ^ 2 * a) ^ 2 * √(a' + t ^ 2 * D ^ 2)) := by
    rw [sqrt_div (by positivity), p32]; /-> ⊢ 1 / ((1 + t ^ 2 * a) * √(1 + t ^ 2 * a)) * (… / (√(a' + t ^ 2 * D ^ 2) / √(1 + t ^ 2 * a))) = … -/ field_simp
  simp only [e1, e2] at H
  --> H : HasJ b (fun t => (2 * (a' + t ^ 2 * D ^ 2) - b * (1 + t ^ 2 * a)) / ((1 + t ^ 2 * a) ^ 2 * √(a' + t ^ 2 * D ^ 2))) v
  have H2 := HasI.sub H ((hasI_ang ha ha' hD h).smul ((a - b) * (a' - b) + 2 * c ^ 2))
  have := integral_Ioi_of_hasDerivAt_of_tendsto (a := 0) (m := D * (3 - b / a - b / a'))
    (f := fun t => (2 - b / a') * (D ^ 2 * t / (√a' + √(a' + t ^ 2 * D ^ 2))) + (a - b) * (t * √(a' + t ^ 2 * D ^ 2) / (1 + t ^ 2 * a))) ?_ ?_ H2.1 ?_
  · rw [H2.2] at this; simp at this; /-> this : v - ((a - b) * (a' - b) + 2 * c ^ 2) * ang c D = D * (3 - b / a - b / a') -/ linarith
  --> ⊢ ContinuousWithinAt (fun t => (2 - b / a') * (D ^ 2 * t / (√a' + √(a' + t ^ 2 * D ^ 2))) + (a - b) * (t * √(a' + t ^ 2 * D ^ 2) / (1 + t ^ 2 * a))) (Ici 0) 0
  · apply ContinuousAt.continuousWithinAt; /-> ⊢ ContinuousAt … 0 -/ fun_prop (disch := positivity)
  · intro t (ht : 0 < t)
    --> t : ℝ;  ht : 0 < t  ⊢ (long)
    have d1 := der_sqrt ha' (sq_nonneg D) t
    --> d1 : HasDerivAt (fun t => √(a' + t ^ 2 * D ^ 2)) (t * D ^ 2 / √(a' + t ^ 2 * D ^ 2)) t  ⊢ (long)
    have d2 := (((d1.sub_const √a').div (hasDerivAt_id' t) ht.ne').const_mul (2 - b / a')).add
      ((((hasDerivAt_id' t).mul d1).div (((hasDerivAt_pow 2 t).mul_const a).const_add 1) (by positivity)).const_mul (a - b))
    refine (d2.congr_of_eventuallyEq ?_).congr_deriv ?_
    --> ⊢ (fun t => (2 - b / a') * (D ^ 2 * t / (√a' + √(a' + t ^ 2 * D ^ 2))) + (a - b) * (t * √(a' + t ^ 2 * D ^ 2) / (1 + t ^ 2 * a))) =ᶠ[𝓝 t] (fun y => (2 - b / a') * ((fun x => √(a' + x ^ 2 * D ^ 2) - √a') / fun x => x) y) + fun y => (a - b) * (((fun x => x) * fun t => √(a' + t ^ 2 * D ^ 2)) / fun x => 1 + x ^ 2 * a) y
    · filter_upwards [lt_mem_nhds ht] with u hu
      --> u : ℝ;  hu : 0 < u
      --> ⊢ (2 - b / a') * (D ^ 2 * u / (√a' + √(a' + u ^ 2 * D ^ 2))) + (a - b) * (u * √(a' + u ^ 2 * D ^ 2) / (1 + u ^ 2 * a)) = (… + …) u
      simp only [Pi.add_apply, Pi.div_apply, Pi.mul_apply]; congr 2
      --> ⊢ D ^ 2 * u / (√a' + √(a' + u ^ 2 * D ^ 2)) = (√(a' + u ^ 2 * D ^ 2) - √a') / u
      rw [div_eq_div_iff (by positivity) hu.ne']
      --> ⊢ D ^ 2 * u * u = (√(a' + u ^ 2 * D ^ 2) - √a') * (√a' + √(a' + u ^ 2 * D ^ 2))
      linear_combination sq_sqrt ha'.le - sq_sqrt (show 0 ≤ a' + u ^ 2 * D ^ 2 by positivity)
    · have hQ : 0 < a' + t ^ 2 * D ^ 2 := by positivity
      have hs := sq_sqrt hQ.le; have hs0 := sqrt_pos.2 hQ
      --> hs : √(a' + t ^ 2 * D ^ 2) ^ 2 = a' + t ^ 2 * D ^ 2;  hs0 : 0 < √(a' + t ^ 2 * D ^ 2)  ⊢ (long)
      have hr := sq_sqrt ha'.le; have hr0 := sqrt_pos.2 ha'
      --> hr : √a' ^ 2 = a';  hr0 : 0 < √a'  ⊢ (long)
      simp only [Pi.mul_apply, zero_pow two_ne_zero, zero_mul, add_zero]
      generalize √(a' + t ^ 2 * D ^ 2) = s at hs hs0 ⊢
      --> s : ℝ;  hs : s ^ 2 = a' + t ^ 2 * D ^ 2;  hs0 : 0 < s  ⊢ (long)
      generalize √a' = r at hr hr0 ⊢
      --> r : ℝ;  hr : r ^ 2 = a';  hr0 : 0 < r  ⊢ (long)
      rw [show c ^ 2 = a * a' - D ^ 2 by linarith, show D ^ 2 = (s ^ 2 - a') / t ^ 2 by rw [hs]; field_simp; ring, ← hr]
      simp only [Nat.cast_ofNat, Nat.add_one_sub_one, pow_one]; field_simp; ring
  --> ⊢ Tendsto (fun t => (2 - b / a') * (D ^ 2 * t / (√a' + √(a' + t ^ 2 * D ^ 2))) + (a - b) * (t * √(a' + t ^ 2 * D ^ 2) / (1 + t ^ 2 * a))) atTop (𝓝 (D * (3 - b / a - b / a')))
  · rcases hD.eq_or_lt with rfl | k
    --> h : 0 ^ 2 = a * a' - c ^ 2;  hD : 0 ≤ 0
    --> e1 : ∀ (t : ℝ), a' - t ^ 2 * c ^ 2 / (1 + t ^ 2 * a) = (a' + t ^ 2 * 0 ^ 2) / (1 + t ^ 2 * a)
    --> e2 : ∀ (t : ℝ), p32 (1 + t ^ 2 * a) * ((2 * ((a' + t ^ 2 * 0 ^ 2) / (1 + t ^ 2 * a)) - b) / √((a' + t ^ 2 * 0 ^ 2) / (1 + t ^ 2 * a))) = (2 * (a' + t ^ 2 * 0 ^ 2) - b * (1 + t ^ 2 * a)) / ((1 + t ^ 2 * a) ^ 2 * √(a' + t ^ 2 * 0 ^ 2))
    --> H : HasJ b (fun t => (2 * (a' + t ^ 2 * 0 ^ 2) - b * (1 + t ^ 2 * a)) / ((1 + t ^ 2 * a) ^ 2 * √(a' + t ^ 2 * 0 ^ 2))) v
    --> ⊢ Tendsto (fun t => (2 - b / a') * (0 ^ 2 * t / (√a' + √(a' + t ^ 2 * 0 ^ 2))) + (a - b) * (t * √(a' + t ^ 2 * 0 ^ 2) / (1 + t ^ 2 * a))) atTop (𝓝 (0 * (3 - b / a - b / a')))
    · exact lim_inv (fun u => (a - b) * (u * √a' / (u ^ 2 + a))) (by fun_prop (disch := positivity)) (fun t ht => by simp; left; field_simp) (by simp)
    --> k : 0 < D
    · exact lim_inv (fun u => (2 - b / a') * (D ^ 2 / (u * √a' + √(a' * u ^ 2 + D ^ 2))) + (a - b) * (√(a' * u ^ 2 + D ^ 2) / (u ^ 2 + a)))
        (by fun_prop (disch := positivity)) (fun t ht => by rw [sqrt_flip _ _ ht]; field_simp) (by simp [sqrt_sq hD]; field_simp; /-> ⊢ (2 * a' - b) * a + a' * (a - b) = a' * (a * 3 - b) - b * a -/ ring)

end TQ
end

/-! ## Plancherel's theorem for the functions we need -/
noncomputable section
namespace TQ
open Real Filter Topology Matrix
open scoped RealInnerProductSpace FourierTransform

def Good (f : X → ℝ) : Prop := Integrable f ∧ MemLp f 2
lemma Good.add {f g : X → ℝ} (h : Good f) (k : Good g) : Good fun x => f x + g x := ⟨h.1.add k.1, h.2.add k.2⟩
lemma Good.smul {f : X → ℝ} (h : Good f) (c : ℝ) : Good fun x => c * f x := ⟨h.1.const_mul c, h.2.const_mul c⟩
lemma Dec.good {f : X → ℝ} (h : Dec f) : Good f :=
  ⟨h.int, (memLp_two_iff_integrable_sq h.int.1).2 (by simpa [sq] using (h.mul h).int)⟩
lemma Good.sum {ι : Type*} {s : Finset ι} {f : ι → X → ℝ} (h : ∀ i ∈ s, Good (f i)) : Good fun x => ∑ i ∈ s, f i x := by
  rw [← Finset.sum_fn]; /-> ⊢ Good (∑ c ∈ s, f c) -/ exact Finset.sum_induction _ Good (fun _ _ a b => a.add b) Dec.zero.good h
lemma Dec.good1 {f : X → ℝ} (h : Dec f) {e : V3} (he : e ≠ 0) : Good fun x => f x / ‖vc e x‖ :=
  ⟨h.int1 he, (memLp_two_iff_integrable_sq (h.int1 he).1).2 (by convert (h.mul h).int2 he using 2; /-> x✝ : X  ⊢ (f x✝ / ‖vc e x✝‖) ^ 2 = f x✝ * f x✝ / ‖vc e x✝‖ ^ 2 -/ ring)⟩
lemma Dec.goodV {f : X → ℝ} (h : Dec f) (b : ℝ) {e : V3} (he : e ≠ 0) : Good fun x => pot b ‖vc e x‖ * f x := by
  convert ((h.dist e).good.smul π).add ((h.good1 he).smul (-b / 2)) using 2; unfold pot; /-> x✝ : X  ⊢ (π * ‖vc e x✝‖ - b / (2 * ‖vc e x✝‖)) * f x✝ = π * (‖vc e x✝‖ * f x✝) + -b / 2 * (f x✝ / ‖vc e x✝‖) -/ ring
lemma Good.cx {f : X → ℝ} (h : Good f) : MemLp (fun x => (f x : ℂ)) 2 := h.2.ofReal

lemma Good.ft_ae {f : X → ℝ} (h : Good f) : (𝓕 (h.cx.toLp _) : Lp ℂ 2 (volume : Measure X)) =ᵐ[volume] ft f := by
  have hi : Integrable (fun x => (f x : ℂ)) := h.1.ofReal
  have hc : Continuous (ft f) := VectorFourier.fourierIntegral_continuous Real.continuous_fourierChar continuous_inner hi
  refine ae_eq_of_integral_contDiff_smul_eq ((Lp.memLp _).locallyIntegrable one_le_two) hc.locallyIntegrable fun g hg hs => ?_
  --> g : X → ℝ;  hg : ContDiff ℝ (↑⊤) g;  hs : HasCompactSupport g
  --> ⊢ ∫ (x : X), g x • ↑↑(𝓕 (MemLp.toLp (fun x => ↑(f x)) ⋯)) x = ∫ (x : X), g x • ft f x
  let s : SchwartzMap X ℂ := (hs.comp_left (g := Complex.ofReal) rfl).toSchwartzMap (Complex.ofRealCLM.contDiff.comp hg)
  have h1 := congrArg (fun T => T s) (Lp.fourier_toTemperedDistribution_eq (h.cx.toLp _))
  --> h1 : (𝓕 (Lp.toTemperedDistribution (MemLp.toLp (fun x => ↑(f x)) ⋯))) s = (Lp.toTemperedDistribution (𝓕 (MemLp.toLp (fun x => ↑(f x)) ⋯))) s
  simp only [TemperedDistribution.fourier_apply, Lp.toTemperedDistribution_apply] at h1
  --> h1 : ∫ (x : X), (𝓕 s) x • ↑↑(MemLp.toLp (fun x => ↑(f x)) ⋯) x = ∫ (x : X), s x • ↑↑… x
  have h2 := VectorFourier.integral_fourierIntegral_smul_eq_flip (L := innerₗ X) (μ := volume) Real.continuous_fourierChar continuous_inner s.integrable hi
  --> h2 : ∫ (ξ : X), VectorFourier.fourierIntegral 𝐞 volume (innerₗ X) (⇑s) ξ • ↑(f ξ) ∂volume = ∫ (x : X), s x • VectorFourier.fourierIntegral 𝐞 volume (innerₗ X).flip (fun x => ↑(f x)) x
  rw [flip_innerₗ] at h2
  --> h2 : … = ∫ (x : X), s x • VectorFourier.fourierIntegral 𝐞 volume (innerₗ X) (fun x => ↑(f x)) x
  refine h1.symm.trans (Eq.trans ?_ h2)
  --> ⊢ ∫ (x : X), (𝓕 s) x • ↑↑(MemLp.toLp (fun x => ↑(f x)) ⋯) x = ∫ (ξ : X), VectorFourier.fourierIntegral 𝐞 volume (innerₗ X) (⇑s) ξ • ↑(f ξ) ∂volume
  exact integral_congr_ae (h.cx.coeFn_toLp.mono fun x hx => by simp only [hx]; /-> x : X;  hx : ↑↑(MemLp.toLp (fun x => ↑(f x)) ⋯) x = (fun x => ↑(f x)) x  ⊢ (𝓕 s) x • ↑(f x) = VectorFourier.fourierIntegral 𝐞 volume (innerₗ X) (⇑s) x • ↑(f x) -/ rfl)
lemma Good.ft2 {f : X → ℝ} (h : Good f) : MemLp (ft f) 2 := (Lp.memLp _).ae_eq h.ft_ae
lemma Good.re2 {f : X → ℝ} (h : Good f) : MemLp (fun ξ => (ft f ξ).re) 2 := h.ft2.re

lemma inner_rep {F G : Lp ℂ 2 (volume : Measure X)} {f g : X → ℂ} (hf : F =ᵐ[volume] f) (hg : G =ᵐ[volume] g) :
    (inner ℂ F G).re = ∫ x, ⟪f x, g x⟫ := by
  rw [L2.inner_def]
  --> ⊢ (∫ (a : X), inner ℂ (↑↑F a) (↑↑G a)).re = ∫ (x : X), ⟪f x, g x⟫
  refine (integral_re (L2.integrable_inner (𝕜 := ℂ) F G)).symm.trans (integral_congr_ae ?_)
  --> ⊢ (fun x => RCLike.re (inner ℂ (↑↑F x) (↑↑G x))) =ᵐ[volume] fun x => ⟪f x, g x⟫
  filter_upwards [hf, hg] with x a b
  --> x : X;  a : ↑↑F x = f x;  b : ↑↑G x = g x  ⊢ RCLike.re (inner ℂ (↑↑F x) (↑↑G x)) = ⟪f x, g x⟫
  simp [a, b]
lemma plancherel {f g : X → ℝ} (hf : Good f) (hg : Good g) : ∫ ξ, ⟪ft f ξ, ft g ξ⟫ = ∫ x, f x * g x := by
  rw [← inner_rep hf.ft_ae hg.ft_ae, Lp.inner_fourier_eq, inner_rep hf.cx.coeFn_toLp hg.cx.coeFn_toLp]
  --> ⊢ ∫ (x : X), ⟪↑(f x), ↑(g x)⟫ = ∫ (x : X), f x * g x
  simp [mul_comm]
lemma exists_dual {h : X → ℝ} (hh : MemLp h 2) : ∃ w : X → ℝ, MemLp w 2 ∧ ∀ f, Good f → ∫ ξ, h ξ * (ft f ξ).re = ∫ x, w x * f x := by
  have hc : MemLp (fun x => (h x : ℂ)) 2 := hh.ofReal
  let W : Lp ℂ 2 (volume : Measure X) := 𝓕⁻ (hc.toLp _)
  refine ⟨fun x => (W x).re, (Lp.memLp W).re, fun f hf => ?_⟩
  --> f : X → ℝ;  hf : Good f  ⊢ ∫ (ξ : X), h ξ * (ft f ξ).re = ∫ (x : X), (fun x => (↑↑W x).re) x * f x
  have h1 := inner_rep (F := W) EventuallyEq.rfl hf.cx.coeFn_toLp
  --> h1 : (inner ℂ W (MemLp.toLp (fun x => ↑(f x)) ⋯)).re = ∫ (x : X), ⟪↑↑W x, ↑(f x)⟫
  rw [← Lp.inner_fourier_eq, FourierTransform.fourier_fourierInv_eq, inner_rep hc.coeFn_toLp hf.ft_ae] at h1
  --> h1 : ∫ (x : X), ⟪↑(h x), ft f x⟫ = ∫ (x : X), ⟪↑↑W x, ↑(f x)⟫
  simpa [mul_comm] using h1

lemma ft_add {f g : X → ℝ} (hf : Integrable f) (hg : Integrable g) (ξ : X) : ft (fun x => f x + g x) ξ = ft f ξ + ft g ξ := by
  simp only [ft, Real.fourier_eq, Complex.ofReal_add, smul_add]
  --> ⊢ ∫ (v : X), 𝐞 (-⟪v, ξ⟫) • ↑(f v) + 𝐞 (-⟪v, ξ⟫) • ↑(g v) = (∫ (v : X), 𝐞 (-⟪v, ξ⟫) • ↑(f v)) + ∫ (v : X), 𝐞 (-⟪v, ξ⟫) • ↑(g v)
  exact integral_add ((Real.fourierIntegral_convergent_iff ξ).2 hf.ofReal) ((Real.fourierIntegral_convergent_iff ξ).2 hg.ofReal)
lemma ft_smul (f : X → ℝ) (c : ℝ) (ξ : X) : ft (fun x => c * f x) ξ = c * ft f ξ := by
  simp only [ft, Real.fourier_eq, ← integral_const_mul]; congr; ext x; simp [Circle.smul_def]; /-> x : X  ⊢ ↑(𝐞 (-⟪x, ξ⟫)) * (↑c * ↑(f x)) = ↑c * (↑(𝐞 (-⟪x, ξ⟫)) * ↑(f x)) -/ ring
lemma ft_sum {ι : Type*} {s : Finset ι} {f : ι → X → ℝ} (h : ∀ i ∈ s, Integrable (f i)) (ξ : X) :
    ft (fun x => ∑ i ∈ s, f i x) ξ = ∑ i ∈ s, ft (f i) ξ := by
  simp only [ft, Real.fourier_eq, Complex.ofReal_sum, Finset.smul_sum]
  --> ⊢ ∫ (v : X), ∑ x ∈ s, 𝐞 (-⟪v, ξ⟫) • ↑(f x v) = ∑ i ∈ s, ∫ (v : X), 𝐞 (-⟪v, ξ⟫) • ↑(f i v)
  exact integral_finset_sum _ fun i hi => (Real.fourierIntegral_convergent_iff ξ).2 (h i hi).ofReal
lemma ft_even {f : X → ℝ} (h : ∀ x, f (-x) = f x) (ξ : X) : ((ft f ξ).re : ℂ) = ft f ξ := by
  rw [← Complex.conj_eq_iff_re, ft, Real.fourier_eq', ← integral_conj, ← integral_neg_eq_self]
  --> ⊢ ∫ (x : X), (starRingEnd ℂ) (Complex.exp (↑(-2 * π * ⟪-x, ξ⟫) * Complex.I) • ↑(f (-x))) = ∫ (v : X), Complex.exp (↑(-2 * π * ⟪v, ξ⟫) * Complex.I) • ↑(f v)
  congr; ext x; /-> x : X  ⊢ … = Complex.exp (↑(-2 * π * ⟪x, ξ⟫) * Complex.I) • ↑(f x) -/ simp [h, ← Complex.exp_conj, map_ofNat]

/-- The states: continuously differentiable, with Gaussian decay. -/
structure Nice (f : X → ℝ) : Prop where
  smooth : ContDiff ℝ (⊤ : ℕ∞) f
  dec : Dec f
  der : ∀ v, Dec fun x => fderiv ℝ f x v
lemma Nice.diff {f : X → ℝ} (h : Nice f) : Differentiable ℝ f := h.smooth.differentiable (by simp)
lemma Nice.add {f g : X → ℝ} (h : Nice f) (k : Nice g) : Nice fun x => f x + g x :=
  ⟨h.1.add k.1, h.2.add k.2, fun v => by simpa [fderiv_fun_add (h.diff _) (k.diff _)] using (h.3 v).add (k.3 v)⟩
lemma Nice.smul {f : X → ℝ} (h : Nice f) (c : ℝ) : Nice fun x => c * f x :=
  ⟨contDiff_const.mul h.1, h.2.smul c, fun v => by simpa [fderiv_const_mul (h.diff _)] using (h.3 v).smul c⟩
lemma Nice.compact {f : X → ℝ} (h : ContDiff ℝ (⊤ : ℕ∞) f) (hs : HasCompactSupport f) : Nice f :=
  ⟨h, .compact h.continuous hs, fun v => .compact ((h.continuous_fderiv (by simp)).clm_apply continuous_const) (hs.fderiv_apply ℝ v)⟩
lemma Nice.sum {ι : Type*} {s : Finset ι} {f : ι → X → ℝ} (h : ∀ i ∈ s, Nice (f i)) : Nice fun x => ∑ i ∈ s, f i x := …  -- left out, as it's much like another proof

def grd (w : V3) (f : X → ℝ) (x : X) : Space := WithLp.toLp 2 fun k => fderiv ℝ f x (dir w k)
lemma inner_grd (w w' : V3) (f g : X → ℝ) (x : X) : ⟪grd w f x, grd w' g x⟫ = ∑ k, fderiv ℝ f x (dir w k) * fderiv ℝ g x (dir w' k) := by
  simp [grd, PiLp.inner_apply, mul_comm]
lemma Nice.kin {f g : X → ℝ} (h : Nice f) (k : Nice g) (w w' : V3) : Dec fun x => ⟪grd w f x, grd w' g x⟫ := by
  simp only [inner_grd]; /-> ⊢ Dec fun x => ∑ k, (fderiv ℝ f x) (dir w k) * (fderiv ℝ g x) (dir w' k) -/ exact .sum fun _ _ => (h.3 _).mul (k.3 _)

lemma Nice.ft_der {f : X → ℝ} (h : Nice f) (v ξ : X) : ft (fun x => fderiv ℝ f x v) ξ = (2 * π * ⟪v, ξ⟫ : ℝ) * Complex.I * ft f ξ := by
  have hi {g : X → ℝ} (hg : Dec g) : Integrable fun x => Complex.exp ((-2 * π * ⟪x, ξ⟫ : ℝ) * Complex.I) * (g x : ℂ) :=
    hg.int.ofReal.bdd_mul (c := 1) (by fun_prop) (.of_forall fun x => (Complex.norm_exp_ofReal_mul_I _).le)
  have := integral_bilinear_hasLineDerivAt_right_eq_neg_left_of_integrable (μ := volume) (B := ContinuousLinearMap.mul ℝ ℂ) (v := v)
    (f := fun x : X => Complex.exp ((-2 * π * ⟪x, ξ⟫ : ℝ) * Complex.I))
    (f' := fun x : X => ((-2 * π * ⟪v, ξ⟫ : ℝ) * Complex.I) * Complex.exp ((-2 * π * ⟪x, ξ⟫ : ℝ) * Complex.I))
    (g := fun x => (f x : ℂ)) (g' := fun x => (fderiv ℝ f x v : ℂ))
    (by simpa only [ContinuousLinearMap.mul_apply', mul_assoc] using (hi h.2).const_mul ((-2 * π * ⟪v, ξ⟫ : ℝ) * Complex.I)) (hi (h.3 v)) (hi h.2) ?_ ?_
  --> this : ∫ (x : X), ((ContinuousLinearMap.mul ℝ ℂ) (Complex.exp (↑(-2 * π * ⟪x, ξ⟫) * Complex.I))) ↑((fderiv ℝ f x) v) = -∫ (x : X), ((ContinuousLinearMap.mul ℝ ℂ) (↑(-2 * π * ⟪v, ξ⟫) * Complex.I * Complex.exp (↑(-2 * π * ⟪x, ξ⟫) * Complex.I))) ↑(f x)
  · simp only [ContinuousLinearMap.mul_apply'] at this
    --> this : ∫ (x : X), … * ↑((fderiv ℝ f x) v) = -∫ (x : X), ↑(-2 * π * ⟪v, ξ⟫) * Complex.I * Complex.exp (↑(-2 * π * ⟪x, ξ⟫) * Complex.I) * ↑(f x)
    simp only [ft, Real.fourier_eq', smul_eq_mul]
    --> ⊢ ∫ (v_1 : X), Complex.exp (↑(-2 * π * ⟪v_1, ξ⟫) * Complex.I) * ↑((fderiv ℝ f v_1) v) = ↑(2 * π * ⟪v, ξ⟫) * Complex.I * ∫ (v : X), Complex.exp (↑(-2 * π * ⟪v, ξ⟫) * Complex.I) * ↑(f v)
    rw [this, ← integral_const_mul, ← integral_neg]; congr; ext x; push_cast; /-> x : X  ⊢ -(-2 * ↑π * ↑⟪v, ξ⟫ * Complex.I * Complex.exp (-2 * ↑π * ↑⟪x, ξ⟫ * Complex.I) * ↑(f x)) = 2 * ↑π * ↑⟪v, ξ⟫ * Complex.I * (Complex.exp (-2 * ↑π * ↑⟪x, ξ⟫ * Complex.I) * ↑(f x)) -/ ring
  --> ⊢ ∀ x ∈ tsupport fun x => ↑(f x), HasLineDerivAt ℝ (fun x => Complex.exp (↑(-2 * π * ⟪x, ξ⟫) * Complex.I)) (↑(-2 * π * ⟪v, ξ⟫) * Complex.I * Complex.exp (↑(-2 * π * ⟪x, ξ⟫) * Complex.I)) x v
  · intro x _
    --> x : X;  a✝ : x ∈ tsupport fun x => ↑(f x)
    unfold HasLineDerivAt; simp only [inner_add_left, real_inner_smul_left]
    --> ⊢ HasDerivAt (fun t => Complex.exp (↑(-2 * π * (⟪x, ξ⟫ + t * ⟪v, ξ⟫)) * Complex.I)) … 0
    refine (((((hasDerivAt_id' (0 : ℝ)).mul_const ⟪v, ξ⟫).const_add ⟪x, ξ⟫).const_mul (-2 * π)).ofReal_comp.mul_const Complex.I).cexp.congr_deriv ?_
    --> ⊢ Complex.exp (↑(-2 * π * (⟪x, ξ⟫ + 0 * ⟪v, ξ⟫)) * Complex.I) * (↑(-2 * π * (1 * ⟪v, ξ⟫)) * Complex.I) = ↑(-2 * π * ⟪v, ξ⟫) * Complex.I * …
    simp only [zero_mul, add_zero, one_mul]; /-> ⊢ … * (↑(-2 * π * ⟪v, ξ⟫) * Complex.I) = ↑(-2 * π * ⟪v, ξ⟫) * Complex.I * Complex.exp (↑(-2 * π * ⟪x, ξ⟫) * Complex.I) -/ ring
  --> ⊢ ∀ x ∈ tsupport fun x => Complex.exp (↑(-2 * π * ⟪x, ξ⟫) * Complex.I), HasLineDerivAt ℝ (fun x => ↑(f x)) (↑((fderiv ℝ f x) v)) x v
  · intro x _; /-> x : X;  a✝ : x ∈ tsupport fun x => Complex.exp (↑(-2 * π * ⟪x, ξ⟫) * Complex.I) -/ exact HasDerivAt.ofReal_comp ((h.diff x).hasFDerivAt.hasLineDerivAt v)

/-- An integrable function and its integral. -/
def Has (f : X → ℝ) (v : ℝ) : Prop := Integrable f ∧ ∫ x, f x = v
lemma Has.congr {g g' : X → ℝ} {v v' : ℝ} (h : Has g v) (hg : ∀ x, g x = g' x) (hv : v = v') : Has g' v' := by
  rwa [← funext hg, ← hv]
lemma Has.smul {g : X → ℝ} {v : ℝ} (h : Has g v) (c : ℝ) : Has (fun t => c * g t) (c * v) :=
  ⟨h.1.const_mul c, by rw [integral_const_mul, h.2]⟩
lemma Has.add {g g' : X → ℝ} {v v' : ℝ} (h : Has g v) (h' : Has g' v') : Has (fun t => g t + g' t) (v + v') :=
  ⟨h.1.add h'.1, by rw [integral_add h.1 h'.1, h.2, h'.2]⟩
lemma Has.sub {g g' : X → ℝ} {v v' : ℝ} (h : Has g v) (h' : Has g' v') : Has (fun t => g t - g' t) (v - v') :=
  ⟨h.1.sub h'.1, by rw [integral_sub h.1 h'.1, h.2, h'.2]⟩
lemma Has.sum {ι : Type*} {s : Finset ι} {f : ι → X → ℝ} {v : ι → ℝ} (h : ∀ i ∈ s, Has (f i) (v i)) : Has (fun x => ∑ i ∈ s, f i x) (∑ i ∈ s, v i) := …  -- left out, as it's much like another proof
lemma Has.le {g g' : X → ℝ} {v v' : ℝ} (h : Has g v) (h' : Has g' v') (hl : ∀ᵐ x, g x ≤ g' x) : v ≤ v' := by
  rw [← h.2, ← h'.2]; /-> ⊢ ∫ (x : X), g x ≤ ∫ (x : X), g' x -/ exact integral_mono_ae h.1 h'.1 hl
lemma Has.nonneg {g : X → ℝ} {v : ℝ} (h : Has g v) (hl : ∀ᵐ x, 0 ≤ g x) : 0 ≤ v := by
  rw [← h.2]; /-> ⊢ 0 ≤ ∫ (x : X), g x -/ exact integral_nonneg_of_ae hl

lemma has_plancherel {f g : X → ℝ} (hf : Good f) (hg : Good g) : Has (fun ξ => ⟪ft f ξ, ft g ξ⟫) (∫ x, f x * g x) :=
  ⟨(hf.ft2.norm.integrable_mul hg.ft2.norm).mono' (hf.ft2.1.inner hg.ft2.1) (.of_forall fun _ => norm_inner_le_norm _ _), plancherel hf hg⟩
lemma has_kinetic {f g : X → ℝ} (hf : Nice f) (hg : Nice g) (w : V3) :
    Has (fun ξ => 4 * π * (π * ‖vc w ξ‖ ^ 2) * ⟪ft f ξ, ft g ξ⟫) (∫ x, ⟪grd w f x, grd w g x⟫) := by
  refine (Has.sum (s := .univ) fun k _ => has_plancherel (hf.3 (dir w k)).good (hg.3 (dir w k)).good).congr (fun ξ => ?_) ?_
  --> ξ : X
  --> ⊢ ∑ i, ⟪ft (fun x => (fderiv ℝ f x) (dir w i)) ξ, ft (fun x => (fderiv ℝ g x) (dir w i)) ξ⟫ = …
  · have h (k) : ⟪dir w k, ξ⟫ = vc w ξ k := by
      simp [PiLp.inner_apply, dir, vc, cl, dotProduct, Fintype.sum_prod_type, mul_comm]
    simp only [hf.ft_der, hg.ft_der, h, EuclideanSpace.norm_sq_eq, Fin.sum_univ_three]
    --> ⊢ ⟪↑(2 * π * (vc w ξ).ofLp 0) * Complex.I * ft f ξ, ↑(2 * π * (vc w ξ).ofLp 0) * Complex.I * ft g ξ⟫ + ⟪↑(2 * π * (vc w ξ).ofLp 1) * Complex.I * ft f ξ, ↑(2 * π * (vc w ξ).ofLp 1) * Complex.I * ft g ξ⟫ + ⟪↑(2 * π * (vc w ξ).ofLp 2) * Complex.I * ft f ξ, ↑(2 * π * (vc w ξ).ofLp 2) * Complex.I * ft g ξ⟫ = 4 * π * (π * (‖(vc w ξ).ofLp 0‖ ^ 2 + ‖(vc w ξ).ofLp 1‖ ^ 2 + ‖(vc w ξ).ofLp 2‖ ^ 2)) * ⟪ft f ξ, ft g ξ⟫
    simp [map_ofNat]; ring
  --> ⊢ ∑ i, ∫ (x : X), (fderiv ℝ f x) (dir w i) * (fderiv ℝ g x) (dir w i) = ∫ (x : X), ⟪grd w f x, grd w g x⟫
  · simp only [inner_grd]; /-> ⊢ … = ∫ (x : X), ∑ k, (fderiv ℝ f x) (dir w k) * (fderiv ℝ g x) (dir w k) -/ rw [integral_finset_sum _ fun k _ => ((hf.3 _).mul (hg.3 _)).int]

end TQ
end

/-! ## Integrals of correlated Gaussians in momentum space -/
noncomputable section
namespace TQ
open Real Filter Topology Matrix
open scoped RealInnerProductSpace

/-- The Gaussian whose Fourier transform is `gs S`, and the transform of the potential times it. -/
def GG (S : M3) (x : X) : ℝ := p32 S.det * gs S⁻¹ x
def VG (b : ℝ) (S : M3) (e : V3) (ξ : X) : ℝ := (ft (fun x => pot b ‖vc e x‖ * GG S x) ξ).re

lemma gs_nice {A : M3} (h : A.PosDef) : Nice (gs A) := by
  refine ⟨gs_smooth _ _, gs_dec h, fun v => ?_⟩
  --> v : X  ⊢ Dec fun x => (fderiv ℝ (gs A) x) v
  let L := LinearMap.toContinuousLinearMap (act A)
  have e : gs A = fun x => exp (-π * ⟪x, L x⟫) := by ext x; /-> x : X  ⊢ gs A x = rexp (-π * ⟪x, L x⟫) -/ simp [gs, qf, L, inner_cl, cl_act]
  have d (x : X) : fderiv ℝ (gs A) x v = -π * (⟪L v + act Aᵀ v, x⟫ * gs A x) := by
    have := ((((hasFDerivAt_id x).inner ℝ (L.hasFDerivAt (x := x))).const_mul (-π)).exp).fderiv
    --> this : fderiv ℝ (fun x => rexp (-π * ⟪id x, L x⟫)) x = rexp (-π * ⟪id x, L x⟫) • -π • fderivInnerCLM ℝ (id x, L x) ∘SL (ContinuousLinearMap.id ℝ X).prod L
    simp only [id] at this
    --> this : fderiv ℝ (fun x => rexp (-π * ⟪x, L x⟫)) x = rexp (-π * ⟪x, L x⟫) • -π • fderivInnerCLM ℝ (x, L x) ∘SL (ContinuousLinearMap.id ℝ X).prod L
    rw [e, this]; simp [inner_add_left, inner_act Aᵀ, real_inner_comm x, L]
    --> ⊢ rexp (-(π * ⟪x, (act A) x⟫)) * (π * (⟪x, (act A) v⟫ + ⟪v, (act A) x⟫)) = π * (⟪x, (act A) v + (act Aᵀ) v⟫ * rexp (-(π * ⟪x, (act A) x⟫)))
    rw [inner_add_right, real_inner_comm (act Aᵀ v), inner_act Aᵀ, transpose_transpose]; /-> ⊢ … = π * ((⟪x, (act A) v⟫ + ⟪v, (act A) x⟫) * rexp (-(π * ⟪x, (act A) x⟫))) -/ ring
  simp only [d]
  --> ⊢ Dec fun x => -π * (⟪L v + (act Aᵀ) v, x⟫ * gs A x)
  exact (((gs_dec h).linear (innerSL ℝ (L v + act Aᵀ v))).le (by fun_prop) fun x => by simp [inner_add_left]).smul _
lemma GG_nice {S : M3} (h : S.PosDef) : Nice (GG S) := (gs_nice h.inv).smul _
lemma inv_inv' {S : M3} (h : S.PosDef) : S⁻¹⁻¹ = S := nonsing_inv_nonsing_inv _ h.det_pos.ne'.isUnit
lemma p32_inv {S : M3} (h : S.PosDef) : p32 S.det * p32 S⁻¹.det = 1 := by
  rw [← p32_mul h.det_pos.le]; /-> ⊢ p32 (det S * det S⁻¹) = 1 -/ simp [h.det_pos.ne']
lemma ft_GG {S : M3} (h : S.PosDef) (ξ : X) : ft (GG S) ξ = gs S ξ := by
  unfold GG; /-> ⊢ ft (fun x => p32 (det S) * gs S⁻¹ x) ξ = ↑(gs S ξ) -/ rw [ft_smul, ft_gs h.inv, ← Complex.ofReal_mul, ← mul_assoc, p32_inv h, inv_inv' h, one_mul]
lemma ft_VG (b : ℝ) (S : M3) (e : V3) (ξ : X) : ft (fun x => pot b ‖vc e x‖ * GG S x) ξ = VG b S e ξ := by
  refine (ft_even (fun x => ?_) ξ).symm
  --> x : X  ⊢ pot b ‖vc e (-x)‖ * GG S (-x) = pot b ‖vc e x‖ * GG S x
  have h1 : vc e (-x) = -vc e x := map_neg (vcL e) x
  have h2 (k) : cl (-x) k = -cl x k := rfl
  simp [h1, GG, gs, qf, h2, mulVec_neg]
lemma VG_two (b : ℝ) {S : M3} (h : S.PosDef) {e : V3} (he : e ≠ 0) : MemLp (VG b S e) 2 := ((GG_nice h).2.goodV b he).re2

lemma hasI_swap {k : X → ℝ → ℝ} {v w : X → ℝ} (hk : Measurable fun p : X × ℝ => k p.1 p.2) (h0 : ∀ x t, 0 ≤ k x t)
    (h : ∀ᵐ x, HasI (k x) (v x)) (hw : AEStronglyMeasurable w) (hi : Integrable fun x => w x * v x) :
    HasI (fun t => ∫ x, w x * k x t) (∫ x, w x * v x) := by
  have H : Integrable (fun p : X × ℝ => w p.1 * k p.1 p.2) (volume.prod (volume.restrict (Set.Ioi 0))) := by
    refine (integrable_prod_iff (hw.comp_fst.mul hk.aestronglyMeasurable)).2 ⟨h.mono fun x hx => hx.1.const_mul (w x), hi.norm.congr (h.mono fun x hx => ?_)⟩
    --> x : X;  hx : HasI (k x) (v x)
    --> ⊢ (fun a => ‖w a * v a‖) x = (fun x => ∫ (y : ℝ) in Set.Ioi 0, ‖((fun z => w z.1) * fun p => k p.1 p.2) (x, y)‖ ∂volume) x
    simp only [Pi.mul_apply, norm_mul, norm_of_nonneg (h0 _ _), integral_const_mul, ← hx.2]
    --> ⊢ ‖w x‖ * ‖∫ (t : ℝ) in Set.Ioi 0, k x t‖ = ‖w x‖ * ∫ (t : ℝ) in Set.Ioi 0, k x t ∂volume
    rw [norm_of_nonneg (integral_nonneg (h0 x))]
  refine ⟨H.integral_prod_right, ?_⟩
  --> ⊢ ∫ (t : ℝ) in Set.Ioi 0, (fun t => ∫ (x : X), w x * k x t) t = ∫ (x : X), w x * v x
  rw [← integral_integral_swap (f := fun x t => w x * k x t) H]
  --> ⊢ ∫ (x : X), ∫ (y : ℝ) in Set.Ioi 0, w x * k x y = ∫ (x : X), w x * v x
  exact integral_congr_ae (h.mono fun x hx => by simp only [integral_const_mul, hx.2])

def dn (S : M3) (e : V3) (t : ℝ) : M3 := up S (-t ^ 2 / (1 + t ^ 2 * (e ⬝ᵥ (S *ᵥ e)))) (S *ᵥ e)
lemma dot_nonneg {S : M3} (h : S.PosSemidef) (e : V3) : 0 ≤ e ⬝ᵥ (S *ᵥ e) := by simpa using h.dotProduct_mulVec_nonneg e
lemma dn_eq {S : M3} (h : S.PosDef) (e : V3) (t : ℝ) : (up S⁻¹ (t ^ 2) e)⁻¹ = dn S e t := by
  have ha := dot_nonneg h.posSemidef e
  --> ha : 0 ≤ e ⬝ᵥ S *ᵥ e
  refine inv_eq_right_inv (ext_iff_mulVec.2 fun v => ?_)
  --> v : Fin 3 → ℝ  ⊢ (up S⁻¹ (t ^ 2) e * dn S e t) *ᵥ v = 1 *ᵥ v
  have k (w) : S⁻¹ *ᵥ (S *ᵥ w) = w := by rw [mulVec_mulVec, nonsing_inv_mul _ h.det_pos.ne'.isUnit, one_mulVec]
  simp only [← mulVec_mulVec, dn, up, add_mulVec, smul_mulVec, vecMulVec_mulVec, mulVec_add, mulVec_smul, k, op_smul_eq_smul,
    dotProduct_comm (S *ᵥ e), dot_symm h v e, one_mulVec]
  --> ⊢ v + t ^ 2 • (e ⬝ᵥ S *ᵥ v) • e + (-t ^ 2 / (1 + t ^ 2 * e ⬝ᵥ S *ᵥ e)) • (e ⬝ᵥ S *ᵥ v) • (e + t ^ 2 • (e ⬝ᵥ S *ᵥ e) • e) = v
  ext i; simp only [Pi.add_apply, Pi.smul_apply, smul_eq_mul]; field_simp; /-> i : Fin 3  ⊢ v i + t ^ 2 * e ⬝ᵥ S *ᵥ v * e i + -(t ^ 2 * e ⬝ᵥ S *ᵥ v * e i) = v i -/ ring
lemma dn_pos {S : M3} (h : S.PosDef) (e : V3) (t : ℝ) : (dn S e t).PosDef := dn_eq h e t ▸ (up_pos h.inv (sq_nonneg t) e).inv

lemma hasJ_VG (b : ℝ) {S : M3} (hS : S.PosDef) {e : V3} (he : e ≠ 0) {h : X → ℝ} (hh : MemLp h 2) :
    HasJ b (fun t => p32 (1 + t ^ 2 * (e ⬝ᵥ (S *ᵥ e))) * ∫ ξ, h ξ * gs (dn S e t) ξ) (∫ ξ, h ξ * VG b S e ξ) := by
  obtain ⟨w, hw, H⟩ := exists_dual hh
  --> w : X → ℝ;  hw : MemLp w 2 volume
  --> H : ∀ (f : X → ℝ), Good f → ∫ (ξ : X), h ξ * (ft f ξ).re = ∫ (x : X), w x * f x
  have hG := (GG_nice hS).2
  --> hG : Dec (GG S)
  have I {f : X → ℝ} (hf : Good f) : Integrable fun x => w x * f x := hw.integrable_mul hf.2
  have k (t : ℝ) : Has (fun x => w x * GG S x * exp (-(π * ‖vc e x‖ ^ 2) * t ^ 2)) (p32 (1 + t ^ 2 * (e ⬝ᵥ (S *ᵥ e))) * ∫ ξ, h ξ * gs (dn S e t) ξ) := by
    have hp := up_pos hS.inv (sq_nonneg t) e
    --> hp : PosDef (up S⁻¹ (t ^ 2) e)
    have hg := (gs_dec hp).good.smul (p32 S.det)
    --> hg : Good fun x => p32 (det S) * gs (up S⁻¹ (t ^ 2) e) x
    refine Has.congr ⟨I hg, (H _ hg).symm⟩ (fun x => by rw [gs_up, GG]; ring) ?_
    --> ⊢ ∫ (ξ : X), h ξ * (ft (fun x => p32 (det S) * gs (up S⁻¹ (t ^ 2) e) x) ξ).re = p32 (1 + t ^ 2 * e ⬝ᵥ S *ᵥ e) * ∫ (ξ : X), h ξ * gs (dn S e t) ξ
    rw [← integral_const_mul]; congr; ext ξ
    --> ξ : X  ⊢ … = p32 (1 + t ^ 2 * e ⬝ᵥ S *ᵥ e) * (h ξ * gs (dn S e t) ξ)
    rw [ft_smul, ft_gs hp, ← Complex.ofReal_mul, Complex.ofReal_re, det_up hS.inv.det_pos.ne', p32_mul hS.inv.det_pos.le, dn_eq hS, ip, inv_inv' hS]
    --> ⊢ h ξ * (p32 (det S) * (p32 S⁻¹.det * p32 (1 + t ^ 2 * e ⬝ᵥ S *ᵥ e) * gs (dn S e t) ξ)) = …
    linear_combination (h ξ * p32 (1 + t ^ 2 * (e ⬝ᵥ (S *ᵥ e))) * gs (dn S e t) ξ) * p32_inv hS
  have i1 : Integrable fun x => w x * GG S x * (π * ‖vc e x‖) := by convert I ((hG.dist e).good.smul π) using 2; /-> x✝ : X  ⊢ w x✝ * GG S x✝ * (π * ‖vc e x✝‖) = w x✝ * (π * (‖vc e x✝‖ * GG S x✝)) -/ ring
  have i2 : Integrable fun x => w x * GG S x * (1 / (2 * ‖vc e x‖)) := by convert I ((hG.good1 he).smul (1 / 2)) using 2; /-> x✝ : X  ⊢ w x✝ * GG S x✝ * (1 / (2 * ‖vc e x✝‖)) = w x✝ * (1 / 2 * (GG S x✝ / ‖vc e x✝‖)) -/ ring
  have h1 := hasI_swap (by fun_prop) (fun x t => div_nonneg (sub_nonneg.2 (exp_le_one_iff.2 (by simp only [neg_mul, neg_nonpos]; positivity))) (sq_nonneg t))
    ((ae_pos he).mono fun x hx => hasI_lin hx) (I hG.good).1 i1
  --> h1 : HasI (fun t => ∫ (x : X), w x * GG S x * ((1 - rexp (-(π * ‖vc e x‖ ^ 2) * t ^ 2)) / t ^ 2)) (∫ (x : X), w x * GG S x * (π * ‖vc e x‖))
  have h2 := hasI_swap (by fun_prop) (fun x t => (exp_pos _).le) ((ae_pos he).mono fun x hx => hasI_gauss hx) (I hG.good).1 i2
  --> h2 : HasI (fun t => ∫ (x : X), w x * GG S x * rexp (-(π * ‖vc e x‖ ^ 2) * t ^ 2)) (∫ (x : X), w x * GG S x * (1 / (2 * ‖vc e x‖)))
  refine (h1.sub (h2.smul b)).congr (fun t _ => ?_) ?_
  --> t : ℝ;  x✝ : t > 0
  --> ⊢ (∫ (x : X), w x * GG S x * ((1 - rexp (-(π * ‖vc e x‖ ^ 2) * t ^ 2)) / t ^ 2)) - b * ∫ (x : X), w x * GG S x * rexp (-(π * ‖vc e x‖ ^ 2) * t ^ 2) = (… 0 - (fun t => p32 (1 + t ^ 2 * e ⬝ᵥ S *ᵥ e) * ∫ (ξ : X), h ξ * gs (dn S e t) ξ) t) / t ^ 2 - b * (fun t => p32 (1 + t ^ 2 * e ⬝ᵥ S *ᵥ e) * ∫ (ξ : X), h ξ * gs (dn S e t) ξ) t
  · beta_reduce; rw [(k t).2, ← ((k 0).sub (k t)).2, ← integral_div]; congr; ext x; simp; /-> x : X  ⊢ w x * GG S x * ((1 - rexp (-(π * ‖vc e x‖ ^ 2 * t ^ 2))) / t ^ 2) = (w x * GG S x - w x * GG S x * rexp (-(π * ‖vc e x‖ ^ 2 * t ^ 2))) / t ^ 2 -/ ring
  --> ⊢ (∫ (x : X), w x * GG S x * (π * ‖vc e x‖)) - b * ∫ (x : X), w x * GG S x * (1 / (2 * ‖vc e x‖)) = ∫ (ξ : X), h ξ * VG b S e ξ
  · unfold VG; rw [H _ (hG.goodV b he), ← integral_const_mul, ← integral_sub i1 (i2.const_mul b)]; congr; ext x; unfold pot; /-> x : X  ⊢ w x * GG S x * (π * ‖vc e x‖) - b * (w x * GG S x * (1 / (2 * ‖vc e x‖))) = w x * ((π * ‖vc e x‖ - b / (2 * ‖vc e x‖)) * GG S x) -/ ring

/-- The variance of the pair `e` in a product of Gaussians. -/
def vr (W S : M3) (e : V3) : ℝ := e ⬝ᵥ (S *ᵥ e) - ip W (S *ᵥ e) (S *ᵥ e)
lemma vr_pos {N S : M3} (hN : N.PosDef) (hS : S.PosDef) {e : V3} (he : e ≠ 0) : 0 < vr (N + S) S e := by
  have hz : (N + S) *ᵥ ((N + S)⁻¹ *ᵥ (S *ᵥ e)) = S *ᵥ e := by rw [mulVec_mulVec, mul_nonsing_inv _ (hN.add hS).det_pos.ne'.isUnit, one_mulVec]
  unfold vr ip; generalize (N + S)⁻¹ *ᵥ (S *ᵥ e) = z at hz
  --> z : Fin 3 → ℝ;  hz : (N + S) *ᵥ z = S *ᵥ e  ⊢ 0 < e ⬝ᵥ S *ᵥ e - S *ᵥ e ⬝ᵥ z
  by_cases h0 : z = 0
  --> h0 : z = 0
  · simpa [h0] using hS.dotProduct_mulVec_pos he
  --> h0 : ¬z = 0
  have h1 := congrArg (z ⬝ᵥ ·) hz
  --> h1 : z ⬝ᵥ (N + S) *ᵥ z = z ⬝ᵥ S *ᵥ e
  have h2 := dot_nonneg hS.posSemidef (e - z)
  --> h2 : 0 ≤ (e - z) ⬝ᵥ S *ᵥ (e - z)
  have h3 := hN.dotProduct_mulVec_pos h0
  --> h3 : 0 < star z ⬝ᵥ N *ᵥ z
  simp only [add_mulVec, dotProduct_add, mulVec_sub, dotProduct_sub, sub_dotProduct, star_trivial] at h1 h2 h3
  --> h1 : z ⬝ᵥ N *ᵥ z + z ⬝ᵥ S *ᵥ z = z ⬝ᵥ S *ᵥ e
  --> h2 : 0 ≤ e ⬝ᵥ S *ᵥ e - z ⬝ᵥ S *ᵥ e - (e ⬝ᵥ S *ᵥ z - z ⬝ᵥ S *ᵥ z);  h3 : 0 < z ⬝ᵥ N *ᵥ z
  rw [dotProduct_comm _ z]; /-> ⊢ 0 < e ⬝ᵥ S *ᵥ e - z ⬝ᵥ S *ᵥ e -/ linarith [dot_symm hS e z]

lemma add_up (N S : M3) (z : ℝ) (u : V3) : N + up S z u = up (N + S) z u := (add_assoc _ _ _).symm
lemma up_add (N S : M3) (z : ℝ) (u : V3) : up N z u + S = up (N + S) z u := add_right_comm _ _ _
lemma p32_dn {N S : M3} (hN : N.PosDef) (hS : S.PosDef) (e : V3) (t : ℝ) :
    p32 (1 + t ^ 2 * (e ⬝ᵥ (S *ᵥ e))) * p32 (N + dn S e t).det = p32 (N + S).det * p32 (1 + t ^ 2 * vr (N + S) S e) := by
  have ha := dot_nonneg hS.posSemidef e
  --> ha : 0 ≤ e ⬝ᵥ S *ᵥ e
  rw [← p32_mul (by positivity), ← p32_mul (hN.add hS).det_pos.le, dn, add_up, det_up (hN.add hS).det_pos.ne', vr]
  --> ⊢ p32 ((1 + t ^ 2 * e ⬝ᵥ S *ᵥ e) * ((N + S).det * (1 + -t ^ 2 / (1 + t ^ 2 * e ⬝ᵥ S *ᵥ e) * ip (N + S) (S *ᵥ e) (S *ᵥ e)))) = p32 ((N + S).det * (1 + t ^ 2 * (e ⬝ᵥ S *ᵥ e - ip (N + S) (S *ᵥ e) (S *ᵥ e))))
  congr 1; field_simp; /-> ⊢ (N + S).det * (1 + t ^ 2 * e ⬝ᵥ S *ᵥ e + -(t ^ 2 * ip (N + S) (S *ᵥ e) (S *ᵥ e))) = (N + S).det * … -/ ring

def one (b a : ℝ) : ℝ := (2 * a - b) / √a
lemma int_V (b : ℝ) {N S : M3} (hN : N.PosDef) (hS : S.PosDef) {e : V3} (he : e ≠ 0) :
    Has (fun ξ => gs N ξ * VG b S e ξ) (p32 (N + S).det * one b (vr (N + S) S e)) := by
  have h := hasJ_VG b hS he (gs_dec hN).good.2
  --> h : HasJ b (fun t => p32 (1 + t ^ 2 * e ⬝ᵥ S *ᵥ e) * ∫ (ξ : X), gs N ξ * gs (dn S e t) ξ) (∫ (ξ : X), gs N ξ * VG b S e ξ)
  simp only [← gs_add, int_gs (hN.add (dn_pos hS e _)), p32_dn hN hS] at h
  --> h : HasJ b (fun t => p32 (det (N + S)) * p32 (1 + t ^ 2 * vr (N + S) S e)) (∫ (ξ : X), gs N ξ * VG b S e ξ)
  exact ⟨(gs_dec hN).good.2.integrable_mul (VG_two b hS he), h.2.symm.trans ((hasJ_one b (vr_pos hN hS he)).smul _).2⟩

lemma int_VV (b : ℝ) {M S T : M3} (hM : M.PosSemidef) (hS : S.PosDef) (hT : T.PosDef) {e f : V3} (he : e ≠ 0) (hf : f ≠ 0) :
    Has (fun ξ => gs M ξ * VG b T f ξ * VG b S e ξ)
      (p32 (M + T + S).det * two b (vr (M + T + S) S e) (vr (M + T + S) T f) (ip (M + T + S) (S *ᵥ e) (T *ᵥ f))) := by
  have h2 : MemLp (fun ξ => gs M ξ * VG b T f ξ) 2 := (VG_two b hT hf).mono ((gs_cont M).aestronglyMeasurable.mul (VG_two b hT hf).1)
    (.of_forall fun x => by rw [norm_mul, norm_of_nonneg (gs_pos _ _).le]; /-> x : X  ⊢ gs M x * ‖VG b T f x‖ ≤ ‖VG b T f x‖ -/ exact mul_le_of_le_one_left (norm_nonneg _) (gs_le hM x))
  refine ⟨h2.integrable_mul (VG_two b hS he), ?_⟩
  --> ⊢ ∫ (x : X), … x = p32 (det (M + T + S)) * …
  have hN := PosDef.posSemidef_add hM hT
  --> hN : (M + T).PosDef
  have hN' (t) := PosDef.posSemidef_add hM (dn_pos hS e t)
  --> hN' : ∀ (t : ℝ), (M + dn S e t).PosDef
  have ha := vr_pos hN hS he
  --> ha : 0 < vr (M + T + S) S e
  have ha0 := dot_nonneg hS.posSemidef e
  --> ha0 : 0 ≤ e ⬝ᵥ S *ᵥ e
  have hp := p32_pos (hN.add hS).det_pos
  --> hp : 0 < p32 (M + T + S).det
  have k (t : ℝ) : vr (M + dn S e t + T) T f = vr (M + T + S) T f - t ^ 2 * ip (M + T + S) (S *ᵥ e) (T *ᵥ f) ^ 2 / (1 + t ^ 2 * vr (M + T + S) S e) := by
    have : 1 + -t ^ 2 / (1 + t ^ 2 * (e ⬝ᵥ (S *ᵥ e))) * ip (M + T + S) (S *ᵥ e) (S *ᵥ e) = (1 + t ^ 2 * vr (M + T + S) S e) / (1 + t ^ 2 * (e ⬝ᵥ (S *ᵥ e))) := by
      unfold vr; field_simp; /-> ⊢ 1 + t ^ 2 * e ⬝ᵥ S *ᵥ e + -(t ^ 2 * ip (M + T + S) (S *ᵥ e) (S *ᵥ e)) = 1 + t ^ 2 * (e ⬝ᵥ S *ᵥ e - ip (M + T + S) (S *ᵥ e) (S *ᵥ e)) -/ ring
    rw [add_right_comm, vr, dn, add_up, ip_up (hN.add hS) (by rw [this]; positivity), this, vr.eq_1 _ T]; field_simp; /-> ⊢ f ⬝ᵥ T *ᵥ f * (1 + t ^ 2 * vr (M + T + S) S e) - (ip (M + T + S) (T *ᵥ f) (T *ᵥ f) * (1 + t ^ 2 * vr (M + T + S) S e) - -(t ^ 2 * …)) = (1 + t ^ 2 * vr (M + T + S) S e) * (f ⬝ᵥ T *ᵥ f - ip (M + T + S) (T *ᵥ f) (T *ᵥ f)) - t ^ 2 * ip (M + T + S) (S *ᵥ e) (T *ᵥ f) ^ 2 -/ ring
  have h := (hasJ_VG b hS he h2).smul (p32 (M + T + S).det)⁻¹
  --> h : HasJ b (fun t => (p32 (det (M + T + S)))⁻¹ * (p32 (1 + t ^ 2 * e ⬝ᵥ S *ᵥ e) * ∫ (ξ : X), gs M ξ * VG b T f ξ * gs (dn S e t) ξ)) ((p32 (det (M + T + S)))⁻¹ * ∫ (ξ : X), gs M ξ * VG b T f ξ * VG b S e ξ)
  simp only [mul_right_comm _ _ (gs (dn _ _ _) _), ← gs_add, (int_V b (hN' _) hT hf).2] at h
  --> h : HasJ b (fun t => (p32 (det (M + T + S)))⁻¹ * (p32 (1 + t ^ 2 * e ⬝ᵥ S *ᵥ e) * (p32 (det (M + dn S e t + T)) * one b (vr (M + dn S e t + T) T f)))) …
  rw [← inv_mul_eq_iff_eq_mul₀ hp.ne']
  --> ⊢ (p32 (M + T + S).det)⁻¹ * … = …
  refine hasJ_two ha (fun t => k t ▸ vr_pos (hN' t) hT hf) ?_
  --> ⊢ HasJ b (fun t => p32 (1 + t ^ 2 * vr (M + T + S) S e) * ((2 * (vr (M + T + S) T f - t ^ 2 * ip (M + T + S) (S *ᵥ e) (T *ᵥ f) ^ 2 / (1 + t ^ 2 * vr (M + T + S) S e)) - b) / √(vr (M + T + S) T f - t ^ 2 * ip (M + T + S) (S *ᵥ e) (T *ᵥ f) ^ 2 / (1 + t ^ 2 * vr (M + T + S) S e)))) ((p32 (M + T + S).det)⁻¹ * …)
  convert h using 2 with t
  --> t : ℝ
  --> ⊢ … = (p32 (det (M + T + S)))⁻¹ * (p32 (1 + t ^ 2 * e ⬝ᵥ S *ᵥ e) * (p32 (det (M + dn S e t + T)) * one b (vr (M + dn S e t + T) T f)))
  rw [k, add_right_comm M (dn _ _ _), ← mul_assoc (p32 _), p32_dn hN hS, one, mul_assoc, inv_mul_cancel_left₀ hp.ne']

/-- A kinetic term is a derivative with respect to the width. -/
lemma has_of_deriv {u P : X → ℝ} {F : ℝ → ℝ} {v : ℝ} (hP : ∀ x, 0 ≤ P x) (hi : Integrable fun x => P x * u x)
    (hF : ∀ z ≥ 0, Has (fun x => exp (-P x * z) * u x) (F z)) (hd : HasDerivAt F (-v) 0) : Has (fun x => P x * u x) v := by
  refine ⟨hi, neg_injective ?_⟩
  --> ⊢ -∫ (x : X), (fun x => P x * u x) x = -v
  rw [← integral_neg]
  --> ⊢ ∫ (a : X), -(P a * u a) = -v
  have k (z : ℝ) (hz : 0 < z) := ((hF z hz.le).sub (hF 0 le_rfl)).smul z⁻¹
  --> k : ∀ (z : ℝ), 0 < z → Has (fun t => z⁻¹ * (rexp (-P t * z) * u t - rexp (-P t * 0) * u t)) (z⁻¹ * (F z - F 0))
  refine tendsto_nhds_unique (Tendsto.congr' ?_ (tendsto_integral_filter_of_dominated_convergence (l := 𝓝[>] (0 : ℝ))
    (F := fun z x => z⁻¹ * (exp (-P x * z) * u x - exp (-P x * 0) * u x)) _ ?_ ?_ hi.norm (.of_forall fun x => ?_))) hd.tendsto_slope_zero_right
  --> ⊢ (fun n => ∫ (a : X), n⁻¹ * (rexp (-P a * n) * u a - rexp (-P a * 0) * u a)) =ᶠ[𝓝[>] 0] fun t => t⁻¹ • (F (0 + t) - F 0)
  · filter_upwards [self_mem_nhdsWithin] with z hz
    --> z : ℝ;  hz : z ∈ Set.Ioi 0
    --> ⊢ ∫ (a : X), z⁻¹ * (rexp (-P a * z) * u a - rexp (-P a * 0) * u a) = z⁻¹ • (F (0 + z) - F 0)
    rw [(k z hz).2]; /-> ⊢ z⁻¹ * (F z - F 0) = z⁻¹ • (F (0 + z) - F 0) -/ simp
  --> ⊢ ∀ᶠ (n : ℝ) in 𝓝[>] 0, AEStronglyMeasurable (fun x => n⁻¹ * (rexp (-P x * n) * u x - rexp (-P x * 0) * u x)) volume
  · filter_upwards [self_mem_nhdsWithin] with z hz using (k z hz).1.1
  --> ⊢ ∀ᶠ (n : ℝ) in 𝓝[>] 0, ∀ᵐ (a : X), ‖n⁻¹ * (rexp (-P a * n) * u a - rexp (-P a * 0) * u a)‖ ≤ ‖P a * u a‖
  · filter_upwards [self_mem_nhdsWithin] with z (hz : 0 < z)
    --> z : ℝ;  hz : 0 < z
    --> ⊢ ∀ᵐ (a : X), ‖z⁻¹ * (rexp (-P a * z) * u a - rexp (-P a * 0) * u a)‖ ≤ ‖P a * u a‖
    refine .of_forall fun x => ?_
    --> x : X  ⊢ ‖z⁻¹ * (rexp (-P x * z) * u x - rexp (-P x * 0) * u x)‖ ≤ ‖P x * u x‖
    rw [← sub_mul, ← mul_assoc, norm_mul, norm_mul (P x)]; gcongr
    --> ⊢ ‖z⁻¹ * (rexp (-P x * z) - rexp (-P x * 0))‖ ≤ ‖P x‖
    rw [mul_zero, exp_zero, norm_mul, norm_of_nonneg (hP x), norm_of_nonneg (by positivity), norm_of_nonpos (sub_nonpos.2 (exp_le_one_iff.2 (by nlinarith [hP x]))), inv_mul_le_iff₀ hz]
    --> ⊢ -(rexp (-P x * z) - 1) ≤ z * P x
    linarith [add_one_le_exp (-P x * z)]
  --> x : X
  --> ⊢ Tendsto (fun n => n⁻¹ * (rexp (-P x * n) * u x - rexp (-P x * 0) * u x)) (𝓝[>] 0) (𝓝 (-(P x * u x)))
  · simpa using (((hasDerivAt_id' (0 : ℝ)).const_mul (-P x)).exp.mul_const (u x)).tendsto_slope_zero_right

lemma der_det {W : M3} (h : W.PosDef) (w : V3) : HasDerivAt (fun z => p32 (up W z w).det) (-(p32 W.det * (3 / 2 * ip W w w))) 0 := by
  simp only [det_up h.det_pos.ne', p32_mul h.det_pos.le]
  --> ⊢ HasDerivAt (fun z => p32 (det W) * p32 (1 + z * ip W w w)) (-(p32 (det W) * (3 / 2 * ip W w w))) 0
  have d := ((hasDerivAt_id' (0 : ℝ)).mul_const (ip W w w)).const_add 1
  --> d : HasDerivAt (fun x => 1 + x * ip W w w) (1 * ip W w w) 0
  refine (((hasDerivAt_const _ (1 : ℝ)).div (d.mul (d.sqrt (by simp))) (by simp)).const_mul (p32 W.det)).congr_deriv ?_
  --> ⊢ p32 (det W) * ((0 * ((fun x => 1 + x * ip W w w) * fun y => √(1 + y * ip W w w)) 0 - 1 * (1 * ip W w w * √(1 + 0 * ip W w w) + (1 + 0 * ip W w w) * (1 * ip W w w / (2 * √(1 + 0 * ip W w w))))) / ((fun x => 1 + x * ip W w w) * fun y => √(1 + y * ip W w w)) 0 ^ 2) = -(p32 (det W) * (3 / 2 * ip W w w))
  simp; /-> ⊢ p32 (det W) * (-(ip W w w / 2) + -ip W w w) = -(p32 (det W) * (3 / 2 * ip W w w)) -/ ring
lemma der_ip {W : M3} (h : W.PosDef) (w u : V3) : HasDerivAt (fun z => ip (up W z w) u u) (-ip W w u ^ 2) 0 := by
  have d := ((hasDerivAt_id' (0 : ℝ)).mul_const (ip W w w)).const_add 1
  --> d : HasDerivAt (fun x => 1 + x * ip W w w) (1 * ip W w w) 0
  refine (((((hasDerivAt_id' (0 : ℝ)).mul_const (ip W w u ^ 2)).div d (by simp)).const_sub (ip W u u)).congr_of_eventuallyEq ?_).congr_deriv (by simp)
  --> ⊢ (fun z => ip (up W z w) u u) =ᶠ[𝓝 0] fun x => ip W u u - ((fun y => y * ip W w u ^ 2) / fun x => 1 + x * ip W w w) x
  filter_upwards [d.continuousAt.eventually_ne (y := 0) (by simp)] with z hz using ip_up h hz u
@[simp] lemma up_zero (W : M3) (w : V3) : up W 0 w = W := by simp [up]
lemma Dec.sq {f : X → ℝ} (h : Dec f) (w : V3) : Dec fun x => π * ‖vc w x‖ ^ 2 * f x := by
  convert ((h.dist w).dist w).smul π using 2; /-> x✝ : X  ⊢ π * ‖vc w x✝‖ ^ 2 * f x✝ = π * (‖vc w x✝‖ * (‖vc w x✝‖ * f x✝)) -/ ring

lemma int_T {W : M3} (h : W.PosDef) (w : V3) : Has (fun ξ => π * ‖vc w ξ‖ ^ 2 * gs W ξ) (p32 W.det * (3 / 2 * ip W w w)) :=
  has_of_deriv (fun _ => by positivity) ((gs_dec h).sq w).int
    (fun z hz => Has.congr ⟨gs_int (up_pos h hz w), int_gs (up_pos h hz w)⟩ (gs_up _ _ _) rfl) (der_det h w)
lemma int_TT {W : M3} (h : W.PosDef) (w u : V3) : Has (fun ξ => π * ‖vc w ξ‖ ^ 2 * (π * ‖vc u ξ‖ ^ 2 * gs W ξ))
    (p32 W.det * (9 / 4 * ip W w w * ip W u u + 3 / 2 * ip W w u ^ 2)) :=
  has_of_deriv (fun _ => by positivity) (((gs_dec h).sq u).sq w).int
    (fun z hz => (int_T (up_pos h hz w) u).congr (fun x => by rw [gs_up]; ring) rfl)
    (((der_det h w).mul ((der_ip h w u).const_mul (3 / 2))).congr_deriv (by simp; /-> ⊢ -(p32 (det W) * (3 / 2 * ip W w w) * (3 / 2 * ip W u u)) + -(p32 (det W) * (3 / 2 * ip W w u ^ 2)) = -(p32 (det W) * (9 / 4 * ip W w w * ip W u u + 3 / 2 * ip W w u ^ 2)) -/ ring))
lemma int_TV (b : ℝ) {N S : M3} (hN : N.PosDef) (hS : S.PosDef) {e : V3} (he : e ≠ 0) (w : V3) :
    Has (fun ξ => π * ‖vc w ξ‖ ^ 2 * (gs N ξ * VG b S e ξ)) (p32 (N + S).det *
      (3 / 2 * ip (N + S) w w * one b (vr (N + S) S e) - (1 + b / vr (N + S) S e / 2) / √(vr (N + S) S e) * ip (N + S) w (S *ᵥ e) ^ 2)) := by
  have ha := vr_pos hN hS he
  --> ha : 0 < vr (N + S) S e
  have d : HasDerivAt (fun z => vr (up (N + S) z w) S e) _ 0 := (der_ip (hN.add hS) w (S *ᵥ e)).const_sub _
  --> d : HasDerivAt (fun z => vr (up (N + S) z w) S e) (- -ip (N + S) w (S *ᵥ e) ^ 2) 0
  refine has_of_deriv (fun _ => by positivity) ?_
    (fun z hz => (int_V b (up_pos hN hz w) hS he).congr (fun x => by rw [gs_up]; ring) (by rw [up_add]; /-> z : ℝ;  hz : z ≥ 0  ⊢ p32 (det (up (N + S) z w)) * one b (vr (up (N + S) z w) S e) = ((fun z => p32 (det (up (N + S) z w))) * ((fun x => 2 * vr (up (N + S) x w) S e - b) / fun y => √(vr (up (N + S) y w) S e))) z -/ rfl))
    (((der_det (hN.add hS) w).mul (((d.const_mul 2).sub_const b).div (d.sqrt (by simp [ha.ne'])) (by simp only [up_zero]; positivity))).congr_deriv ?_)
  --> ⊢ Integrable (fun x => π * ‖vc w x‖ ^ 2 * (gs N x * VG b S e x)) volume
  · simpa only [Pi.mul_def, mul_assoc] using ((gs_dec hN).sq w).good.2.integrable_mul (VG_two b hS he)
  --> ⊢ -(p32 (N + S).det * (3 / 2 * ip (N + S) w w)) * ((fun x => 2 * vr (up (N + S) x w) S e - b) / fun y => √(vr (up (N + S) y w) S e)) 0 + p32 (det (up (N + S) 0 w)) * ((2 * - -ip (N + S) w (S *ᵥ e) ^ 2 * √(vr (up (N + S) 0 w) S e) - (2 * vr (up (N + S) 0 w) S e - b) * (- -ip (N + S) w (S *ᵥ e) ^ 2 / (2 * √(vr (up (N + S) 0 w) S e)))) / √(vr (up (N + S) 0 w) S e) ^ 2) = -…
  · simp only [up_zero, Pi.div_apply, one]
    --> ⊢ … * ((2 * vr (N + S) S e - b) / √(vr (N + S) S e)) + p32 (N + S).det * ((2 * - -ip (N + S) w (S *ᵥ e) ^ 2 * √(vr (N + S) S e) - (2 * vr (N + S) S e - b) * (- -ip (N + S) w (S *ᵥ e) ^ 2 / (2 * √(vr (N + S) S e)))) / √(vr (N + S) S e) ^ 2) = -(p32 (det (N + S)) * (3 / 2 * ip (N + S) w w * ((2 * vr (N + S) S e - b) / √(vr (N + S) S e)) - …))
    obtain ⟨s, hs, k⟩ : ∃ s : ℝ, 0 < s ∧ vr (N + S) S e = s ^ 2 := ⟨_, sqrt_pos.2 ha, (sq_sqrt ha.le).symm⟩
    rw [k, sqrt_sq hs.le]; field_simp; /-> ⊢ p32 (N + S).det * (-(3 * ip (N + S) w w * s ^ 2 * (2 * s ^ 2 - b)) + ip (N + S) w (S *ᵥ e) ^ 2 * (2 ^ 2 * s ^ 2 - (2 * s ^ 2 - b))) = -(p32 (N + S).det * (3 * ip (N + S) w w * s ^ 2 * (2 * s ^ 2 - b) - ip (N + S) w (S *ᵥ e) ^ 2 * (2 * s ^ 2 + b))) -/ ring

end TQ
end

/-! ## The quadratic form, and cutting off -/
noncomputable section
namespace TQ
open Real Filter Topology Matrix Finset
open scoped RealInnerProductSpace

/-- The pairs 01, 23, 02, 13, 03, 12 in terms of the Jacobi vectors. -/
def ev : ℕ → V3
  | 0 => ![2, 0, 0] | 1 => ![0, 2, 0] | 2 => ![1, -1, 1] | 3 => ![-1, 1, 1] | 4 => ![1, 1, 1] | _ => ![-1, -1, 1]
lemma ev_ne (e : ℕ) : ev e ≠ 0 := by unfold ev; /-> ⊢ (match e with | 0 => ![2, 0, 0] | 1 => ![0, 2, 0] | 2 => ![1, -1, 1] | 3 => ![-1, 1, 1] | 4 => ![1, 1, 1] | x => ![-1, -1, 1]) ≠ 0 -/ split <;> simp
def un (i : ℕ) : V3 := fun j => if (j : ℕ) = i then 1 else 0
def Col (e c d : ℕ) : ℝ :=
  if e < 2 then (if c = d then (if c = 0 then 1 / 2 else -1 / 4) else 0)
  else if c = d then (if c = 0 then 1 / 4 else 5 / 8) else (if e < 4 then 3 else -3) * √2 / 8
lemma Col_symm (e c d : ℕ) : Col e c d = Col e d c := by by_cases h : c = d <;> simp [Col, h, eq_comm (a := d) (b := c)]

abbrev St := ℕ → X → ℝ
def Kn (w : V3) (f g : X → ℝ) : ℝ := ∫ x, ⟪grd w f x, grd w g x⟫
def Pt (p f g : X → ℝ) : ℝ := ∫ x, p x * (f x * g x)
def Wt (p : X → ℝ) : Prop := ∀ f, Dec f → Integrable fun x => p x * f x
lemma wt_one : Wt fun _ => 1 := fun _ h => h.int.const_mul 1
lemma wt_pot (b : ℝ) (e : ℕ) : Wt fun x => pot b ‖vc (ev e) x‖ := fun _ h => (h.goodV b (ev_ne e)).1
def form (b : ℝ) (lam : ℕ → ℝ) (E : ℝ) (U W : St) : ℝ :=
  ∑ c ∈ range 2, (∑ i ∈ range 3, lam i * Kn (un i) (U c) (W c) - E * Pt (fun _ => 1) (U c) (W c) +
    ∑ e ∈ range 6, ∑ d ∈ range 2, Col e c d * Pt (fun x => pot b ‖vc (ev e) x‖) (U d) (W c))

lemma Nice.hasK {f g : X → ℝ} (h : Nice f) (k : Nice g) (w : V3) : Has (fun x => ⟪grd w f x, grd w g x⟫) (Kn w f g) := ⟨(h.kin k w w).int, rfl⟩
lemma Nice.hasP {f g p : X → ℝ} (h : Nice f) (k : Nice g) (hp : Wt p) : Has (fun x => p x * (f x * g x)) (Pt p f g) := ⟨hp _ (h.2.mul k.2), rfl⟩
lemma Kn_symm (w : V3) (f g : X → ℝ) : Kn w f g = Kn w g f := by simp only [Kn, real_inner_comm]
lemma Pt_symm (p f g : X → ℝ) : Pt p f g = Pt p g f := by simp only [Pt, mul_comm]
lemma Kn_nonneg (w : V3) (f : X → ℝ) : 0 ≤ Kn w f f := integral_nonneg fun _ => real_inner_self_nonneg
lemma Ov_nonneg (f : X → ℝ) : 0 ≤ Pt (fun _ => 1) f f := integral_nonneg fun _ => by simp [mul_self_nonneg]
lemma form_symm (b : ℝ) (lam : ℕ → ℝ) (E : ℝ) (U W : St) : form b lam E U W = form b lam E W U := by
  simp only [form, sum_range_succ _ 1, sum_range_one, Kn_symm _ (W _), Pt_symm _ (W _), Col_symm _ 1 0, sum_add_distrib]; ring

lemma form_sum {ι : Type*} (s : Finset ι) (b : ℝ) (lam : ℕ → ℝ) (E : ℝ) (t : ι → ℝ) {U : ι → St} {W : St} (hU : ∀ k ∈ s, ∀ c, Nice (U k c)) (hW : ∀ c, Nice (W c)) :
    form b lam E (fun c x => ∑ k ∈ s, t k * U k c x) W = ∑ k ∈ s, t k * form b lam E (U k) W := by
  have h1 (w c) : Kn w (fun x => ∑ k ∈ s, t k * U k c x) (W c) = ∑ k ∈ s, t k * Kn w (U k c) (W c) := by
    refine ((Has.sum fun k hk => ((hU k hk c).hasK (hW c) w).smul (t k)).congr (fun x => ?_) rfl).2
    --> x : X
    --> ⊢ ∑ i ∈ s, t i * ⟪grd w (U i c) x, grd w (W c) x⟫ = ⟪grd w (fun x => ∑ k ∈ s, t k * U k c x) x, grd w (W c) x⟫
    simp only [← real_inner_smul_left, ← sum_inner]; congr 1; ext j
    --> j : Fin 3
    --> ⊢ (∑ i ∈ s, t i • grd w (U i c) x).ofLp j = (grd w (fun x => ∑ k ∈ s, t k * U k c x) x).ofLp j
    simp [grd, (HasFDerivAt.fun_sum fun k hk => ((hU k hk c).diff x).hasFDerivAt.const_mul (t k)).fderiv]
  have h2 {p} (hp : Wt p) (c d) : Pt p (fun x => ∑ k ∈ s, t k * U k d x) (W c) = ∑ k ∈ s, t k * Pt p (U k d) (W c) := by
    refine ((Has.sum fun k hk => ((hU k hk d).hasP (hW c) hp).smul (t k)).congr (fun x => ?_) rfl).2
    --> x : X
    --> ⊢ ∑ i ∈ s, t i * (p x * (U i d x * W c x)) = p x * ((fun x => ∑ k ∈ s, t k * U k d x) x * W c x)
    rw [Finset.sum_mul, Finset.mul_sum]; /-> ⊢ ∑ i ∈ s, t i * (p x * (U i d x * W c x)) = ∑ i ∈ s, p x * (t i * U i d x * W c x) -/ exact sum_congr rfl fun _ _ => by ring
  simp only [form, h1, h2 wt_one, h2 (wt_pot _ _), Finset.mul_sum s, sum_comm (t := s), ← sum_sub_distrib (s := s), ← sum_add_distrib (s := s)]
  refine sum_congr rfl fun k _ => ?_
  --> k : ι;  x✝ : k ∈ s  ⊢ (long)
  simp only [sum_range_succ, sum_range_zero]; ring

def Conv (F : ℕ → X → ℝ) (f : X → ℝ) : Prop :=
  (∀ n, Dec (F n)) ∧ (∀ x, Tendsto (F · x) atTop (𝓝 (f x))) ∧ ∃ D, Dec D ∧ ∀ n x, |F n x| ≤ |D x|
lemma Conv.pt {F G : ℕ → X → ℝ} {f g p : X → ℝ} (h : Conv F f) (k : Conv G g) (hp : Wt p) :
    Tendsto (fun n => Pt p (F n) (G n)) atTop (𝓝 (Pt p f g)) := by
  obtain ⟨h1, h2, D, hD, h3⟩ := h
  --> h1 : ∀ (n : ℕ), Dec (F n);  h2 : ∀ (x : X), Tendsto (fun x_1 => F x_1 x) atTop (𝓝 (f x));  D : X → ℝ
  --> hD : Dec D;  h3 : ∀ (n : ℕ) (x : X), |F n x| ≤ |D x|
  obtain ⟨k1, k2, D', hD', k3⟩ := k
  --> k1 : ∀ (n : ℕ), Dec (G n);  k2 : ∀ (x : X), Tendsto (fun x_1 => G x_1 x) atTop (𝓝 (g x));  D' : X → ℝ
  --> hD' : Dec D';  k3 : ∀ (n : ℕ) (x : X), |G n x| ≤ |D' x|
  refine tendsto_integral_of_dominated_convergence _ (fun n => (hp _ ((h1 n).mul (k1 n))).1) (hp _ (hD.mul hD')).norm
    (fun n => .of_forall fun x => ?_) (.of_forall fun x => ((h2 x).mul (k2 x)).const_mul _)
  --> n : ℕ;  x : X  ⊢ ‖p x * (F n x * G n x)‖ ≤ ‖p x * (D x * D' x)‖
  simp only [norm_mul]; gcongr ‖p x‖ * (?_ * ?_); /-> ⊢ ‖F n x‖ ≤ ‖D x‖ -/ exacts [h3 n x, k3 n x]

def Test (f : X → ℝ) : Prop := ContDiff ℝ (⊤ : ℕ∞) f ∧ HasCompactSupport f
lemma Test.nice {f : X → ℝ} (h : Test f) : Nice f := .compact h.1 h.2

lemma Nice.cut {f : X → ℝ} (h : Nice f) : ∃ F : ℕ → X → ℝ, (∀ n, Test (F n)) ∧ (∀ n x y (c : ℝ), ‖y‖ = ‖x‖ → f y = c * f x → F n y = c * F n x) ∧ Conv F f ∧ ∀ w, Tendsto (fun n => Kn w (F n) (F n)) atTop (𝓝 (Kn w f f)) := by
  obtain ⟨B, tB, B0, B1, Br⟩ : ∃ B : X → ℝ, Test B ∧ B 0 = 1 ∧ (∀ x, |B x| ≤ 1) ∧ ∀ x y, ‖y‖ = ‖x‖ → B y = B x :=
    ⟨fun x => smoothTransition (1 - ‖x‖ ^ 2), ⟨smoothTransition.contDiff.comp (contDiff_const.sub (contDiff_norm_sq ℝ)),
      .intro (isCompact_closedBall 0 1) fun x hx => smoothTransition.zero_of_nonpos (by simp at hx; nlinarith)⟩, by simp,
      fun x => by rw [abs_of_nonneg (smoothTransition.nonneg _)]; exact smoothTransition.le_one _, fun x y h => by simp only [h]⟩
  have hB := tB.nice
  --> hB : Nice B
  let c (n : ℕ) : ℝ := 1 / (n + 1)
  have c0 (n) : 0 < c n := by positivity
  have c1 (n) : c n ≤ 1 := div_le_one_of_le₀ (by simp) (by positivity)
  have ct : Tendsto c atTop (𝓝 0) := tendsto_one_div_add_atTop_nhds_zero_nat
  have cx (x : X) : Tendsto (fun n => c n • x) atTop (𝓝 0) := by simpa using ct.smul_const x
  have Bt (x : X) : Tendsto (fun n => B (c n • x)) atTop (𝓝 1) := B0 ▸ (hB.2.1.tendsto 0).comp (cx x)
  have hT (n) : Test fun x => B (c n • x) * f x := ⟨(hB.1.comp (contDiff_const_smul _)).mul h.1, (tB.2.comp_smul (c0 n).ne').mul_right⟩
  refine ⟨_, hT, fun n x y z e k => by rw [k, Br (c n • x) (c n • y) (by simp only [norm_smul, e])]; ring, ⟨fun n => (hT n).nice.2, fun x => by simpa using (Bt x).mul_const (f x), f, h.2, fun n x => by
    --> n : ℕ;  x : X  ⊢ |(fun n x => B (c n • x) * f x) n x| ≤ |f x|
    rw [abs_mul]; exact mul_le_of_le_one_left (abs_nonneg _) (B1 _)⟩, fun w => ?_⟩
  --> w : V3
  --> ⊢ Tendsto (fun n => Kn w (fun x => B (c n • x) * f x) fun x => B (c n • x) * f x) atTop (𝓝 (Kn w f f))
  have hd (v) : Conv (fun n x => fderiv ℝ (fun x => B (c n • x) * f x) x v) fun x => fderiv ℝ f x v := by
    have e (n x) : fderiv ℝ (fun x => B (c n • x) * f x) x v = B (c n • x) * fderiv ℝ f x v + c n * fderiv ℝ B (c n • x) v * f x := by
      have := (((hB.diff _).hasFDerivAt.comp x ((hasFDerivAt_id x).fun_const_smul (c n))).fun_mul (h.diff x).hasFDerivAt).fderiv
      --> this : fderiv ℝ (fun i => (B ∘ fun i => c n • id i) i * f i) x = (B ∘ fun i => c n • id i) x • fderiv ℝ f x + f x • fderiv ℝ B (c n • id x) ∘SL (c n • ContinuousLinearMap.id ℝ X)
      simp only [Function.comp_apply, id] at this
      --> this : fderiv ℝ (fun i => B (c n • i) * f i) x = B (c n • x) • fderiv ℝ f x + f x • fderiv ℝ B (c n • x) ∘SL (c n • ContinuousLinearMap.id ℝ X)
      rw [this]; simp; /-> ⊢ f x * (c n * (fderiv ℝ B (c n • x)) v) = c n * (fderiv ℝ B (c n • x)) v * f x -/ ring
    obtain ⟨C, hC⟩ := (hB.3 v).bound
    --> C : ℝ;  hC : ∀ (x : X), |(fderiv ℝ B x) v| ≤ C
    refine ⟨fun n => (hT n).nice.3 v, fun x => ?_, _, ((h.3 v).abs.smul 1).add (h.2.abs.smul (1 * C)), fun n x => ?_⟩
    --> x : X  ⊢ Tendsto (fun x_1 => … x_1 x) atTop (𝓝 ((fun x => (fderiv ℝ f x) v) x))
    · simpa [e] using ((Bt x).mul_const (fderiv ℝ f x v)).add ((ct.mul (((hB.3 v).1.tendsto 0).comp (cx x))).mul_const (f x))
    --> n : ℕ;  x : X
    --> ⊢ |(fun n x => (fderiv ℝ (fun x => B (c n • x) * f x) x) v) n x| ≤ |1 * |(fderiv ℝ f x) v| + 1 * C * |f x||
    · simp only [e]
      --> ⊢ |B (c n • x) * (fderiv ℝ f x) v + c n * (fderiv ℝ B (c n • x)) v * f x| ≤ …
      refine (abs_add_le _ _).trans (le_trans ?_ (le_abs_self _))
      --> ⊢ |B (c n • x) * (fderiv ℝ f x) v| + |…| ≤ …
      simp only [abs_mul, abs_of_pos (c0 n)]; gcongr; /-> ⊢ |B (c n • x)| ≤ 1 -/ exacts [B1 _, c1 n, hC _]
  have e {g : X → ℝ} (hg : Nice g) : Kn w g g = ∑ k, Pt (fun _ => 1) (fun x => fderiv ℝ g x (dir w k)) (fun x => fderiv ℝ g x (dir w k)) := by
    simp only [Kn, Pt, inner_grd, one_mul]; /-> ⊢ ∫ (x : X), ∑ k, (fderiv ℝ g x) (dir w k) * (fderiv ℝ g x) (dir w k) = ∑ k, ∫ (x : X), (fderiv ℝ g x) (dir w k) * (fderiv ℝ g x) (dir w k) -/ exact integral_finset_sum _ fun k _ => ((hg.3 _).mul (hg.3 _)).int
  --> e : ∀ {g : X → ℝ}, Nice g → Kn w g g = ∑ k, Pt (fun x => 1) (fun x => (fderiv ℝ g x) (dir w k)) fun x => (fderiv ℝ g x) (dir w k)
  simp only [e h, e (hT _).nice]
  --> ⊢ Tendsto (fun n => ∑ k, Pt (fun x => 1) (fun x => (fderiv ℝ (fun x => B (c n • x) * f x) x) (dir w k)) fun x => (fderiv ℝ (fun x => B (c n • x) * f x) x) (dir w k)) atTop (𝓝 (∑ k, Pt (fun x => 1) (fun x => (fderiv ℝ f x) (dir w k)) fun x => (fderiv ℝ f x) (dir w k)))
  exact tendsto_finset_sum _ fun k _ => (hd _).pt (hd _) wt_one

lemma extend {b E : ℝ} {lam : ℕ → ℝ} {g : St} (hg : ∀ c, Dec (g c)) (U : St) (hU : ∀ c, Nice (U c))
    (H : ∀ W : St, (∀ c, Test (W c)) → (∀ c x y (z : ℝ), ‖y‖ = ‖x‖ → U c y = z * U c x → W c y = z * W c x) →
      0 ≤ form b lam E W W + (∑ c ∈ range 2, Pt (fun _ => 1) (g c) (W c)) ^ 2) :
    0 ≤ form b lam E U U + (∑ c ∈ range 2, Pt (fun _ => 1) (g c) (U c)) ^ 2 := by
  choose F h1 h0 h2 h3 using fun c => (hU c).cut
  --> F : ℕ → ℕ → X → ℝ;  h1 : ∀ (c n : ℕ), Test (F c n)
  --> h0 : ∀ (c n : ℕ) (x y : X) (c_1 : ℝ), ‖y‖ = ‖x‖ → U c y = c_1 * U c x → F c n y = c_1 * F c n x
  --> h2 : ∀ (c : ℕ), Conv (F c) (U c)
  --> h3 : ∀ (c : ℕ) (w : V3), Tendsto (fun n => Kn w (F c n) (F c n)) atTop (𝓝 (Kn w (U c) (U c)))
  refine ge_of_tendsto' (x := atTop) ?_ fun n => H (fun c => F c n) (fun c => h1 c n) fun c => h0 c n
  --> ⊢ Tendsto (fun n => (form b lam E (fun c => F c n) fun c => F c n) + (∑ c ∈ range 2, Pt (fun x => 1) (g c) (F c n)) ^ 2) atTop (𝓝 (form b lam E U U + …))
  refine (tendsto_finset_sum _ fun c _ => ?_).add ((tendsto_finset_sum _ fun c _ =>
    Conv.pt ⟨fun _ => hg c, fun _ => tendsto_const_nhds, _, hg c, fun _ _ => le_rfl⟩ (h2 c) wt_one).pow 2)
  --> c : ℕ;  x✝ : c ∈ range 2  ⊢ (long)
  exact ((tendsto_finset_sum _ fun i _ => (h3 c _).const_mul _).sub (((h2 c).pt (h2 c) wt_one).const_mul _)).add
    (tendsto_finset_sum _ fun e _ => tendsto_finset_sum _ fun d _ => ((h2 d).pt (h2 c) (wt_pot _ _)).const_mul _)

end TQ
end

/-! ## Removing the centre of mass -/
noncomputable section
namespace TQ
open Real Filter Topology Finset
open scoped RealInnerProductSpace

lemma qM : 0 < quarkMass := by norm_num [quarkMass]
lemma aM : 0 < antiquarkMass := by norm_num [antiquarkMass]
def len : ℝ := π / 0.17
lemma len_pos : 0 < len := by unfold len; /-> ⊢ 0 < π / 0.17 -/ positivity
def bc : ℝ := 2 * coulomb / len
def lamb (i : ℕ) : ℝ := ((if i = 1 then 0 else 1 / quarkMass) + (if i = 0 then 0 else 1 / antiquarkMass)) / (4 * len ^ 2)
def fr : ℝ := quarkMass / (quarkMass + antiquarkMass)
def ps : Fin 4 → V3 := ![![-1, 0, fr - 1], ![1, 0, fr - 1], ![0, -1, fr], ![0, 1, fr]]

def TL : (Space × X) →ₗ[ℝ] (Fin 4 → Space) := LinearMap.pi fun i => LinearMap.fst ℝ _ _ + len • (vcL (ps i)).toLinearMap ∘ₗ LinearMap.snd ℝ _ _
lemma TL_apply (p : Space × X) (i : Fin 4) : TL p i = p.1 + len • vc (ps i) p.2 := rfl
lemma TL_inj : Function.Injective TL := by
  refine (injective_iff_map_eq_zero _).2 fun p h => ?_
  --> p : Space × X;  h : TL p = 0  ⊢ p = 0
  have hl := len_pos.ne'
  --> hl : len ≠ 0
  have k (j : Fin 3) : p.1 j = 0 ∧ len * p.2 (0, j) = 0 ∧ len * p.2 (1, j) = 0 ∧ len * p.2 (2, j) = 0 := by
    have a (i) := congrArg (fun x : Fin 4 → Space => x i j) h
    --> a : ∀ (i : Fin 4), (TL p i).ofLp j = (0 i).ofLp j
    have a0 := a 0; have a1 := a 1; have a2 := a 2; have a3 := a 3
    --> a0 : (TL p 0).ofLp j = (0 0).ofLp j;  a1 : (TL p 1).ofLp j = (0 1).ofLp j
    --> a2 : (TL p 2).ofLp j = (0 2).ofLp j;  a3 : (TL p 3).ofLp j = (0 3).ofLp j
    simp [TL_apply, ps, vc, cl, dotProduct, Fin.sum_univ_three] at a0 a1 a2 a3
    --> a0 : p.1.ofLp j + len * (-p.2.ofLp (0, j) + (fr - 1) * p.2.ofLp (2, j)) = 0
    --> a1 : p.1.ofLp j + len * (p.2.ofLp (0, j) + (fr - 1) * p.2.ofLp (2, j)) = 0
    --> a2 : p.1.ofLp j + len * (-p.2.ofLp (1, j) + fr * p.2.ofLp (2, j)) = 0
    --> a3 : p.1.ofLp j + len * (p.2.ofLp (1, j) + fr * p.2.ofLp (2, j)) = 0
    have : len * p.2 (2, j) = 0 := by linarith
    exact ⟨by linear_combination (a2 + a3) / 2 - fr * this, by linarith, by linarith, this⟩
  simp only [mul_eq_zero, hl, false_or] at k
  --> k : ∀ (j : Fin 3), p.1.ofLp j = 0 ∧ p.2.ofLp (0, j) = 0 ∧ p.2.ofLp (1, j) = 0 ∧ p.2.ofLp (2, j) = 0
  refine Prod.ext (by ext j; simp [k]) (by ext ⟨i, j⟩; /-> i j : Fin 3  ⊢ p.2.ofLp (i, j) = 0.2.ofLp (i, j) -/ fin_cases i <;> simp [k])
def TT : (Space × X) ≃L[ℝ] (Fin 4 → Space) :=
  (TL.linearEquivOfInjective TL_inj (by simp [Module.finrank_pi_fintype])).toContinuousLinearEquiv
lemma TT_apply (p : Space × X) (i : Fin 4) : TT p i = p.1 + len • vc (ps i) p.2 := rfl

lemma TT_int : ∃ c > (0 : ℝ), ∀ F : (Fin 4 → Space) → ℝ, ∫ x, F x = c * ∫ p, F (TT p) ∂(volume.prod volume) := by
  let μ := Measure.map TT (volume.prod volume)
  have : μ.IsAddHaarMeasure := TT.isAddHaarMeasure_map _
  refine ⟨Measure.addHaarScalarFactor volume μ, NNReal.coe_pos.2 (Measure.addHaarScalarFactor_pos_of_isAddHaarMeasure _ _), fun F => ?_⟩
  --> F : (Fin 4 → Space) → ℝ
  --> ⊢ ∫ (x : Fin 4 → Space), F x = ↑(volume.addHaarScalarFactor μ) * ∫ (p : Space × X), F (TT p) ∂volume.prod volume
  conv_lhs => rw [Measure.isAddLeftInvariant_eq_smul volume μ]
  --> ⊢ ∫ (x : Fin 4 → Space), F x ∂volume.addHaarScalarFactor μ • μ = …
  have : MeasurableEmbedding TT := TT.toHomeomorph.measurableEmbedding
  rw [integral_smul_nnreal_measure, this.integral_map]; /-> ⊢ volume.addHaarScalarFactor μ • ∫ (x : Space × X), F (TT x) ∂volume.prod volume = … -/ rfl

def dens (E : ℝ) (U : St) (x : X) : ℝ :=
  ∑ c ∈ range 2, (∑ i ∈ range 3, lamb i * ⟪grd (un i) (U c) x, grd (un i) (U c) x⟫ - E * (1 * (U c x * U c x)) +
    ∑ e ∈ range 6, ∑ d ∈ range 2, Col e c d * (pot bc ‖vc (ev e) x‖ * (U d x * U c x)))
lemma has_dens (E : ℝ) {U : St} (h : ∀ c, Nice (U c)) : Has (dens E U) (form bc lamb E U U) :=
  Has.sum fun c _ => ((Has.sum fun i _ => ((h c).hasK (h c) _).smul _).sub (((h c).hasP (h c) wt_one).smul _)).add
    (Has.sum fun e _ => Has.sum fun d _ => ((h d).hasP (h c) (wt_pot _ _)).smul _)
def cmk (h : Space → ℝ) (z : Space) : ℝ := (∑ k, fderiv ℝ h z (EuclideanSpace.single k 1) ^ 2) / (4 * (quarkMass + antiquarkMass))
lemma cmk_nonneg (h : Space → ℝ) (z : Space) : 0 ≤ cmk h z := by have := qM; have := aM; unfold cmk; /-> this✝ : 0 < quarkMass;  this : 0 < antiquarkMass  ⊢ 0 ≤ (∑ k, (fderiv ℝ h z) (EuclideanSpace.single k 1) ^ 2) / (4 * (quarkMass + antiquarkMass)) -/ positivity

lemma kinetic_eq {ψ : (Fin 4 → Space) → ℝ} (h : ContDiff ℝ (⊤ : ℕ∞) ψ) (z : Space) (y : X) : kinetic masses ψ (TT (z, y)) =
    ∑ i ∈ range 3, lamb i * ⟪grd (un i) (fun y => ψ (TT (z, y))) y, grd (un i) (fun y => ψ (TT (z, y))) y⟫ + cmk (fun z => ψ (TT (z, y))) z := by
  have d := ((h.differentiable (by simp) _).hasFDerivAt).comp (z, y) TT.hasFDerivAt
  --> d : HasFDerivAt (ψ ∘ ⇑TT) (fderiv ℝ ψ (TT (z, y)) ∘SL ↑TT) (z, y)
  have d1 := (d.comp y (hasFDerivAt_prodMk_right z y)).fderiv
  --> d1 : fderiv ℝ ((ψ ∘ ⇑TT) ∘ Prod.mk z) y = (fderiv ℝ ψ (TT (z, y)) ∘SL ↑TT) ∘SL ContinuousLinearMap.inr ℝ Space X
  have d2 := (HasFDerivAt.comp (f := fun z : Space => (z, y)) z d (hasFDerivAt_prodMk_left z y)).fderiv
  --> d2 : fderiv ℝ ((ψ ∘ ⇑TT) ∘ fun z => (z, y)) z = (fderiv ℝ ψ (TT (z, y)) ∘SL ↑TT) ∘SL ContinuousLinearMap.inl ℝ Space X
  simp only [Function.comp_def] at d1 d2
  --> d1 : fderiv ℝ (fun x => ψ (TT (z, x))) y = (fderiv ℝ ψ (TT (z, y)) ∘SL ↑TT) ∘SL ContinuousLinearMap.inr ℝ Space X
  --> d2 : fderiv ℝ (fun x => ψ (TT (x, y))) z = (fderiv ℝ ψ (TT (z, y)) ∘SL ↑TT) ∘SL ContinuousLinearMap.inl ℝ Space X
  have e1 (w k) : TT (0, dir w k) = ∑ i, (len * (w ⬝ᵥ ps i)) • Pi.single i (EuclideanSpace.single k (1 : ℝ)) := by
    have := fun e => vc_line e w 0 1 k
    --> this : ∀ (e : V3), vc e (0 + 1 • dir w k) = vc e 0 + 1 • (w ⬝ᵥ e) • EuclideanSpace.single k 1
    have h0 (e) : vc e 0 = 0 := map_zero (vcL e)
    simp only [zero_add, one_smul, h0] at this
    --> this : ∀ (e : V3), vc e (dir w k) = (w ⬝ᵥ e) • EuclideanSpace.single k 1
    funext i; /-> i : Fin 4  ⊢ TT (0, dir w k) i = (∑ i, (len * w ⬝ᵥ ps i) • Pi.single i (EuclideanSpace.single k 1)) i -/ simp [TT_apply, this, Pi.single_apply, smul_smul]
  have e2 (v) : TT (v, 0) = ∑ i, Pi.single i v := by
    have h0 (e) : vc e 0 = 0 := map_zero (vcL e)
    funext i; /-> i : Fin 4  ⊢ TT (v, 0) i = (∑ i, Pi.single i v) i -/ simp [TT_apply, h0]
  simp only [inner_grd, cmk, d1, d2, kinetic, ContinuousLinearMap.comp_apply, ContinuousLinearMap.inl_apply, ContinuousLinearMap.inr_apply,
    ContinuousLinearEquiv.coe_coe, e1, e2, map_sum, map_smul]
  simp only [Finset.mul_sum (univ : Finset (Fin 3))]
  rw [sum_comm, sum_comm (s := range 3), sum_div, ← sum_add_distrib]
  refine sum_congr rfl fun k _ => ?_
  --> k : Fin 3;  x✝ : k ∈ univ  ⊢ (long)
  have := qM; have := aM; have := len_pos
  --> this✝¹ : 0 < quarkMass;  this✝ : 0 < antiquarkMass;  this : 0 < len  ⊢ (long)
  simp [sum_range_succ, Fin.sum_univ_four, Fin.sum_univ_three, dotProduct, un, ps, masses, lamb, fr]
  field_simp; ring

lemma potential_eq (z : Space) (y : X) (u : ℕ → ℝ) : ∑ i : Fin 4, ∑ j ∈ Iio i, force ‖TT (z, y) i - TT (z, y) j‖ * colour i j (u 0) (u 1) =
    ∑ c ∈ range 2, ∑ e ∈ range 6, ∑ d ∈ range 2, Col e c d * (pot bc ‖vc (ev e) y‖ * (u d * u c)) := by
  have k (i j e) (c : ℝ) (h : |c| = 1 ∧ ps i = c • ev e + ps j) : force ‖TT (z, y) i - TT (z, y) j‖ = pot bc ‖vc (ev e) y‖ := by
    have : TT (z, y) i - TT (z, y) j = c • len • vc (ev e) y := by ext k; simp [TT_apply, vc, h.2]; /-> k : Fin 3  ⊢ len * (c * ev e ⬝ᵥ cl y k + ps j ⬝ᵥ cl y k) - len * ps j ⬝ᵥ cl y k = c * (len * ev e ⬝ᵥ cl y k) -/ ring
    rw [this, norm_smul, norm_eq_abs, h.1, one_mul, norm_smul, norm_of_nonneg len_pos.le, force, pot, bc, len]; /-> ⊢ 0.17 * (π / 0.17 * ‖vc (ev e) y‖) - coulomb / (π / 0.17 * ‖vc (ev e) y‖) = π * ‖vc (ev e) y‖ - 2 * coulomb / (π / 0.17) / (2 * ‖vc (ev e) y‖) -/ ring
  have i0 : Iio (0 : Fin 4) = ∅ := by decide
  have i1 : Iio (1 : Fin 4) = {0} := by decide
  have i2 : Iio (2 : Fin 4) = {0, 1} := by decide
  have i3 : Iio (3 : Fin 4) = {0, 1, 2} := by decide
  simp [Fin.sum_univ_four, i0, i1, i2, i3]
  --> ⊢ force ‖TT (z, y) 1 - TT (z, y) 0‖ * colour 1 0 (u 0) (u 1) + (force ‖TT (z, y) 2 - TT (z, y) 0‖ * colour 2 0 (u 0) (u 1) + force ‖TT (z, y) 2 - TT (z, y) 1‖ * colour 2 1 (u 0) (u 1)) + (force ‖TT (z, y) 3 - TT (z, y) 0‖ * colour 3 0 (u 0) (u 1) + (force ‖TT (z, y) 3 - TT (z, y) 1‖ * colour 3 1 (u 0) (u 1) + force ‖TT (z, y) 3 - TT (z, y) 2‖ * colour 3 2 (u 0) (u 1))) = …
  rw [k 1 0 0 1, k 3 2 1 1, k 2 0 2 1, k 3 1 3 1, k 3 0 4 1, k 2 1 5 1]
  --> ⊢ pot bc ‖vc (ev 0) y‖ * colour 1 0 (u 0) (u 1) + (pot bc ‖vc (ev 2) y‖ * colour 2 0 (u 0) (u 1) + pot bc ‖vc (ev 5) y‖ * colour 2 1 (u 0) (u 1)) + (pot bc ‖vc (ev 4) y‖ * colour 3 0 (u 0) (u 1) + (pot bc ‖vc (ev 3) y‖ * colour 3 1 (u 0) (u 1) + pot bc ‖vc (ev 1) y‖ * colour 3 2 (u 0) (u 1))) = …
  · norm_num [sum_range_succ, colour, Col]; ring
  --> ⊢ |1| = 1 ∧ ps 2 = 1 • ev 5 + ps 1
  all_goals refine ⟨by simp, ?_⟩; ext i; fin_cases i <;> simp [ps, ev] <;> norm_num

lemma int_pot {F : Space × X → ℝ} (h : Continuous F) (hs : HasCompactSupport F) (e : ℕ) :
    Integrable (fun p => pot bc ‖vc (ev e) p.2‖ * F p) (volume.prod volume) := by
  have i1 : Integrable fun z : Space => exp (-1 * ‖z‖ ^ 2) := Integrable.of_integral_ne_zero (by rw [GaussianFourier.integral_rexp_neg_mul_sq_norm one_pos]; /-> ⊢ (π / 1) ^ (↑(Module.finrank ℝ Space) / 2) ≠ 0 -/ positivity)
  have i2 := i1.mul_prod (wt_pot bc e _ (gs_dec Matrix.PosDef.one))
  --> i2 : Integrable (fun z => rexp (-1 * ‖z.1‖ ^ 2) * ((fun x => pot bc ‖vc (ev e) x‖) z.2 * gs 1 z.2)) (volume.prod volume)
  have hc : Continuous fun p : Space × X => F p * (exp (-1 * ‖p.1‖ ^ 2) * gs 1 p.2)⁻¹ :=
    h.mul (Continuous.inv₀ (by fun_prop) fun p => (mul_pos (exp_pos _) (gs_pos _ _)).ne')
  obtain ⟨C, hC⟩ := hc.bounded_above_of_compact_support hs.mul_right
  --> C : ℝ;  hC : ∀ (x : Space × X), ‖F x * (rexp (-1 * ‖x.1‖ ^ 2) * gs 1 x.2)⁻¹‖ ≤ C
  refine (i2.bdd_mul hc.aestronglyMeasurable (.of_forall hC)).congr (.of_forall fun p => ?_)
  --> p : Space × X
  --> ⊢ (fun x => F x * (rexp (-1 * ‖x.1‖ ^ 2) * gs 1 x.2)⁻¹ * (rexp (-1 * ‖x.1‖ ^ 2) * ((fun x => pot bc ‖vc (ev e) x‖) x.2 * gs 1 x.2))) p = … p
  have := gs_pos 1 p.2
  --> this : 0 < gs 1 p.2
  simp only; /-> ⊢ F p * (rexp (-1 * ‖p.1‖ ^ 2) * gs 1 p.2)⁻¹ * (rexp (-1 * ‖p.1‖ ^ 2) * (pot bc ‖vc (ev e) p.2‖ * gs 1 p.2)) = pot bc ‖vc (ev e) p.2‖ * F p -/ field_simp

lemma reduce_aux (E : ℝ) {Ψ : ℕ → (Fin 4 → Space) → ℝ} (h : ∀ c, ContDiff ℝ (⊤ : ℕ∞) (Ψ c)) (hs : ∀ c, HasCompactSupport (Ψ c)) :
    ∃ D : Space × X → ℝ, Integrable D (volume.prod volume) ∧
      (∀ z y, D (z, y) = dens E (fun c y => Ψ c (TT (z, y))) y + ∑ c ∈ range 2, cmk (fun z => Ψ c (TT (z, y))) z) ∧
      (0 ≤ ∫ p, D p ∂(volume.prod volume) ↔ E * ∫ x, (Ψ 0 x ^ 2 + Ψ 1 x ^ 2) ≤ ∫ x, (kinetic masses (Ψ 0) x + kinetic masses (Ψ 1) x +
        ∑ i : Fin 4, ∑ j ∈ Iio i, force ‖x i - x j‖ * colour i j (Ψ 0 x) (Ψ 1 x))) := by
  have I {F : (Fin 4 → Space) → ℝ} (h : Continuous F) (hs : HasCompactSupport F) : Integrable (fun p => F (TT p)) (volume.prod volume) :=
    (h.comp TT.continuous).integrable_of_hasCompactSupport (hs.comp_homeomorph TT.toHomeomorph)
  have I2 {F : (Fin 4 → Space) → ℝ} (h : Continuous F) (hs : HasCompactSupport F) : Integrable (fun p => F (TT p) ^ 2) (volume.prod volume) := by
    simpa [sq] using I (h.mul h) hs.mul_right
  have i1 (c) : Integrable (fun p => kinetic masses (Ψ c) (TT p)) (volume.prod volume) :=
    integrable_finset_sum _ fun i _ => integrable_finset_sum _ fun k _ =>
      (I2 (((h c).continuous_fderiv (by simp)).clm_apply continuous_const) ((hs c).fderiv_apply ℝ _)).div_const _
  have i2 : Integrable (fun p => ∑ i : Fin 4, ∑ j ∈ Iio i, force ‖TT p i - TT p j‖ * colour i j (Ψ 0 (TT p)) (Ψ 1 (TT p))) (volume.prod volume) := by
    simp only [fun p : Space × X => potential_eq p.1 p.2 fun c => Ψ c (TT p)]
    --> ⊢ Integrable (fun p => ∑ c ∈ range 2, ∑ e ∈ range 6, ∑ d ∈ range 2, Col e c d * (pot bc ‖vc (ev e) p.2‖ * (Ψ d (TT p) * Ψ c (TT p)))) (volume.prod volume)
    exact integrable_finset_sum _ fun c _ => integrable_finset_sum _ fun e _ => integrable_finset_sum _ fun d _ =>
      (int_pot (((h d).continuous.mul (h c).continuous).comp TT.continuous) ((hs d).mul_right.comp_homeomorph TT.toHomeomorph) e).const_mul _
  have i3 := ((i1 0).fun_add (i1 1)).fun_add i2
  --> i3 : Integrable (fun i => kinetic masses (Ψ 0) (TT i) + kinetic masses (Ψ 1) (TT i) + ∑ i_1, ∑ j < i_1, force ‖TT i i_1 - TT i j‖ * colour (↑i_1) (↑j) (Ψ 0 (TT i)) (Ψ 1 (TT i))) (volume.prod volume)
  have i4 := ((I2 (h 0).continuous (hs 0)).fun_add (I2 (h 1).continuous (hs 1))).const_mul E
  --> i4 : Integrable (fun x => E * (Ψ 0 (TT x) ^ 2 + Ψ 1 (TT x) ^ 2)) (volume.prod volume)
  refine ⟨_, i3.sub i4, fun z y => ?_, ?_⟩
  --> z : Space;  y : X
  --> ⊢ ((fun i => kinetic masses (Ψ 0) (TT i) + kinetic masses (Ψ 1) (TT i) + ∑ i_1, ∑ j < i_1, force ‖TT i i_1 - TT i j‖ * colour (↑i_1) (↑j) (Ψ 0 (TT i)) (Ψ 1 (TT i))) - fun x => E * (Ψ 0 (TT x) ^ 2 + Ψ 1 (TT x) ^ 2)) (z, y) = …
  · simp only [Pi.sub_apply, potential_eq z y fun c => Ψ c (TT (z, y)), kinetic_eq (h _), dens, sum_range_succ _ 1, sum_range_one]; ring
  --> ⊢ 0 ≤ ∫ (p : Space × X), ((fun i => kinetic masses (Ψ 0) (TT i) + kinetic masses (Ψ 1) (TT i) + ∑ i_1, ∑ j < i_1, force ‖TT i i_1 - TT i j‖ * colour (↑i_1) (↑j) (Ψ 0 (TT i)) (Ψ 1 (TT i))) - fun x => E * (Ψ 0 (TT x) ^ 2 + Ψ 1 (TT x) ^ 2)) p ∂volume.prod volume ↔ …
  · obtain ⟨c, hc, H⟩ := TT_int
    --> c : ℝ;  hc : c > 0
    --> H : ∀ (F : (Fin 4 → Space) → ℝ), ∫ (x : Fin 4 → Space), F x = c * ∫ (p : Space × X), F (TT p) ∂volume.prod volume
    rw [integral_sub' i3 i4, sub_nonneg, integral_const_mul, H, H, mul_left_comm, mul_le_mul_iff_right₀ hc]

lemma claim_of {E : ℝ} (H : ∀ U : St, (∀ c, Nice (U c)) → 0 ≤ form bc lamb E U U) : Claim E := by
  intro ψ χ h1 h2 h3 h4
  --> ψ χ : (Fin 4 → Space) → ℝ;  h1 : ContDiff ℝ (↑⊤) ψ;  h2 : HasCompactSupport ψ;  h3 : ContDiff ℝ (↑⊤) χ
  --> h4 : HasCompactSupport χ
  --> ⊢ E * ∫ (x : Fin 4 → Space), ψ x ^ 2 + χ x ^ 2 ≤ ∫ (x : Fin 4 → Space), kinetic masses ψ x + kinetic masses χ x + ∑ i, ∑ j < i, force ‖x i - x j‖ * colour (↑i) (↑j) (ψ x) (χ x)
  let Ψ (c : ℕ) := if c = 0 then ψ else χ
  have h (c) : ContDiff ℝ (⊤ : ℕ∞) (Ψ c) := by unfold Ψ; /-> ⊢ ContDiff ℝ (↑⊤) (if c = 0 then ψ else χ) -/ split_ifs <;> assumption
  have hs (c) : HasCompactSupport (Ψ c) := by unfold Ψ; /-> ⊢ HasCompactSupport (if c = 0 then ψ else χ) -/ split_ifs <;> assumption
  obtain ⟨D, hD, e, k⟩ := reduce_aux E h hs
  --> D : Space × X → ℝ;  hD : Integrable D (volume.prod volume)
  --> e : ∀ (z : Space) (y : X), D (z, y) = dens E (fun c y => Ψ c (TT (z, y))) y + ∑ c ∈ range 2, cmk (fun z => Ψ c (TT (z, y))) z
  --> k : 0 ≤ ∫ (p : Space × X), D p ∂volume.prod volume ↔ E * ∫ (x : Fin 4 → Space), Ψ 0 x ^ 2 + Ψ 1 x ^ 2 ≤ ∫ (x : Fin 4 → Space), kinetic masses (Ψ 0) x + kinetic masses (Ψ 1) x + ∑ i, ∑ j < i, force ‖x i - x j‖ * colour (↑i) (↑j) (Ψ 0 x) (Ψ 1 x)
  apply k.1
  --> ⊢ 0 ≤ ∫ (p : Space × X), D p ∂volume.prod volume
  rw [integral_prod _ hD]
  --> ⊢ 0 ≤ ∫ (x : Space) (y : X), D (x, y)
  refine integral_nonneg_of_ae (hD.prod_right_ae.mono fun z hz => ?_)
  --> z : Space;  hz : Integrable (fun y => D (z, y)) volume  ⊢ 0 z ≤ (fun x => ∫ (y : X), D (x, y)) z
  have n (c) : Nice fun y => Ψ c (TT (z, y)) := .compact ((h c).comp (TT.contDiff.comp (by fun_prop)))
    (((hs c).comp_homeomorph TT.toHomeomorph).comp_isClosedEmbedding (g := fun y : X => (z, y)) (Isometry.isClosedEmbedding fun a b => by simp [Prod.edist_eq]))
  exact (H _ n).trans ((has_dens E n).le ⟨hz, rfl⟩ (.of_forall fun y => by rw [e]; /-> y : X  ⊢ dens E (fun c y => Ψ c (TT (z, y))) y ≤ dens E (fun c y => Ψ c (TT (z, y))) y + ∑ c ∈ range 2, cmk (fun z => Ψ c (TT (z, y))) z -/ exact le_add_of_nonneg_right (sum_nonneg fun _ _ => cmk_nonneg _ _)))

lemma of_claim {E : ℝ} (H : Claim E) (U : St) (hU : ∀ c, Nice (U c)) : 0 ≤ form bc lamb E U U := by
  suffices ∀ U : St, (∀ c, Test (U c)) → 0 ≤ form bc lamb E U U by
    --> this : ∀ (U : St), (∀ (c : ℕ), Test (U c)) → 0 ≤ form bc lamb E U U
    simpa [Pt] using extend (b := bc) (E := E) (lam := lamb) (g := fun _ _ => 0) (fun _ => .zero) U hU fun W hW _ => by simpa [Pt] using this W hW
  intro U hU
  --> hU✝ : ∀ (c : ℕ), Nice (U✝ c);  hU : ∀ (c : ℕ), Test (U c)
  let B : ContDiffBump (0 : Space) := default
  have hB : ContDiff ℝ (⊤ : ℕ∞) B := B.contDiff
  have I2 {F : Space → ℝ} (h : Continuous F) (hs : HasCompactSupport F) : Integrable (fun p => F p ^ 2) := by
    simpa [sq, Pi.mul_def] using (h.mul h).integrable_of_hasCompactSupport (μ := volume) hs.mul_right
  have i1 := I2 B.continuous B.hasCompactSupport
  --> i1 : Integrable (fun p => ↑B p ^ 2) volume
  have i2 : Integrable (cmk B) := (integrable_finset_sum _ fun k _ =>
    I2 ((hB.continuous_fderiv (by simp)).clm_apply continuous_const) (B.hasCompactSupport.fderiv_apply ℝ _)).div_const _
  have p1 : 0 < ∫ z, B z ^ 2 := integral_pos_of_integrable_nonneg_nonzero (x := 0) (B.continuous.pow 2) i1 (fun _ => sq_nonneg _)
    (by simp [B.one_of_mem_closedBall (Metric.mem_closedBall_self B.rIn_pos.le)])
  have hn := Has.sum (s := range 2) fun c _ => (hU c).nice.hasP (hU c).nice wt_one
  --> hn : Has (fun x => ∑ i ∈ range 2, 1 * (U i x * U i x)) (∑ i ∈ range 2, Pt (fun x => 1) (U i) (U i))
  generalize ∑ c ∈ range 2, Pt _ (U c) (U c) = N at hn
  --> N : ℝ;  hn : Has (fun x => ∑ i ∈ range 2, 1 * (U i x * U i x)) N
  have hd := has_dens E fun c => (hU c).nice
  --> hd : Has (dens E U) (form bc lamb E U U)
  have key (t : ℝ) (ht : 0 < t) : 0 ≤ (∫ z, B z ^ 2) * form bc lamb E U U + t ^ 2 * (∫ z, cmk B z) * N := by
    have h (c) : ContDiff ℝ (⊤ : ℕ∞) fun x => B (t • (TT.symm x).1) * U c (TT.symm x).2 :=
      (hB.comp (TT.symm.contDiff.fst.const_smul t)).mul ((hU c).1.comp TT.symm.contDiff.snd)
    have hs (c) : HasCompactSupport fun x => B (t • (TT.symm x).1) * U c (TT.symm x).2 := by
      refine HasCompactSupport.comp_homeomorph (f := fun p : Space × X => B (t • p.1) * U c p.2) ?_ TT.symm.toHomeomorph
      --> ⊢ HasCompactSupport fun p => ↑B (t • p.1) * U c p.2
      exact .of_support_subset_isCompact (IsCompact.prod (B.hasCompactSupport.comp_smul ht.ne') (hU c).2)
        fun p hp => ⟨subset_closure (left_ne_zero_of_mul hp), subset_closure (right_ne_zero_of_mul hp)⟩
    obtain ⟨D, -, e, k⟩ := reduce_aux E h hs
    --> D : Space × X → ℝ
    --> e : ∀ (z : Space) (y : X), D (z, y) = dens E (fun c y => ↑B (t • (TT.symm (TT (z, y))).1) * U c (TT.symm (TT (z, y))).2) y + ∑ c ∈ range 2, cmk (fun z => ↑B (t • (TT.symm (TT (z, y))).1) * U c (TT.symm (TT (z, y))).2) z
    have k := k.2 (H _ _ (h 0) (hs 0) (h 1) (hs 1))
    --> k : 0 ≤ ∫ (p : Space × X), D p ∂volume.prod volume
    have e' (p : Space × X) : D p = B (t • p.1) ^ 2 * dens E U p.2 + t ^ 2 * cmk B (t • p.1) * ∑ c ∈ range 2, 1 * (U c p.2 * U c p.2) := by
      have d1 (a : ℝ) := (((hB.differentiable (by simp) _).hasFDerivAt.comp p.1 ((hasFDerivAt_id p.1).fun_const_smul t)).mul_const a).fderiv
      --> d1 : ∀ (a : ℝ), fderiv ℝ (fun y => (↑B ∘ fun i => t • id i) y * a) p.1 = a • fderiv ℝ (↑B) (t • id p.1) ∘SL (t • ContinuousLinearMap.id ℝ Space)
      have d2 (a : ℝ) (c w) : grd w (fun y => a * U c y) p.2 = a • grd w (U c) p.2 := by ext j; /-> j : Fin 3  ⊢ (grd w (fun y => a * U c y) p.2).ofLp j = (a • grd w (U c) p.2).ofLp j -/ simp [grd, fderiv_const_mul ((hU c).nice.diff _)]
      simp only [Function.comp_apply, id] at d1
      --> d1 : ∀ (a : ℝ), fderiv ℝ (fun y => ↑B (t • y) * a) p.1 = a • fderiv ℝ (↑B) (t • p.1) ∘SL …
      rw [e]; simp only [ContinuousLinearEquiv.symm_apply_apply]; congr 1
      --> ⊢ dens E (fun c y => ↑B (t • p.1) * U c y) p.2 = ↑B (t • p.1) ^ 2 * dens E U p.2
      · simp only [dens, d2, real_inner_smul_left, real_inner_smul_right, sum_range_succ, sum_range_zero]; ring
      --> ⊢ ∑ x ∈ range 2, cmk (fun z => ↑B (t • z) * U x p.2) p.1 = …
      · simp [cmk, d1, sum_range_succ, Fin.sum_univ_three]; ring
    simp only [e'] at k
    --> k : 0 ≤ ∫ (p : Space × X), ↑B (t • p.1) ^ 2 * dens E U p.2 + t ^ 2 * cmk (↑B) (t • p.1) * ∑ c ∈ range 2, 1 * (U c p.2 * U c p.2) ∂volume.prod volume
    rw [integral_add ((i1.comp_smul ht.ne').mul_prod hd.1) (((i2.comp_smul ht.ne').const_mul _).mul_prod hn.1),
      integral_prod_mul (fun z => B (t • z) ^ 2), integral_prod_mul (fun z => t ^ 2 * cmk B (t • z)) (fun y => ∑ c ∈ range 2, 1 * (U c y * U c y)), hd.2, hn.2, integral_const_mul,
      Measure.integral_comp_smul volume (fun z => B z ^ 2), Measure.integral_comp_smul volume (cmk B)] at k
    --> k : 0 ≤ (|(t ^ Module.finrank ℝ Space)⁻¹| • ∫ (x : Space), ↑B x ^ 2) * form bc lamb E U U + (t ^ 2 * |(t ^ Module.finrank ℝ Space)⁻¹| • ∫ (x : Space), cmk (↑B) x) * N
    refine nonneg_of_mul_nonneg_right (a := |(t ^ Module.finrank ℝ Space)⁻¹|) (k.trans_eq ?_) (by positivity)
    --> ⊢ (|(t ^ Module.finrank ℝ Space)⁻¹| • ∫ (x : Space), ↑B x ^ 2) * form bc lamb E U U + (t ^ 2 * |(t ^ Module.finrank ℝ Space)⁻¹| • ∫ (x : Space), cmk (↑B) x) * N = |(t ^ Module.finrank ℝ Space)⁻¹| * (… + …)
    simp only [smul_eq_mul]; /-> ⊢ (|(t ^ Module.finrank ℝ Space)⁻¹| * ∫ (x : Space), ↑B x ^ 2) * form bc lamb E U U + t ^ 2 * (|(t ^ Module.finrank ℝ Space)⁻¹| * ∫ (x : Space), cmk (↑B) x) * N = |(t ^ Module.finrank ℝ Space)⁻¹| * ((∫ (x : Space), ↑B x ^ 2) * form bc lamb E U U + (t ^ 2 * ∫ (x : Space), cmk (↑B) x) * N) -/ ring
  refine nonneg_of_mul_nonneg_right (ge_of_tendsto (x := 𝓝[>] (0 : ℝ)) ?_ (eventually_nhdsWithin_of_forall key)) p1
  --> ⊢ Tendsto (fun x => (∫ (z : Space), ↑B z ^ 2) * form bc lamb E U U + (x ^ 2 * ∫ (z : Space), cmk (↑B) z) * N) (𝓝[>] 0) (𝓝 ((∫ (z : Space), ↑B z ^ 2) * form bc lamb E U U))
  exact tendsto_nhdsWithin_of_tendsto_nhds (Continuous.tendsto' (by fun_prop) _ _ (by simp))

end TQ
end

/-! ## Matrix elements and the residual of a symmetrised sum of Gaussians -/
noncomputable section
namespace TQ
open Real Filter Topology Matrix Finset
open scoped RealInnerProductSpace

section
variable (b E : ℝ) (mu : ℕ → ℝ)
def Tk (ξ : X) : ℝ := ∑ i ∈ range 3, mu i * (π * ‖vc (un i) ξ‖ ^ 2) - E
def cv (e : ℕ) (c : ℕ → ℝ) (a : ℕ) : ℝ := ∑ d ∈ range 2, Col e a d * c d
def dt (c c' : ℕ → ℝ) : ℝ := c 0 * c' 0 + c 1 * c' 1
def res (S : M3) (c : ℕ → ℝ) (a : ℕ) (ξ : X) : ℝ := c a * (Tk E mu ξ * gs S ξ) + ∑ e ∈ range 6, cv e c a * VG b S (ev e) ξ
def t1 (W : M3) : ℝ := 3 / 2 * ∑ i ∈ range 3, mu i * ip W (un i) (un i) - E
def t2 (W : M3) : ℝ := t1 E mu W ^ 2 + 3 / 2 * ∑ i ∈ range 3, ∑ j ∈ range 3, mu i * mu j * ip W (un i) (un j) ^ 2
def tv (W S : M3) (e : ℕ) : ℝ := (t1 E mu W * (2 * vr W S (ev e) - b) -
  (1 + b / vr W S (ev e) / 2) * ∑ i ∈ range 3, mu i * ip W (un i) (S *ᵥ ev e) ^ 2) / √(vr W S (ev e))
def vv (W S T : M3) (e f : ℕ) : ℝ := two b (vr W S (ev e)) (vr W T (ev f)) (ip W (S *ᵥ ev e) (T *ᵥ ev f))
def PV (W S T : M3) (c c' : ℕ → ℝ) : ℝ := p32 W.det * (dt c c' * t2 E mu W +
  ∑ e ∈ range 6, dt (cv e c) c' * (tv b E mu W S e + tv b E mu W T e) + ∑ e ∈ range 6, ∑ f ∈ range 6, dt (cv e c) (cv f c') * vv b W S T e f)
def EV (W S : M3) (c c' : ℕ → ℝ) : ℝ := p32 W.det * (dt c c' * t1 E mu W + ∑ e ∈ range 6, dt (cv e c) c' * one b (vr W S (ev e)))

lemma has_t1 {W : M3} (h : W.PosDef) : Has (fun ξ => Tk E mu ξ * gs W ξ) (p32 W.det * t1 E mu W) :=
  ((Has.sum (s := range 3) fun i _ => (int_T h (un i)).smul (mu i)).sub (Has.smul ⟨gs_int h, int_gs h⟩ E)).congr
    (fun _ => by simp only [Tk, sum_range_succ, sum_range_zero]; ring) (by simp only [t1, sum_range_succ, sum_range_zero]; /-> ⊢ 0 + mu 0 * (p32 (det W) * (3 / 2 * ip W (un 0) (un 0))) + mu 1 * (p32 (det W) * (3 / 2 * ip W (un 1) (un 1))) + mu 2 * (p32 (det W) * (3 / 2 * ip W (un 2) (un 2))) - E * p32 (det W) = p32 (det W) * (3 / 2 * (0 + mu 0 * ip W (un 0) (un 0) + mu 1 * ip W (un 1) (un 1) + mu 2 * ip W (un 2) (un 2)) - E) -/ ring)
lemma has_t2 {W : M3} (h : W.PosDef) : Has (fun ξ => Tk E mu ξ ^ 2 * gs W ξ) (p32 W.det * t2 E mu W) :=
  (((Has.sum (s := range 3) fun i _ => Has.sum (s := range 3) fun j _ => (int_TT h (un i) (un j)).smul (mu i * mu j)).sub
    ((has_t1 E mu h).smul (2 * E))).sub (Has.smul ⟨gs_int h, int_gs h⟩ (E ^ 2))).congr
    (fun _ => by simp only [Tk, sum_range_succ, sum_range_zero]; ring) (by simp only [t1, t2, sum_range_succ, sum_range_zero]; ring)
lemma has_tv {N S : M3} (hN : N.PosDef) (hS : S.PosDef) (e : ℕ) :
    Has (fun ξ => Tk E mu ξ * gs N ξ * VG b S (ev e) ξ) (p32 (N + S).det * tv b E mu (N + S) S e) :=
  ((Has.sum (s := range 3) fun i _ => (int_TV b hN hS (ev_ne e) (un i)).smul (mu i)).sub ((int_V b hN hS (ev_ne e)).smul E)).congr
    (fun _ => by simp only [Tk, sum_range_succ, sum_range_zero]; ring) (by simp only [t1, tv, one, sum_range_succ, sum_range_zero]; ring)

lemma has_PV {M S T : M3} (hM : M.PosSemidef) (hS : S.PosDef) (hT : T.PosDef) (c c' : ℕ → ℝ) :
    Has (fun ξ => gs M ξ * dt (res b E mu S c · ξ) (res b E mu T c' · ξ)) (PV b E mu (M + T + S) S T c c') := by
  have h1 := has_t2 E mu ((PosDef.posSemidef_add hM hT).add hS)
  --> h1 : Has (fun ξ => Tk E mu ξ ^ 2 * gs (M + T + S) ξ) (p32 (M + T + S).det * t2 E mu (M + T + S))
  have h2 := has_tv b E mu (PosDef.posSemidef_add hM hT) hS
  --> h2 : ∀ (e : ℕ), Has (fun ξ => Tk E mu ξ * gs (M + T) ξ * VG b S (ev e) ξ) (p32 (det (M + T + S)) * tv b E mu (M + T + S) S e)
  have h3 := has_tv b E mu (PosDef.posSemidef_add hM hS) hT
  --> h3 : ∀ (e : ℕ), Has (fun ξ => Tk E mu ξ * gs (M + S) ξ * VG b T (ev e) ξ) (p32 (det (M + S + T)) * tv b E mu (M + S + T) T e)
  rw [add_right_comm] at h3
  --> h3 : ∀ (e : ℕ), Has … (p32 (det (M + T + S)) * tv b E mu (M + T + S) T e)
  have k (e) : dt c (cv e c') = dt (cv e c) c' := by simp only [dt, cv, sum_range_succ, sum_range_zero, Col_symm e 1 0]; /-> ⊢ c 0 * (0 + Col e 0 0 * c' 0 + Col e 0 1 * c' 1) + c 1 * (0 + Col e 0 1 * c' 0 + Col e 1 1 * c' 1) = (0 + Col e 0 0 * c 0 + Col e 0 1 * c 1) * c' 0 + (0 + Col e 0 1 * c 0 + Col e 1 1 * c 1) * c' 1 -/ ring
  refine (((h1.smul (dt c c')).add (Has.sum (s := range 6) fun e _ => ((h2 e).smul (dt (cv e c) c')).add ((h3 e).smul (dt c (cv e c'))))).add
    (Has.sum (s := range 6) fun e _ => Has.sum (s := range 6) fun f _ => (int_VV b hM hS hT (ev_ne e) (ev_ne f)).smul (dt (cv e c) (cv f c')))).congr (fun ξ => ?_) ?_
  --> ξ : X
  --> ⊢ dt c c' * (Tk E mu ξ ^ 2 * gs (M + T + S) ξ) + ∑ i ∈ range 6, (dt (cv i c) c' * (Tk E mu ξ * gs (M + T) ξ * VG b S (ev i) ξ) + dt c (cv i c') * (Tk E mu ξ * gs (M + S) ξ * VG b T (ev i) ξ)) + ∑ i ∈ range 6, ∑ i_1 ∈ range 6, dt (cv i c) (cv i_1 c') * (gs M ξ * VG b T (ev i_1) ξ * VG b S (ev i) ξ) = …
  · simp only [dt, res, gs_add, sum_range_succ, sum_range_zero]; ring
  · simp only [PV, vv, k, sum_range_succ, sum_range_zero]; ring
lemma has_EV {S T : M3} (hS : S.PosDef) (hT : T.PosDef) (c c' : ℕ → ℝ) :
    Has (fun ξ => 1 * dt (res b E mu S c · ξ) (c' · * gs T ξ)) (EV b E mu (T + S) S c c') :=
  (((has_t1 E mu (hT.add hS)).smul (dt c c')).add (Has.sum (s := range 6) fun e _ => (int_V b hT hS (ev_ne e)).smul (dt (cv e c) c'))).congr
    (fun _ => by simp only [dt, res, gs_add, sum_range_succ, sum_range_zero]; ring) (by simp only [EV, sum_range_succ, sum_range_zero]; ring)
lemma has_OV {S T : M3} (hS : S.PosDef) (hT : T.PosDef) (c c' : ℕ → ℝ) :
    Has (fun ξ => 1 * dt (c · * gs S ξ) (c' · * gs T ξ)) (dt c c' * p32 (T + S).det) :=
  (Has.smul ⟨gs_int (hT.add hS), int_gs (hT.add hS)⟩ (dt c c')).congr (fun _ => by simp only [dt, gs_add]; ring) rfl
end

lemma has_res (b E : ℝ) (lam : ℕ → ℝ) {S : M3} (hS : S.PosDef) (c : ℕ → ℝ) {U : St} (hU : ∀ a, Nice (U a)) :
    Has (fun ξ => dt (res b E (4 * π * lam ·) S c · ξ) fun a => (ft (U a) ξ).re) (form b lam E (fun a x => c a * GG S x) U) := by
  have n (a) := (GG_nice hS).smul (c a)
  --> n : ∀ (a : ℕ), Nice fun x => c a * GG S x
  refine (Has.sum (s := range 2) fun a _ => ((Has.sum (s := range 3) fun i _ => (has_kinetic (n a) (hU a) (un i)).smul (lam i)).sub
    ((has_plancherel (n a).2.good (hU a).2.good).smul E)).add (Has.sum (s := range 6) fun e _ => Has.sum (s := range 2) fun d _ =>
    (has_plancherel (((GG_nice hS).2.goodV b (ev_ne e)).smul (c d)) (hU a).2.good).smul (Col e a d))).congr (fun ξ => ?_) ?_
  --> ξ : X
  --> ⊢ ∑ i ∈ range 2, (∑ i_1 ∈ range 3, lam i_1 * (4 * π * (π * ‖vc (un i_1) ξ‖ ^ 2) * ⟪ft (fun x => c i * GG S x) ξ, ft (U i) ξ⟫) - E * ⟪ft (fun x => c i * GG S x) ξ, ft (U i) ξ⟫ + ∑ i_1 ∈ range 6, ∑ i_2 ∈ range 2, Col i_1 i i_2 * ⟪ft (fun x => c i_2 * (pot b ‖vc (ev i_1) x‖ * GG S x)) ξ, ft (U i) ξ⟫) = …
  · have k (x : ℝ) (z : ℂ) : ⟪(x : ℂ), z⟫ = x * z.re := by simp [mul_comm]
    simp only [ft_smul, ft_VG, ft_GG hS, ← Complex.ofReal_mul, k, dt, res, cv, Tk, sum_range_succ, sum_range_zero]; ring
  --> ⊢ ∑ i ∈ range 2, (((∑ i_1 ∈ range 3, lam i_1 * ∫ (x : X), ⟪grd (un i_1) (fun x => c i * GG S x) x, grd (un i_1) (U i) x⟫) - E * ∫ (x : X), c i * GG S x * U i x) + ∑ i_1 ∈ range 6, ∑ i_2 ∈ range 2, Col i_1 i i_2 * ∫ (x : X), c i_2 * (pot b ‖vc (ev i_1) x‖ * GG S x) * U i x) = form b lam E (fun a x => c a * GG S x) U
  · simp only [form, Kn, Pt, one_mul, mul_assoc, mul_left_comm (pot _ _)]

/-- The four exchanges act on the Jacobi vectors by signs. -/
def sgn (g i : ℕ) : ℝ := if (i = 0 ∧ g % 2 = 1) ∨ (i = 1 ∧ g / 2 = 1) then -1 else 1
def Dg (g : ℕ) : M3 := diagonal fun i => sgn g i
lemma sgn_sq (g i : ℕ) : sgn g i * sgn g i = 1 := by unfold sgn; /-> ⊢ ((if i = 0 ∧ g % 2 = 1 ∨ i = 1 ∧ g / 2 = 1 then -1 else 1) * if i = 0 ∧ g % 2 = 1 ∨ i = 1 ∧ g / 2 = 1 then -1 else 1) = 1 -/ split_ifs <;> simp
lemma Dg_sq (g : ℕ) : Dg g * Dg g = 1 := by simp [Dg, sgn_sq]
lemma Dg_t (g : ℕ) : (Dg g)ᵀ = Dg g := diagonal_transpose _
def fl (g : ℕ) : X ≃ₗᵢ[ℝ] X := (LinearEquiv.ofInvolutive (act (Dg g)) fun x => by rw [act_act, Dg_sq, act_one]).isometryOfInner
  fun x y => by change ⟪act _ x, act _ y⟫ = _; /-> ⊢ ⟪(act (Dg g)) x, (act (Dg g)) y⟫ = ⟪x, y⟫ -/ rw [inner_act, act_act, Dg_t, Dg_sq, act_one]
lemma fl_eq (g : ℕ) (x : X) : fl g x = act (Dg g) x := rfl
lemma fl_apply (g : ℕ) (x : X) (i k : Fin 3) : fl g x (i, k) = sgn g i * x (i, k) :=
  (congrFun (cl_act (Dg g) x k) i).trans (mulVec_diagonal _ _ _)
lemma fl_fl (g : ℕ) (x : X) : fl g (fl g x) = x := by rw [fl_eq, fl_eq, act_act, Dg_sq, act_one]
lemma int_fl (g : ℕ) (f : X → ℝ) : ∫ x, f (fl g x) = ∫ x, f x :=
  (fl g).measurePreserving.integral_comp (fl g).toHomeomorph.measurableEmbedding f
lemma Has.fl {f : X → ℝ} {v : ℝ} (h : Has f v) (g : ℕ) : Has (fun x => f (fl g x)) v :=
  ⟨(TQ.fl g).measurePreserving.integrable_comp_of_integrable h.1, (int_fl g f).trans h.2⟩
def pm (g e : ℕ) : ℕ := ([[0, 1, 2, 3, 4, 5], [0, 1, 5, 4, 3, 2], [0, 1, 4, 5, 2, 3], [0, 1, 3, 2, 5, 4]].getD g []).getD e 0
lemma dist_fl {g e : ℕ} (hg : g < 4) (he : e < 6) (x : X) : ‖vc (ev (pm g e)) (fl g x)‖ = ‖vc (ev e) x‖ := by
  simp only [EuclideanSpace.norm_eq, norm_eq_abs, sq_abs]; congr; ext k
  --> k : Fin 3  ⊢ (vc (ev (pm g e)) ((fl g) x)).ofLp k ^ 2 = (vc (ev e) x).ofLp k ^ 2
  simp only [vc, cl, dotProduct, fl_apply, Fin.sum_univ_three]
  --> ⊢ (ev (pm g e) 0 * (sgn g ↑0 * x.ofLp (0, k)) + ev (pm g e) 1 * (sgn g ↑1 * x.ofLp (1, k)) + ev (pm g e) 2 * (sgn g ↑2 * x.ofLp (2, k))) ^ 2 = (ev e 0 * x.ofLp (0, k) + ev e 1 * x.ofLp (1, k) + ev e 2 * x.ofLp (2, k)) ^ 2
  interval_cases g <;> interval_cases e <;> simp [pm, ev, sgn] <;> ring
lemma gs_fl (g : ℕ) (S : M3) (x : X) : gs (Dg g * S * Dg g) x = gs S (fl g x) := by
  simp only [gs, qf, fl_eq, cl_act, ← mulVec_mulVec, dotProduct_mulVec _ (Dg g), ← mulVec_transpose, Dg_t]
lemma GG_fl (g : ℕ) (S : M3) (x : X) : GG (Dg g * S * Dg g) x = GG S (fl g x) := by
  rw [GG, GG, Matrix.mul_inv_rev, Matrix.mul_inv_rev, inv_eq_right_inv (Dg_sq g), ← Matrix.mul_assoc, gs_fl, det_mul_comm, ← Matrix.mul_assoc, Dg_sq, Matrix.one_mul]
lemma VG_fl (b : ℝ) {g e : ℕ} (hg : g < 4) (he : e < 6) (S : M3) (ξ : X) : VG b (Dg g * S * Dg g) (ev e) ξ = VG b S (ev (pm g e)) (fl g ξ) := by
  simp only [VG, ft, ← Real.fourier_comp_linearIsometry, Function.comp_def, dist_fl hg he, GG_fl]
lemma Tk_fl (E : ℝ) (mu : ℕ → ℝ) (g : ℕ) (ξ : X) : Tk E mu (fl g ξ) = Tk E mu ξ := by
  simp [Tk, sum_range_succ, EuclideanSpace.norm_sq_eq, vc, cl, dotProduct, Fin.sum_univ_three, un, fl_apply, mul_pow, sq (sgn _ _), sgn_sq]
/-- The sign of colour component `a` of a state in sector `s` under the exchange `g`. -/
def chi (s g a : ℕ) : ℝ := (sgn g 0 * sgn g 1) ^ (s + a)
lemma res_fl (b E : ℝ) (mu : ℕ → ℝ) (s : ℕ) {g a : ℕ} (hg : g < 4) (ha : a < 2) (S : M3) (c : ℕ → ℝ) (ξ : X) :
    res b E mu (Dg g * S * Dg g) (fun a => chi s g a * c a) a ξ = chi s g a * res b E mu S c a (fl g ξ) := by
  simp (disch := decide) only [res, sum_range_succ, sum_range_zero, VG_fl b hg, gs_fl, cv, Tk_fl]
  interval_cases g <;> interval_cases a <;> simp [pm, chi, sgn, Col] <;> ring

def symz (s n : ℕ) (ρ : ℕ → St) (a : ℕ) (x : X) : ℝ := ∑ k ∈ range n, ∑ g ∈ range 4, chi s g a * ρ k a (fl g x)
lemma sym_one (s a : ℕ) {h : ℕ} (hh : h < 4) (f : X → ℝ) (x : X) :
    ∑ g ∈ range 4, chi s g a * f (fl g (fl h x)) = chi s h a * ∑ g ∈ range 4, chi s g a * f (fl g x) := by
  have k (g) (hg : g < 4) : fl g (fl h x) = fl (g ^^^ h) x := by
    ext ⟨i, k⟩; simp only [fl_apply, ← mul_assoc]; congr 1
    --> i k : Fin 3  ⊢ sgn g ↑i * sgn h ↑i = sgn (g ^^^ h) ↑i
    interval_cases g <;> interval_cases h <;> fin_cases i <;> simp [sgn]
  simp (disch := decide) only [sum_range_succ, sum_range_zero, k]
  --> ⊢ 0 + chi s 0 a * f ((fl (0 ^^^ h)) x) + chi s 1 a * f ((fl (1 ^^^ h)) x) + chi s 2 a * f ((fl (2 ^^^ h)) x) + chi s 3 a * f ((fl (3 ^^^ h)) x) = chi s h a * (0 + chi s 0 a * f ((fl 0) x) + chi s 1 a * f ((fl 1) x) + chi s 2 a * f ((fl 2) x) + chi s 3 a * f ((fl 3) x))
  rcases neg_one_pow_eq_or ℝ (s + a) with e | e <;> interval_cases h <;> simp [chi, sgn, e] <;> ring
lemma has_sym1 {m : X → ℝ} (hm : ∀ g x, m (fl g x) = m x) (s : ℕ) {ρ ρ' : St} {v : ℕ → ℝ}
    (H : ∀ g < 4, Has (fun ξ => m ξ * dt (ρ · ξ) fun a => chi s g a * ρ' a (fl g ξ)) (v g)) :
    Has (fun ξ => m ξ * dt (fun a => ∑ g ∈ range 4, chi s g a * ρ a (fl g ξ)) fun a => ∑ g ∈ range 4, chi s g a * ρ' a (fl g ξ)) (4 * ∑ g ∈ range 4, v g) := by
  have h1 : Has (fun ξ => m ξ * dt (ρ · ξ) fun a => ∑ g ∈ range 4, chi s g a * ρ' a (fl g ξ)) (∑ g ∈ range 4, v g) :=
    (Has.sum fun g hg => H g (mem_range.1 hg)).congr (fun ξ => by simp only [dt, sum_range_succ, sum_range_zero]; ring) rfl
  refine (Has.sum (s := range 4) fun h _ => h1.fl h).congr (fun ξ => ?_) (by simp)
  --> ξ : X
  --> ⊢ (∑ i ∈ range 4, m ((fl i) ξ) * dt (fun x => ρ x ((fl i) ξ)) fun a => ∑ g ∈ range 4, chi s g a * ρ' a ((fl g) ((fl i) ξ))) = …
  rw [sum_congr rfl fun h hh => by rw [hm, dt, sym_one s 0 (mem_range.1 hh), sym_one s 1 (mem_range.1 hh)]]
  --> ⊢ ∑ h ∈ range 4, m ξ * (ρ 0 ((fl h) ξ) * (chi s h 0 * ∑ g ∈ range 4, chi s g 0 * ρ' 0 ((fl g) ξ)) + ρ 1 ((fl h) ξ) * (chi s h 1 * ∑ g ∈ range 4, chi s g 1 * ρ' 1 ((fl g) ξ))) = …
  simp only [dt, sum_range_succ, sum_range_zero]; ring
lemma has_sym {m : X → ℝ} (hm : ∀ g x, m (fl g x) = m x) (s n : ℕ) {ρ ρ' : ℕ → St} {v : ℕ → ℕ → ℕ → ℝ}
    (H : ∀ k < n, ∀ l < n, ∀ g < 4, Has (fun ξ => m ξ * dt (ρ k · ξ) fun a => chi s g a * ρ' l a (fl g ξ)) (v k l g)) :
    Has (fun ξ => m ξ * dt (symz s n ρ · ξ) (symz s n ρ' · ξ)) (4 * ∑ k ∈ range n, ∑ l ∈ range n, ∑ g ∈ range 4, v k l g) :=
  (Has.sum fun k hk => Has.sum fun l hl => has_sym1 hm s (H k (mem_range.1 hk) l (mem_range.1 hl))).congr
    (fun ξ => by simp only [dt, symz, ← Finset.mul_sum, ← Finset.sum_mul, sum_add_distrib]) (by simp only [← Finset.mul_sum])
lemma sum_tri (n : ℕ) (f : ℕ → ℕ → ℝ) : ∑ k ∈ range n, ∑ l ∈ range n, f k l = ∑ k ∈ range n, (f k k + ∑ l ∈ range k, (f k l + f l k)) := by
  induction n with
  | zero => simp
  | succ n ih => rw [sum_range_succ (fun k => f k k + _), ← ih]; simp only [sum_range_succ, sum_add_distrib]; ring
lemma has_sym2 {m : X → ℝ} (hm : ∀ g x, m (fl g x) = m x) (s n : ℕ) {ρ : ℕ → St} {v : ℕ → ℕ → ℕ → ℝ}
    (H : ∀ k < n, ∀ l < n, ∀ g < 4, Has (fun ξ => m ξ * dt (ρ k · ξ) fun a => chi s g a * ρ l a (fl g ξ)) (v k l g)) :
    Has (fun ξ => m ξ * dt (symz s n ρ · ξ) (symz s n ρ · ξ)) (4 * ∑ k ∈ range n, (∑ g ∈ range 4, v k k g + 2 * ∑ l ∈ range k, ∑ g ∈ range 4, v k l g)) := by
  refine (has_sym hm s n H).congr (fun _ => rfl) ?_
  --> ⊢ 4 * ∑ k ∈ range n, ∑ l ∈ range n, ∑ g ∈ range 4, v k l g = 4 * …
  rw [sum_tri]; congr 1; refine sum_congr rfl fun k hk => ?_
  --> k : ℕ;  hk : k ∈ range n
  --> ⊢ ∑ g ∈ range 4, v k k g + ∑ l ∈ range k, (∑ g ∈ range 4, v k l g + ∑ g ∈ range 4, v l k g) = ∑ g ∈ range 4, v k k g + …
  rw [Finset.mul_sum]; congr 1; refine sum_congr rfl fun l hl => ?_
  --> l : ℕ;  hl : l ∈ range k
  --> ⊢ ∑ g ∈ range 4, v k l g + ∑ g ∈ range 4, v l k g = 2 * ∑ g ∈ range 4, v k l g
  rw [mem_range] at hk hl
  --> hk : k < n;  hl : l < k
  have h1 := (has_sym1 hm s (H k hk l (hl.trans hk))).2
  --> h1 : ∫ (x : X), (fun ξ => m ξ * dt (fun a => ∑ g ∈ range 4, chi s g a * ρ k a ((fl g) ξ)) fun a => ∑ g ∈ range 4, chi s g a * ρ l a ((fl g) ξ)) x = 4 * ∑ g ∈ range 4, v k l g
  have h2 := (has_sym1 hm s (H l (hl.trans hk) k hk)).2
  --> h2 : ∫ (x : X), (fun ξ => m ξ * dt (fun a => ∑ g ∈ range 4, chi s g a * ρ l a ((fl g) ξ)) fun a => ∑ g ∈ range 4, chi s g a * ρ k a ((fl g) ξ)) x = 4 * ∑ g ∈ range 4, v l k g
  have : 4 * ∑ g ∈ range 4, v k l g = 4 * ∑ g ∈ range 4, v l k g := by rw [← h1, ← h2]; congr 1; ext x; simp only [dt]; /-> x : X  ⊢ m x * ((∑ g ∈ range 4, chi s g 0 * ρ k 0 ((fl g) x)) * ∑ g ∈ range 4, chi s g 0 * ρ l 0 ((fl g) x) + (∑ g ∈ range 4, chi s g 1 * ρ k 1 ((fl g) x)) * ∑ g ∈ range 4, chi s g 1 * ρ l 1 ((fl g) x)) = m x * ((∑ g ∈ range 4, chi s g 0 * ρ l 0 ((fl g) x)) * ∑ g ∈ range 4, chi s g 0 * ρ k 0 ((fl g) x) + (∑ g ∈ range 4, chi s g 1 * ρ l 1 ((fl g) x)) * ∑ g ∈ range 4, chi s g 1 * ρ k 1 ((fl g) x)) -/ ring
  linarith

/-- The states with a given sign under exchange of the antiquarks. -/
def Sector (s : ℕ) (U : St) : Prop := ∀ a x, U a (fl 2 x) = (-1) ^ (s + a) * U a x
def trial (s n : ℕ) (S : ℕ → M3) (c : ℕ → ℕ → ℝ) : St := symz s n fun k a x => c k a * GG (S k) x
lemma trial_sector (s n : ℕ) (S : ℕ → M3) (c : ℕ → ℕ → ℝ) : Sector s (trial s n S c) := fun a x => by
  --> ⊢ trial s n S c a ((fl 2) x) = (-1) ^ (s + a) * trial s n S c a x
  rw [trial, symz, symz, Finset.mul_sum]
  --> ⊢ ∑ k ∈ range n, ∑ g ∈ range 4, chi s g a * (c k a * GG (S k) ((fl g) ((fl 2) x))) = ∑ i ∈ range n, (-1) ^ (s + a) * ∑ g ∈ range 4, chi s g a * (c i a * GG (S i) ((fl g) x))
  exact sum_congr rfl fun k _ => (sym_one s a (by norm_num) (fun x => c k a * GG (S k) x) x).trans (by simp [chi, sgn])
lemma Dg_pos {S : M3} (h : S.PosDef) (g : ℕ) : (Dg g * S * Dg g).PosDef := by
  have := h.conjTranspose_mul_mul_same (B := Dg g) (Function.Involutive.injective fun x => by simp [Dg_sq])
  --> this : ((Dg g)ᴴ * S * Dg g).PosDef
  rwa [conjTranspose_eq_transpose_of_trivial, Dg_t] at this
section
variable (s n : ℕ) {S : ℕ → M3} (c : ℕ → ℕ → ℝ) (hS : ∀ k < n, (S k).PosDef)
lemma trial_eq : trial s n S c = fun a x => ∑ p ∈ range n ×ˢ range 4, 1 * (chi s p.2 a * c p.1 a * GG (Dg p.2 * S p.1 * Dg p.2) x) := by
  ext a x; simp only [trial, symz, sum_product, GG_fl, one_mul]; /-> a : ℕ;  x : X  ⊢ ∑ x_1 ∈ range n, ∑ x_2 ∈ range 4, chi s x_2 a * (c x_1 a * GG (S x_1) ((fl x_2) x)) = ∑ x_1 ∈ range n, ∑ x_2 ∈ range 4, chi s x_2 a * c x_1 a * GG (S x_1) ((fl x_2) x) -/ simp only [mul_assoc]
include hS
lemma trial_pos (p : ℕ × ℕ) (hp : p ∈ range n ×ˢ range 4) : (Dg p.2 * S p.1 * Dg p.2).PosDef := Dg_pos (hS _ (mem_range.1 (mem_product.1 hp).1)) _
lemma trial_nice (a : ℕ) : Nice (trial s n S c a) := by
  rw [trial_eq]; /-> ⊢ Nice ((fun a x => ∑ p ∈ range n ×ˢ range 4, 1 * (chi s p.2 a * c p.1 a * GG (Dg p.2 * S p.1 * Dg p.2) x)) a) -/ exact .sum fun p hp => ((GG_nice (trial_pos n hS p hp)).smul _).smul _
lemma trial_ft (a : ℕ) (ξ : X) : ft (trial s n S c a) ξ = symz s n (fun k a ξ => c k a * gs (S k) ξ) a ξ := by
  rw [trial_eq, ft_sum fun p hp => (((GG_nice (trial_pos n hS p hp)).smul _).smul _).2.int, symz, ← sum_product', Complex.ofReal_sum]
  --> ⊢ ∑ i ∈ range n ×ˢ range 4, ft (fun x => 1 * (chi s i.2 a * c i.1 a * GG (Dg i.2 * S i.1 * Dg i.2) x)) ξ = ∑ i ∈ range n ×ˢ range 4, ↑(chi s i.2 a * (c i.1 a * gs (S i.1) ((fl i.2) ξ)))
  exact sum_congr rfl fun p hp => by rw [ft_smul, ft_smul, ft_GG (trial_pos n hS p hp), gs_fl]; push_cast; /-> p : ℕ × ℕ;  hp : p ∈ range n ×ˢ range 4  ⊢ 1 * (↑(chi s p.2 a) * ↑(c p.1 a) * ↑(gs (S p.1) ((fl p.2) ξ))) = ↑(chi s p.2 a) * (↑(c p.1 a) * ↑(gs (S p.1) ((fl p.2) ξ))) -/ ring
lemma trial_res (b E : ℝ) (lam : ℕ → ℝ) {U : St} (hU : ∀ a, Nice (U a)) :
    Has (fun ξ => dt (symz s n (fun k => res b E (4 * π * lam ·) (S k) (c k)) · ξ) fun a => (ft (U a) ξ).re) (form b lam E (trial s n S c) U) := by
  rw [trial_eq, form_sum _ b lam E (fun _ => 1) (fun p hp a => (GG_nice (trial_pos n hS p hp)).smul _) hU]
  --> ⊢ Has … (∑ k ∈ range n ×ˢ range 4, 1 * form b lam E (fun a x => chi s k.2 a * c k.1 a * GG (Dg k.2 * S k.1 * Dg k.2) x) U)
  refine (Has.sum fun p hp => (has_res b E lam (trial_pos n hS p hp) (fun a => chi s p.2 a * c p.1 a) hU).smul 1).congr (fun ξ => ?_) rfl
  --> ξ : X
  --> ⊢ (∑ i ∈ range n ×ˢ range 4, 1 * dt (fun x => res b E (fun x => 4 * π * lam x) (Dg i.2 * S i.1 * Dg i.2) (fun a => chi s i.2 a * c i.1 a) x ξ) fun a => (ft (U a) ξ).re) = …
  simp only [dt, symz, sum_product, Finset.sum_mul, ← sum_add_distrib]
  exact sum_congr rfl fun k _ => sum_congr rfl fun g hg => by rw [res_fl _ _ _ _ (mem_range.1 hg) (by norm_num), res_fl _ _ _ _ (mem_range.1 hg) (by norm_num), one_mul]
end

def nrm (U : St) : ℝ := ∑ c ∈ range 2, Pt (fun _ => 1) (U c) (U c)
lemma form_shift (b E E' : ℝ) (lam : ℕ → ℝ) (U : St) : form b lam E' U U = form b lam E U U - (E' - E) * nrm U := by
  simp only [form, nrm, sum_range_succ _ 1, sum_range_one]; ring

/-- The residual is small in the norm dual to the spare energy. -/
lemma res_bound {b E E' q ε : ℝ} {lam sp : ℕ → ℝ} {R U : St} {m : X → ℝ} (hU : ∀ a, Nice (U a))
    (h1 : Has (fun ξ => dt (R · ξ) fun a => (ft (U a) ξ).re) q) (h2 : Has (fun ξ => m ξ * dt (R · ξ) (R · ξ)) ε)
    (hm : ∀ ξ, 0 < Tk (E - E') (4 * π * sp ·) ξ ∧ 1 ≤ Tk (E - E') (4 * π * sp ·) ξ * m ξ) (t : ℝ) :
    0 ≤ t ^ 2 * ε + 2 * t * q + (form b lam E U U - form b (fun i => lam i - sp i) E' U U) := by
  have h3 : Has (fun ξ => Tk (E - E') (4 * π * sp ·) ξ * (⟪ft (U 0) ξ, ft (U 0) ξ⟫ + ⟪ft (U 1) ξ, ft (U 1) ξ⟫)) (form b lam E U U - form b (fun i => lam i - sp i) E' U U) :=
    (Has.sum (s := range 2) fun a _ => (Has.sum (s := range 3) fun i _ => (has_kinetic (hU a) (hU a) (un i)).smul (sp i)).sub
      ((has_plancherel (hU a).2.good (hU a).2.good).smul (E - E'))).congr (fun ξ => by simp only [Tk, sum_range_succ, sum_range_zero]; /-> ξ : X  ⊢ (long) -/ ring)
      (by simp only [form, Kn, Pt, one_mul, sum_range_succ, sum_range_zero]; ring)
  refine (((h2.smul _).add (h1.smul _)).add h3).nonneg (.of_forall fun ξ => ?_)
  --> ξ : X
  --> ⊢ 0 ≤ (t ^ 2 * (m ξ * dt (fun x => R x ξ) fun x => R x ξ) + 2 * t * dt (fun x => R x ξ) fun a => (ft (U a) ξ).re) + Tk (E - E') (fun x => 4 * π * sp x) ξ * (⟪ft (U 0) ξ, ft (U 0) ξ⟫ + ⟪ft (U 1) ξ, ft (U 1) ξ⟫)
  obtain ⟨p, k⟩ := hm ξ
  --> p : 0 < Tk (E - E') (fun x => 4 * π * sp x) ξ;  k : 1 ≤ Tk (E - E') (fun x => 4 * π * sp x) ξ * m ξ
  generalize Tk _ _ ξ = B at p k
  --> B : ℝ;  p : 0 < B;  k : 1 ≤ B * m ξ
  --> ⊢ 0 ≤ (t ^ 2 * (m ξ * dt (fun x => R x ξ) fun x => R x ξ) + 2 * t * dt (fun x => R x ξ) fun a => (ft (U a) ξ).re) + B * (⟪ft (U 0) ξ, ft (U 0) ξ⟫ + ⟪ft (U 1) ξ, ft (U 1) ξ⟫)
  have e (z : ℂ) : ⟪z, z⟫ = z.re ^ 2 + z.im ^ 2 := by rw [Complex.inner]; simp; /-> ⊢ z.re * z.re + z.im * z.im = z.re ^ 2 + z.im ^ 2 -/ ring
  simp only [e, dt]
  --> ⊢ 0 ≤ t ^ 2 * (m ξ * (R 0 ξ * R 0 ξ + R 1 ξ * R 1 ξ)) + 2 * t * (R 0 ξ * (ft (U 0) ξ).re + R 1 ξ * (ft (U 1) ξ).re) + B * ((ft (U 0) ξ).re ^ 2 + (ft (U 0) ξ).im ^ 2 + ((ft (U 1) ξ).re ^ 2 + (ft (U 1) ξ).im ^ 2))
  refine nonneg_of_mul_nonneg_right ?_ p
  --> ⊢ 0 ≤ B * (t ^ 2 * (m ξ * (R 0 ξ * R 0 ξ + R 1 ξ * R 1 ξ)) + 2 * t * (R 0 ξ * (ft (U 0) ξ).re + R 1 ξ * (ft (U 1) ξ).re) + B * ((ft (U 0) ξ).re ^ 2 + (ft (U 0) ξ).im ^ 2 + ((ft (U 1) ξ).re ^ 2 + (ft (U 1) ξ).im ^ 2)))
  have := sub_nonneg.2 k
  --> this : 0 ≤ B * m ξ - 1
  have : 0 ≤ (B * m ξ - 1) * t ^ 2 * (R 0 ξ ^ 2 + R 1 ξ ^ 2) + (t * R 0 ξ + B * (ft (U 0) ξ).re) ^ 2 + (t * R 1 ξ + B * (ft (U 1) ξ).re) ^ 2
    + B ^ 2 * ((ft (U 0) ξ).im ^ 2 + (ft (U 1) ξ).im ^ 2) := by positivity
  linarith

lemma der_fl {f : X → ℝ} (h : Differentiable ℝ f) (g : ℕ) (x v : X) : fderiv ℝ (fun x => f (fl g x)) x v = fderiv ℝ f (fl g x) (fl g v) :=
  congrArg (· v) ((h _).hasFDerivAt.comp x (fl g).hasFDerivAt).fderiv
lemma Dec.fl {f : X → ℝ} (h : Dec f) (g : ℕ) : Dec fun x => f (fl g x) := by
  obtain ⟨hf, b, hb, C, hC, H⟩ := h
  --> hf : Continuous f;  b : ℝ;  hb : b > 0;  C : ℝ;  hC : C ≥ 0
  --> H : ∀ (x : X), |f x| ≤ C * rexp (-b * ‖x‖ ^ 2)
  exact ⟨hf.comp (TQ.fl g).continuous, b, hb, C, hC, fun x => by simpa using H (TQ.fl g x)⟩
lemma Nice.fl {f : X → ℝ} (h : Nice f) (g : ℕ) : Nice fun x => f (fl g x) :=
  ⟨h.1.comp (TQ.fl g).contDiff, h.2.fl g, fun v => by simpa only [der_fl h.diff] using (h.3 _).fl g⟩

lemma sector_orth (b E : ℝ) (lam : ℕ → ℝ) {U W : St} (hU : ∀ a, Nice (U a)) (hW : ∀ a, Nice (W a)) (sU : Sector 0 U) (sW : Sector 1 W) : form b lam E U W = 0 := by
  have d {s} {V : St} (hV : ∀ a, Nice (V a)) (sV : Sector s V) (a i k x) :
      fderiv ℝ (V a) (fl 2 x) (dir (un i) k) = sgn 2 i * (-1) ^ (s + a) * fderiv ℝ (V a) x (dir (un i) k) := by
    have h := der_fl (hV a).diff 2 x (fl 2 (dir (un i) k))
    --> h : (fderiv ℝ (fun x => V a ((fl 2) x)) x) ((fl 2) (dir (un i) k)) = (fderiv ℝ (V a) ((fl 2) x)) ((fl 2) ((fl 2) (dir (un i) k)))
    have e : fl 2 (dir (un i) k) = sgn 2 i • dir (un i) k := by
      ext ⟨j, l⟩; rw [fl_apply]; /-> j l : Fin 3  ⊢ sgn 2 ↑j * (dir (un i) k).ofLp (j, l) = (sgn 2 i • dir (un i) k).ofLp (j, l) -/ by_cases h : (j : ℕ) = i <;> simp [dir, un, h]
    rw [fl_fl, funext (sV a), fderiv_const_mul ((hV a).diff _), e] at h
    --> h : ((-1) ^ (s + a) • fderiv ℝ (V a) x) (sgn 2 i • dir (un i) k) = (fderiv ℝ (V a) ((fl 2) x)) (dir (un i) k)
    rw [← h]; simp; /-> ⊢ sgn 2 i * ((-1) ^ (s + a) * (fderiv ℝ (V a) x) (dir (un i) k)) = … -/ ring
  have h1 (i a) : Kn (un i) (U a) (W a) = 0 := by
    refine CharZero.eq_neg_self_iff.1 ?_
    --> ⊢ Kn (un i) (U a) (W a) = -Kn (un i) (U a) (W a)
    rw [Kn, ← integral_neg, ← int_fl 2]; congr; ext x
    --> x : X
    --> ⊢ ⟪grd (un i) (U a) ((fl 2) x), grd (un i) (W a) ((fl 2) x)⟫ = -⟪grd (un i) (U a) x, grd (un i) (W a) x⟫
    simp only [inner_grd, d hU sU, d hW sW, ← sum_neg_distrib]; congr; ext k
    --> k : Fin 3
    --> ⊢ sgn 2 i * (-1) ^ (0 + a) * (fderiv ℝ (U a) x) (dir (un i) k) * (sgn 2 i * (-1) ^ (1 + a) * (fderiv ℝ (W a) x) (dir (un i) k)) = -((fderiv ℝ (U a) x) (dir (un i) k) * (fderiv ℝ (W a) x) (dir (un i) k))
    unfold sgn; /-> ⊢ (if i = 0 ∧ 2 % 2 = 1 ∨ i = 1 ∧ 2 / 2 = 1 then -1 else 1) * (-1) ^ (0 + a) * (fderiv ℝ (U a) x) (dir (un i) k) * ((if i = 0 ∧ 2 % 2 = 1 ∨ i = 1 ∧ 2 / 2 = 1 then -1 else 1) * (-1) ^ (1 + a) * (fderiv ℝ (W a) x) (dir (un i) k)) = … -/ rcases neg_one_pow_eq_or ℝ a with e | e <;> split_ifs <;> simp [pow_add, e]
  have h2 (p : X → ℝ) (a c) : Pt p (U a) (W c) = (-1) ^ (a + c + 1) * Pt (fun x => p (fl 2 x)) (U a) (W c) := by
    rw [Pt, Pt, ← integral_const_mul, ← int_fl 2]; congr; ext x; rw [sU, sW]; /-> x : X  ⊢ p ((fl 2) x) * ((-1) ^ (0 + a) * U a x * ((-1) ^ (1 + c) * W c x)) = (-1) ^ (a + c + 1) * (p ((fl 2) x) * (U a x * W c x)) -/ ring
  have h3 (a) : Pt (fun _ => 1) (U a) (W a) = 0 := by have := h2 (fun _ => 1) a a; rw [pow_succ, Even.neg_one_pow ⟨a, rfl⟩] at this; /-> this : Pt (fun x => 1) (U a) (W a) = 1 * -1 * Pt (fun x => 1) (U a) (W a) -/ linarith
  --> h3 : ∀ (a : ℕ), Pt (fun x => 1) (U a) (W a) = 0
  have h4 (e) (he : e < 6) (a c) := h2 (fun x => pot b ‖vc (ev (pm 2 e)) x‖) a c
  --> h4 : ∀ e < 6, ∀ (a c : ℕ), Pt (fun x => pot b ‖vc (ev (pm 2 e)) x‖) (U a) (W c) = (-1) ^ (a + c + 1) * Pt (fun x => pot b ‖vc (ev (pm 2 e)) ((fl 2) x)‖) (U a) (W c)
  simp +contextual only [dist_fl (show 2 < 4 by norm_num)] at h4
  --> h4 : ∀ e < 6, ∀ (a c : ℕ), … = (-1) ^ (a + c + 1) * Pt (fun x => pot b ‖vc (ev e) x‖) (U a) (W c)
  have p0 := h4 0 (by norm_num); have p1 := h4 1 (by norm_num); have p2 := h4 2 (by norm_num); have p3 := h4 3 (by norm_num)
  --> p0 : ∀ (a c : ℕ), Pt (fun x => pot b ‖vc (ev (pm 2 0)) x‖) (U a) (W c) = (-1) ^ (a + c + 1) * Pt (fun x => pot b ‖vc (ev 0) x‖) (U a) (W c)
  --> p1 : ∀ (a c : ℕ), Pt (fun x => pot b ‖vc (ev (pm 2 1)) x‖) (U a) (W c) = (-1) ^ (a + c + 1) * Pt (fun x => pot b ‖vc (ev 1) x‖) (U a) (W c)
  --> p2 : ∀ (a c : ℕ), Pt (fun x => pot b ‖vc (ev (pm 2 2)) x‖) (U a) (W c) = (-1) ^ (a + c + 1) * Pt (fun x => pot b ‖vc (ev 2) x‖) (U a) (W c)
  --> p3 : ∀ (a c : ℕ), Pt (fun x => pot b ‖vc (ev (pm 2 3)) x‖) (U a) (W c) = (-1) ^ (a + c + 1) * Pt (fun x => pot b ‖vc (ev 3) x‖) (U a) (W c)
  simp only [show pm 2 0 = 0 from rfl, show pm 2 1 = 1 from rfl, show pm 2 2 = 4 from rfl, show pm 2 3 = 5 from rfl] at p0 p1 p2 p3
  --> p0 : ∀ (a c : ℕ), … = (-1) ^ (a + c + 1) * Pt (fun x => pot b ‖vc (ev 0) x‖) (U a) (W c)
  --> p1 : ∀ (a c : ℕ), … = (-1) ^ (a + c + 1) * Pt (fun x => pot b ‖vc (ev 1) x‖) (U a) (W c)
  --> p2 : ∀ (a c : ℕ), Pt (fun x => pot b ‖vc (ev 4) x‖) (U a) (W c) = …
  --> p3 : ∀ (a c : ℕ), Pt (fun x => pot b ‖vc (ev 5) x‖) (U a) (W c) = …
  simp [form, h1, h3, sum_range_succ, Col, p2, p3]
  linear_combination (p0 0 0 + p1 0 0) / 4 - (p0 1 1 + p1 1 1) / 8

lemma form_two (b E : ℝ) (lam : ℕ → ℝ) {U W : St} (hU : ∀ a, Nice (U a)) (hW : ∀ a, Nice (W a)) (t : ℝ) :
    form b lam E (fun a x => t * U a x + W a x) (fun a x => t * U a x + W a x) = t ^ 2 * form b lam E U U + 2 * t * form b lam E U W + form b lam E W W := by
  have f1 {V : St} (hV : ∀ c, Nice (V c)) : form b lam E (fun a x => t * U a x + W a x) V = t * form b lam E V U + form b lam E V W := by
    simpa [Fin.sum_univ_two, form_symm b lam E V] using form_sum univ b lam E ![t, 1] (U := ![U, W]) (fun k _ => by fin_cases k <;> assumption) hV
  rw [f1 fun a => ((hU a).smul t).add (hW a), f1 hU, f1 hW, form_symm b lam E W U]; /-> ⊢ t * (t * form b lam E U U + form b lam E U W) + (t * form b lam E U W + form b lam E W W) = … -/ ring

lemma of_sectors {b E : ℝ} {lam : ℕ → ℝ} (H : ∀ s < 2, ∀ U : St, (∀ a, Nice (U a)) → Sector s U → 0 ≤ form b lam E U U)
    (U : St) (hU : ∀ a, Nice (U a)) : 0 ≤ form b lam E U U := by
  let P (s : ℕ) : St := fun a x => 1 / 2 * (U a x + (-1) ^ (s + a) * U a (fl 2 x))
  have n (s a) : Nice (P s a) := ((hU a).add (((hU a).fl 2).smul _)).smul _
  have k (s) : Sector s (P s) := fun a x => by
    --> s a : ℕ;  x : X  ⊢ P s a ((fl 2) x) = (-1) ^ (s + a) * P s a x
    rcases neg_one_pow_eq_or ℝ (s + a) with e | e <;> simp only [P, e, fl_fl] <;> ring
  have : U = fun a x => 1 * P 0 a x + P 1 a x := by ext a x; simp only [P]; /-> a : ℕ;  x : X  ⊢ U a x = 1 * (1 / 2 * (U a x + (-1) ^ (0 + a) * U a ((fl 2) x))) + 1 / 2 * (U a x + (-1) ^ (1 + a) * U a ((fl 2) x)) -/ ring
  rw [this, form_two b E lam (n 0) (n 1), sector_orth b E lam (n 0) (n 1) (k 0) (k 1)]
  --> ⊢ 0 ≤ 1 ^ 2 * form b lam E (P 0) (P 0) + 2 * 1 * 0 + form b lam E (P 1) (P 1)
  linarith [H 0 (by norm_num) _ (n 0) (k 0), H 1 (by norm_num) _ (n 1) (k 1)]

end TQ
end

/-! ## Gradients, and the gap of the harmonic oscillator -/
noncomputable section
namespace TQ
open Real Filter Topology Matrix Finset
open scoped RealInnerProductSpace

def HasG (w : V3) (F : X → ℝ) (x : X) (g : Space) : Prop := DifferentiableAt ℝ F x ∧ grd w F x = g
section
variable {w : V3} {F G : X → ℝ} {x : X} {g g' : Space}
lemma HasG.congr (h : HasG w F x g) (e : g = g') : HasG w F x g' := e ▸ h
lemma HasG.const (c : ℝ) : HasG w (fun _ => c) x 0 := ⟨differentiableAt_const c, by ext; /-> i✝ : Fin 3  ⊢ (grd w (fun x => c) x).ofLp i✝ = WithLp.ofLp 0 i✝ -/ simp [grd]⟩
lemma HasG.mul (h : HasG w F x g) (k : HasG w G x g') : HasG w (fun x => F x * G x) x (F x • g' + G x • g) :=
  ⟨h.1.mul k.1, by rw [← h.2, ← k.2]; ext; /-> i✝ : Fin 3  ⊢ (grd w (fun x => F x * G x) x).ofLp i✝ = (F x • grd w G x + G x • grd w F x).ofLp i✝ -/ simp [grd, fderiv_fun_mul h.1 k.1]⟩
lemma HasG.comp (h : HasG w F x g) {φ : ℝ → ℝ} {d : ℝ} (k : HasDerivAt φ d (F x)) : HasG w (fun x => φ (F x)) x (d • g) := by
  have : HasFDerivAt (fun x => φ (F x)) _ x := k.comp_hasFDerivAt x h.1.hasFDerivAt
  --> this : HasFDerivAt (fun x => φ (F x)) (d • fderiv ℝ F x) x
  exact ⟨this.differentiableAt, by rw [← h.2]; ext; /-> i✝ : Fin 3  ⊢ (grd w (fun x => φ (F x)) x).ofLp i✝ = (d • grd w F x).ofLp i✝ -/ simp [grd, this.fderiv]⟩
lemma HasG.smul (h : HasG w F x g) (c : ℝ) : HasG w (fun x => c * F x) x (c • g) := ((HasG.const c).mul h).congr (by simp)
lemma HasG.sum {ι : Type*} {s : Finset ι} {f : ι → X → ℝ} {v : ι → Space} (h : ∀ i ∈ s, HasG w (f i) x (v i)) :
    HasG w (fun x => ∑ i ∈ s, f i x) x (∑ i ∈ s, v i) :=
  ⟨.fun_sum fun i hi => (h i hi).1, by rw [← sum_congr rfl fun i hi => (h i hi).2]; ext; /-> i✝ : Fin 3  ⊢ (grd w (fun x => ∑ i ∈ s, f i x) x).ofLp i✝ = (∑ i ∈ s, grd w (f i) x).ofLp i✝ -/ simp [grd, fderiv_fun_sum fun i hi => (h i hi).1]⟩
lemma Test.hasG (h : Test F) : HasG w F x (grd w F x) := ⟨h.nice.diff x, rfl⟩
lemma vc_dir (e w : V3) (k : Fin 3) : vcL e (dir w k) = (w ⬝ᵥ e) • EuclideanSpace.single k 1 := by
  have h0 : vc e 0 = 0 := map_zero (vcL e)
  change vc e _ = _; /-> ⊢ vc e (dir w k) = (w ⬝ᵥ e) • EuclideanSpace.single k 1 -/ simpa [h0] using vc_line e w 0 1 k
lemma hasG_sq (e : V3) : HasG w (fun x => ‖vc e x‖ ^ 2) x ((2 * (w ⬝ᵥ e)) • vc e x) := by
  have : HasFDerivAt (fun x => ‖vc e x‖ ^ 2) _ x := ((vcL e).hasFDerivAt (x := x)).norm_sq
  --> this : HasFDerivAt (fun x => ‖vc e x‖ ^ 2) (2 • (innerSL ℝ) ((vcL e) x) ∘SL vcL e) x
  refine ⟨this.differentiableAt, ?_⟩
  --> ⊢ grd w (fun x => ‖vc e x‖ ^ 2) x = (2 * w ⬝ᵥ e) • vc e x
  ext k; simp [grd, this.fderiv, vc_dir, EuclideanSpace.inner_single_right]; change _ * (_ * vc e x k) = _; /-> k : Fin 3  ⊢ 2 * (w ⬝ᵥ e * (vc e x).ofLp k) = 2 * w ⬝ᵥ e * (vc e x).ofLp k -/ ring
end

lemma ibp0 (w e : V3) {G : X → ℝ} {g : X → Space} (h : ∀ x, HasG w G x (g x)) (hg : Continuous g) (hs : HasCompactSupport G) :
    Has (fun x => 3 * (w ⬝ᵥ e) * G x + ⟪vc e x, g x⟫) 0 := by
  have hG : Continuous G := continuous_iff_continuousAt.2 fun x => (h x).1.continuousAt
  have key (k : Fin 3) : Has (fun x => (w ⬝ᵥ e) * G x + vc e x k * g x k) 0 := by
    have e1 (x) : fderiv ℝ G x (dir w k) = g x k := by rw [← (h x).2]; /-> ⊢ (fderiv ℝ G x) (dir w k) = (grd w G x).ofLp k -/ rfl
    have d (x) : HasFDerivAt (fun x => vc e x k) _ x := ((EuclideanSpace.proj k).comp (vcL e)).hasFDerivAt
    --> d : ∀ (x : X), HasFDerivAt (fun x => (vc e x).ofLp k) (EuclideanSpace.proj k ∘SL vcL e) x
    have e2 (x) : fderiv ℝ (fun x => vc e x k) x (dir w k) = w ⬝ᵥ e := by simp [(d x).fderiv, vc_dir]
    have hs' := hs.fderiv_apply ℝ (dir w k)
    --> hs' : HasCompactSupport fun x => (fderiv ℝ G x) (dir w k)
    have cv : Continuous fun x => vc e x k := ((EuclideanSpace.proj k).comp (vcL e)).continuous
    have H := integral_mul_fderiv_eq_neg_fderiv_mul_of_integrable (μ := volume) (f := fun x => vc e x k) (g := G) (v := dir w k)
    simp only [e1, e2] at H hs'
    --> H : Integrable (fun x => w ⬝ᵥ e * G x) volume → Integrable (fun x => (vc e x).ofLp k * (g x).ofLp k) volume → Integrable (fun x => (vc e x).ofLp k * G x) volume → (∀ x ∈ tsupport G, DifferentiableAt ℝ (fun x => (vc e x).ofLp k) x) → (∀ x ∈ tsupport fun x => (vc e x).ofLp k, DifferentiableAt ℝ G x) → ∫ (x : X), (vc e x).ofLp k * (g x).ofLp k = -∫ (x : X), w ⬝ᵥ e * G x
    --> hs' : HasCompactSupport fun x => (g x).ofLp k
    have i1 : Integrable fun x => (w ⬝ᵥ e) * G x := (hG.integrable_of_hasCompactSupport hs).const_mul _
    have i2 : Integrable fun x => vc e x k * g x k := Continuous.integrable_of_hasCompactSupport (cv.mul (by fun_prop)) hs'.mul_left
    refine ⟨i1.add i2, ?_⟩
    --> ⊢ ∫ (x : X), (fun x => w ⬝ᵥ e * G x + (vc e x).ofLp k * (g x).ofLp k) x = 0
    rw [integral_add i1 i2, H i1 i2 (Continuous.integrable_of_hasCompactSupport (cv.mul hG) hs.mul_left) (fun x _ => (d x).differentiableAt) fun x _ => (h x).1]; /-> ⊢ (∫ (a : X), w ⬝ᵥ e * G a) + -∫ (x : X), w ⬝ᵥ e * G x = 0 -/ ring
  exact (Has.sum (s := univ) fun k _ => key k).congr (fun x => by simp [PiLp.inner_apply, Fin.sum_univ_three]; ring) (by simp)

instance : ((volume : Measure X).prod (volume : Measure X)).IsAddHaarMeasure := Measure.prod.instIsAddHaarMeasure _ _
def gw (x : X) : ℝ := exp (-‖x‖ ^ 2)
lemma gw_dec : Dec gw := ⟨by unfold gw; fun_prop, 1, one_pos, 1, zero_le_one, fun x => by simp [gw]⟩
lemma gw_int : 0 < ∫ x, gw x := integral_exp_pos gw_dec.int
def rot (a : Fin 3 × Fin 3 → ℝ) : (X × X) →ₗ[ℝ] X × X where
  toFun z := (WithLp.toLp 2 fun j => cos (a j) * z.1 j + sin (a j) * z.2 j, WithLp.toLp 2 fun j => sin (a j) * z.1 j - cos (a j) * z.2 j)
  map_add' _ _ := by ext <;> simp <;> ring
  map_smul' _ _ := by ext <;> simp <;> ring
lemma rot1 (a z j) : (rot a z).1 j = cos (a j) * z.1 j + sin (a j) * z.2 j := rfl
lemma rot2 (a z j) : (rot a z).2 j = sin (a j) * z.1 j - cos (a j) * z.2 j := rfl
lemma rot_rot (a z) : rot a (rot a z) = z := by
  ext j <;> simp only [rot1, rot2]
  --> j : Fin 3 × Fin 3
  --> ⊢ cos (a j) * (cos (a j) * z.1.ofLp j + sin (a j) * z.2.ofLp j) + sin (a j) * (sin (a j) * z.1.ofLp j - cos (a j) * z.2.ofLp j) = z.1.ofLp j
  · linear_combination z.1 j * cos_sq_add_sin_sq (a j)
  --> j : Fin 3 × Fin 3
  --> ⊢ sin (a j) * (cos (a j) * z.1.ofLp j + sin (a j) * z.2.ofLp j) - cos (a j) * (sin (a j) * z.1.ofLp j - cos (a j) * z.2.ofLp j) = z.2.ofLp j
  · linear_combination z.2 j * cos_sq_add_sin_sq (a j)
@[fun_prop] lemma rot_cont (a) : Continuous (rot a) := (rot a).continuous_of_finiteDimensional
def Ex (F : X × X → ℝ) : ℝ := ∫ z, F z * (gw z.1 * gw z.2) ∂(volume.prod volume)
lemma Ex_fst (f : X → ℝ) : Ex (fun z => f z.1) = (∫ x, f x * gw x) * ∫ x, gw x := by
  rw [← integral_prod_mul]; /-> ⊢ (Ex fun z => f z.1) = ∫ (z : X × X), f z.1 * gw z.1 * gw z.2 ∂volume.prod volume -/ simp only [Ex, mul_assoc]
lemma Ex_rot (a) (F : X × X → ℝ) : Ex (fun z => F (rot a z)) = Ex F := by
  let e := (LinearEquiv.ofInvolutive (rot a) (rot_rot a)).toContinuousLinearEquiv
  have : (Measure.map e (volume.prod volume)).IsAddHaarMeasure := e.isAddHaarMeasure_map _
  have he : MeasurableEmbedding e := e.toHomeomorph.measurableEmbedding
  obtain ⟨c, H⟩ : ∃ c : ℝ, ∀ F : X × X → ℝ, Ex (fun z => F (rot a z)) = c * Ex F := by
    refine ⟨Measure.addHaarScalarFactor (Measure.map e (volume.prod volume)) (volume.prod volume), fun F => ?_⟩
    --> ⊢ (Ex fun z => F ((rot a) z)) = ↑((Measure.map (⇑e) (volume.prod volume)).addHaarScalarFactor (volume.prod volume)) * Ex F
    have h := he.integral_map (μ := volume.prod volume) fun z => F z * (gw z.1 * gw z.2)
    --> h : ∫ (y : X × X), F y * (gw y.1 * gw y.2) ∂Measure.map (⇑e) (volume.prod volume) = ∫ (x : X × X), F (e x) * (gw (e x).1 * gw (e x).2) ∂volume.prod volume
    rw [Measure.isAddLeftInvariant_eq_smul (Measure.map e (volume.prod volume)) (volume.prod volume), integral_smul_nnreal_measure] at h
    --> h : (Measure.map (⇑e) (volume.prod volume)).addHaarScalarFactor (volume.prod volume) • ∫ (x : X × X), F x * (gw x.1 * gw x.2) ∂volume.prod volume = …
    refine Eq.trans (integral_congr_ae (.of_forall fun z => ?_)) h.symm
    --> z : X × X
    --> ⊢ (fun z => (fun z => F ((rot a) z)) z * (gw z.1 * gw z.2)) z = F (e z) * (gw (e z).1 * gw (e z).2)
    change _ = F (rot a z) * (gw (rot a z).1 * gw (rot a z).2)
    --> ⊢ … = F ((rot a) z) * (gw ((rot a) z).1 * gw ((rot a) z).2)
    simp only [gw, ← exp_add, ← neg_add, EuclideanSpace.norm_sq_eq, ← sum_add_distrib, rot1, rot2, norm_eq_abs, sq_abs]
    --> ⊢ F ((rot a) z) * rexp (-∑ x, (z.1.ofLp x ^ 2 + z.2.ofLp x ^ 2)) = F ((rot a) z) * rexp (-∑ x, ((cos (a x) * z.1.ofLp x + sin (a x) * z.2.ofLp x) ^ 2 + (sin (a x) * z.1.ofLp x - cos (a x) * z.2.ofLp x) ^ 2))
    congr 4; ext j; /-> j : Fin 3 × Fin 3  ⊢ z.1.ofLp j ^ 2 + z.2.ofLp j ^ 2 = (cos (a j) * z.1.ofLp j + sin (a j) * z.2.ofLp j) ^ 2 + (sin (a j) * z.1.ofLp j - cos (a j) * z.2.ofLp j) ^ 2 -/ linear_combination -(z.1 j ^ 2 + z.2 j ^ 2) * cos_sq_add_sin_sq (a j)
  have h1 := H fun _ => 1
  --> h1 : (Ex fun z => 1) = c * Ex fun x => 1
  have h0 : Ex (fun _ => 1) ≠ 0 := by rw [Ex_fst fun _ => 1]; /-> ⊢ (∫ (x : X), 1 * gw x) * ∫ (x : X), gw x ≠ 0 -/ simp [gw_int.ne']
  --> h0 : (Ex fun x => 1) ≠ 0
  rw [H, (right_eq_mul₀ h0).1 h1, one_mul]
lemma Ex_int {F G : X × X → X} (hF : Continuous F) (hG : Continuous G) {u v : X → ℝ} (hu : Dec u) (hv : Dec v) {h : X → ℝ} (hh : Dec h) :
    Integrable (fun z => u (F z) * v (G z) * (gw z.1 * h z.2)) (volume.prod volume) := by
  obtain ⟨C, hC⟩ := hu.bound; obtain ⟨D, hD⟩ := hv.bound
  --> C : ℝ;  hC : ∀ (x : X), |u x| ≤ C;  D : ℝ;  hD : ∀ (x : X), |v x| ≤ D
  exact (gw_dec.int.mul_prod hh.int).bdd_mul ((hu.1.comp hF).mul (hv.1.comp hG)).aestronglyMeasurable (.of_forall fun z => norm_mul_le_of_le (hC _) (hD _))
def pd (u : X → ℝ) (j : Fin 3 × Fin 3) (x : X) : ℝ := fderiv ℝ u x (EuclideanSpace.single j 1)
lemma Dec.coord {f : X → ℝ} (h : Dec f) (j) : Dec fun x => x j * f x := (h.linear (EuclideanSpace.proj j)).le (by have := h.1; fun_prop) (by simp)

lemma Ex_step {u : X → ℝ} (hu : Nice u) (a j) :
    Ex (fun z => pd u j z.1 * u (rot a z).1 * z.2 j) = sin (a j) / 2 * Ex fun z => pd u j z.1 * pd u j (rot a z).1 := by
  have hp : Dec (pd u j) := hu.3 _
  have cr : Continuous fun z => (rot a z).1 := by fun_prop
  have h1 : Ex (fun z => pd u j z.1 * u (rot a z).1 * z.2 j) = sin (a j) / 2 * Ex fun z => pd u j z.1 * pd u j (rot a z).1 := by
    have := integral_bilinear_hasLineDerivAt_right_eq_neg_left_of_integrable (μ := volume.prod volume) (B := ContinuousLinearMap.mul ℝ ℝ)
      (v := ((0, EuclideanSpace.single j 1) : X × X)) (f := fun z => pd u j z.1 * u (rot a z).1) (f' := fun z => pd u j z.1 * (sin (a j) * pd u j (rot a z).1))
      (g := fun z => gw z.1 * (-1 / 2 * gw z.2)) (g' := fun z => gw z.1 * (z.2 j * gw z.2))
      (Ex_int continuous_fst cr hp (hp.smul _) (gw_dec.smul _)) (Ex_int continuous_fst cr hp hu.2 (gw_dec.coord j)) (Ex_int continuous_fst cr hp hu.2 (gw_dec.smul _)) ?_ ?_
    --> this : ∫ (x : X × X), ((ContinuousLinearMap.mul ℝ ℝ) (pd u j x.1 * u ((rot a) x).1)) (gw x.1 * (x.2.ofLp j * gw x.2)) ∂volume.prod volume = -∫ (x : X × X), ((ContinuousLinearMap.mul ℝ ℝ) (pd u j x.1 * (sin (a j) * pd u j ((rot a) x).1))) (gw x.1 * (-1 / 2 * gw x.2)) ∂volume.prod volume
    · simp only [ContinuousLinearMap.mul_apply', mul_assoc] at this
      --> this : ∫ (x : X × X), pd u j x.1 * (u ((rot a) x).1 * (gw x.1 * (x.2.ofLp j * gw x.2))) ∂volume.prod volume = -∫ (x : X × X), pd u j x.1 * (sin (a j) * (pd u j ((rot a) x).1 * (gw x.1 * (-1 / 2 * gw x.2)))) ∂volume.prod volume
      simp only [Ex, mul_assoc, mul_left_comm ((_ : X) j)]; rw [this, ← integral_const_mul, ← integral_neg]; congr; ext z; /-> z : X × X  ⊢ -(pd u j z.1 * (sin (a j) * (pd u j ((rot a) z).1 * (gw z.1 * (-1 / 2 * gw z.2))))) = sin (a j) / 2 * (pd u j z.1 * (pd u j ((rot a) z).1 * (gw z.1 * gw z.2))) -/ ring
    --> ⊢ ∀ x ∈ tsupport fun z => gw z.1 * (-1 / 2 * gw z.2), HasLineDerivAt ℝ (fun z => pd u j z.1 * u ((rot a) z).1) (pd u j x.1 * (sin (a j) * pd u j ((rot a) x).1)) x (0, EuclideanSpace.single j 1)
    · intro z _
      --> z : X × X;  a✝ : z ∈ tsupport fun z => gw z.1 * (-1 / 2 * gw z.2)
      --> ⊢ HasLineDerivAt ℝ … (pd u j z.1 * (sin (a j) * pd u j ((rot a) z).1)) z (0, EuclideanSpace.single j 1)
      have e (t : ℝ) : (rot a (z + t • (0, EuclideanSpace.single j 1))).1 = (rot a z).1 + t • sin (a j) • EuclideanSpace.single j 1 := by
        ext i; rw [rot1]; by_cases h : i = j <;> simp [rot1, h]; /-> i : Fin 3 × Fin 3;  h : i = j  ⊢ cos (a j) * z.1.ofLp j + sin (a j) * (z.2.ofLp j + t) = cos (a j) * z.1.ofLp j + sin (a j) * z.2.ofLp j + t * sin (a j) -/ ring
      unfold HasLineDerivAt; simp only [e]; simp only [Prod.smul_mk, smul_zero, Prod.fst_add, add_zero]
      --> ⊢ HasDerivAt (fun t => pd u j z.1 * u (((rot a) z).1 + t • sin (a j) • EuclideanSpace.single j 1)) … 0
      exact (HasDerivAt.const_mul (pd u j z.1) ((hu.diff (rot a z).1).hasFDerivAt.hasLineDerivAt (sin (a j) • EuclideanSpace.single j 1))).congr_deriv (by simp [pd])
    --> ⊢ ∀ x ∈ tsupport fun z => pd u j z.1 * u ((rot a) z).1, HasLineDerivAt ℝ (fun z => gw z.1 * (-1 / 2 * gw z.2)) (gw x.1 * (x.2.ofLp j * gw x.2)) x (0, EuclideanSpace.single j 1)
    · intro z _
      --> z : X × X;  a✝ : z ∈ tsupport fun z => pd u j z.1 * u ((rot a) z).1
      --> ⊢ HasLineDerivAt ℝ … (gw z.1 * (z.2.ofLp j * gw z.2)) z (0, EuclideanSpace.single j 1)
      unfold HasLineDerivAt; simp only [Prod.smul_mk, smul_zero, Prod.fst_add, add_zero, Prod.snd_add]
      --> ⊢ HasDerivAt (fun t => gw z.1 * (-1 / 2 * gw (z.2 + t • EuclideanSpace.single j 1))) (gw z.1 * (z.2.ofLp j * gw z.2)) 0
      refine (((((hasDerivAt_id' (0 : ℝ)).smul_const (EuclideanSpace.single j (1 : ℝ))).const_add z.2).norm_sq.neg.exp.const_mul (-1 / 2)).const_mul (gw z.1)).congr_deriv ?_
      --> ⊢ gw z.1 * (-1 / 2 * (rexp ((-fun x => ‖z.2 + x • EuclideanSpace.single j 1‖ ^ 2) 0) * -(2 * ⟪z.2 + 0 • EuclideanSpace.single j 1, 1 • EuclideanSpace.single j 1⟫))) = gw z.1 * (z.2.ofLp j * gw z.2)
      simp [gw, EuclideanSpace.inner_single_right]; /-> ⊢ -(rexp (-‖z.1‖ ^ 2) * (-1 / 2 * (rexp (-‖z.2‖ ^ 2) * (2 * z.2.ofLp j)))) = rexp (-‖z.1‖ ^ 2) * (z.2.ofLp j * rexp (-‖z.2‖ ^ 2)) -/ ring
  exact h1
/-- The correlation of `u` with itself, when the coordinates where `p` is 1 are rotated into an independent copy. -/
def hh (p : Fin 3 × Fin 3 → ℝ) (u : X → ℝ) (θ : ℝ) : ℝ := Ex fun z => u z.1 * u (rot (fun j => θ * p j) z).1
lemma hh_zero (p) (u : X → ℝ) : hh p u 0 = Ex fun z => u z.1 * u z.1 := by
  have r0 (z) : (rot (fun _ => 0) z).1 = z.1 := by ext; /-> i✝ : Fin 3 × Fin 3  ⊢ ((rot fun x => 0) z).1.ofLp i✝ = z.1.ofLp i✝ -/ simp [rot1]
  --> r0 : ∀ (z : X × X), ((rot fun x => 0) z).1 = z.1
  simp [hh, r0]
lemma Ex_le {v : X → ℝ} (hp : Dec v) (a) : (Ex fun z => v z.1 * v (rot a z).1) ≤ Ex fun z => v z.1 * v z.1 := by
  have cr : Continuous fun z => (rot a z).1 := by fun_prop
  have h2 := Ex_rot a fun z => v z.1 * v z.1
  --> h2 : (Ex fun z => v ((rot a) z).1 * v ((rot a) z).1) = Ex fun z => v z.1 * v z.1
  have i1 := Ex_int continuous_fst continuous_fst hp hp gw_dec
  --> i1 : Integrable (fun z => v z.1 * v z.1 * (gw z.1 * gw z.2)) (volume.prod volume)
  have i2 := Ex_int cr cr hp hp gw_dec
  --> i2 : Integrable (fun z => v ((rot a) z).1 * v ((rot a) z).1 * (gw z.1 * gw z.2)) (volume.prod volume)
  have := integral_mono ((Ex_int continuous_fst cr hp hp gw_dec).const_mul 2) (i1.add i2) fun z => by
    --> z : X × X
    --> ⊢ 2 * (v z.1 * v ((rot a) z).1 * (gw z.1 * gw z.2)) ≤ ((fun z => v z.1 * v z.1 * (gw z.1 * gw z.2)) + fun z => v ((rot a) z).1 * v ((rot a) z).1 * (gw z.1 * gw z.2)) z
    have : 0 ≤ (v z.1 - v (rot a z).1) ^ 2 * (gw z.1 * gw z.2) := by unfold gw; /-> ⊢ 0 ≤ (v z.1 - v ((rot a) z).1) ^ 2 * (rexp (-‖z.1‖ ^ 2) * rexp (-‖z.2‖ ^ 2)) -/ positivity
    simp only [Pi.add_apply]; /-> ⊢ … ≤ v z.1 * v z.1 * (gw z.1 * gw z.2) + … -/ linarith
  --> this : ∫ (x : X × X), 2 * (v x.1 * v ((rot a) x).1 * (gw x.1 * gw x.2)) ∂volume.prod volume ≤ ∫ (x : X × X), ((fun z => v z.1 * v z.1 * (gw z.1 * gw z.2)) + fun z => v ((rot a) z).1 * v ((rot a) z).1 * (gw z.1 * gw z.2)) x ∂volume.prod volume
  rw [integral_const_mul, integral_add' i1 i2] at this
  --> this : 2 * ∫ (a_1 : X × X), v a_1.1 * v ((rot a) a_1).1 * (gw a_1.1 * gw a_1.2) ∂volume.prod volume ≤ ∫ (a : X × X), v a.1 * v a.1 * (gw a.1 * gw a.2) ∂volume.prod volume + ∫ (a_1 : X × X), v ((rot a) a_1).1 * v ((rot a) a_1).1 * (gw a_1.1 * gw a_1.2) ∂volume.prod volume
  unfold Ex at *; /-> h2 : ∫ (z : X × X), (fun z => v ((rot a) z).1 * v ((rot a) z).1) z * (gw z.1 * gw z.2) ∂volume.prod volume = ∫ (z : X × X), (fun z => v z.1 * v z.1) z * (gw z.1 * gw z.2) ∂volume.prod volume  ⊢ ∫ (z : X × X), (fun z => v z.1 * v ((rot a) z).1) z * (gw z.1 * gw z.2) ∂volume.prod volume ≤ ∫ (z : X × X), (fun z => v z.1 * v z.1) z * (gw z.1 * gw z.2) ∂volume.prod volume -/ linarith

lemma hh_der {u : X → ℝ} (hu : Nice u) (p : Fin 3 × Fin 3 → ℝ) (hp : ∀ j, p j = 0 ∨ p j = 1) (θ : ℝ) :
    HasDerivAt (hh p u) (-sin θ * ((∑ j, p j * hh p (pd u j) θ) / 2)) θ := by
  have hd (j) : Dec (pd u j) := hu.3 _
  have c1 := hu.2.1; have c2 (j) := (hd j).1; have c3 := gw_dec.1
  --> c1 : Continuous u;  c2 : ∀ (j : Fin 3 × Fin 3), Continuous (pd u j);  c3 : Continuous gw
  have cr (a) : Continuous fun z => (rot a z).1 := by fun_prop
  obtain ⟨C, hC⟩ := hu.2.bound
  --> C : ℝ;  hC : ∀ (x : X), |u x| ≤ C
  choose D hD using fun j => (hd j).bound
  --> D : Fin 3 × Fin 3 → ℝ;  hD : ∀ (j : Fin 3 × Fin 3) (x : X), |pd u j x| ≤ D j
  have key (θ : ℝ) : HasDerivAt (fun θ => Ex fun z => u z.1 * u (rot (fun j => θ * p j) z).1)
      (Ex fun z => u z.1 * ∑ j, -p j * pd u j (rot (fun j => θ * p j) z).1 * (rot (fun j => θ * p j) z).2 j) θ := by
    refine (hasDerivAt_integral_of_dominated_loc_of_deriv_le (s := Set.univ) (μ := volume.prod volume)
      (F := fun θ z => u z.1 * u (rot (fun j => θ * p j) z).1 * (gw z.1 * gw z.2))
      (F' := fun θ z => (u z.1 * ∑ j, -p j * pd u j (rot (fun j => θ * p j) z).1 * (rot (fun j => θ * p j) z).2 j) * (gw z.1 * gw z.2))
      (bound := fun z : X × X => (C * ∑ j, ‖-p j‖ * D j * (1 * ‖z.1 j‖ + 1 * ‖z.2 j‖)) * ‖gw z.1 * gw z.2‖) univ_mem
      (.of_forall fun _ => (Ex_int continuous_fst (cr _) hu.2 hu.2 gw_dec).1) (Ex_int continuous_fst (cr _) hu.2 hu.2 gw_dec)
      (Continuous.aestronglyMeasurable (by fun_prop)) (.of_forall fun z t _ => ?_) ?_ (.of_forall fun z t _ => ?_)).2
    --> z : X × X;  t : ℝ;  x✝ : t ∈ Set.univ
    --> ⊢ ‖(u z.1 * ∑ j, -p j * pd u j ((rot fun j => t * p j) z).1 * ((rot fun j => t * p j) z).2.ofLp j) * (gw z.1 * gw z.2)‖ ≤ (C * ∑ j, ‖-p j‖ * D j * (1 * ‖z.1.ofLp j‖ + 1 * ‖z.2.ofLp j‖)) * ‖gw z.1 * gw z.2‖
    · exact norm_mul_le_of_le (norm_mul_le_of_le (hC _) (norm_sum_le_of_le _ fun j _ => norm_mul_le_of_le (norm_mul_le_of_le le_rfl (hD j _))
        (norm_sub_le_of_le (norm_mul_le_of_le (abs_sin_le_one _) le_rfl) (norm_mul_le_of_le (abs_cos_le_one _) le_rfl)))) le_rfl
    --> ⊢ Integrable (fun z => (C * ∑ j, ‖-p j‖ * D j * (1 * ‖z.1.ofLp j‖ + 1 * ‖z.2.ofLp j‖)) * ‖gw z.1 * gw z.2‖) (volume.prod volume)
    · simp only [Finset.mul_sum, Finset.sum_mul]
      --> ⊢ Integrable (fun z => ∑ i, C * (‖-p i‖ * D i * (1 * ‖z.1.ofLp i‖ + 1 * ‖z.2.ofLp i‖)) * ‖gw z.1 * gw z.2‖) (volume.prod volume)
      refine integrable_finset_sum _ fun j _ => ((((gw_dec.coord j).int.mul_prod gw_dec.int).norm.add (gw_dec.int.mul_prod (gw_dec.coord j).int).norm).const_mul (C * (‖-p j‖ * D j))).congr (.of_forall fun z => ?_)
      --> j : Fin 3 × Fin 3;  x✝ : j ∈ univ;  z : X × X
      --> ⊢ (fun x => C * (‖-p j‖ * D j) * ((fun a => ‖a.1.ofLp j * gw a.1 * gw a.2‖) + fun a => ‖gw a.1 * (a.2.ofLp j * gw a.2)‖) x) z = (fun z => C * (‖-p j‖ * D j * (1 * ‖z.1.ofLp j‖ + 1 * ‖z.2.ofLp j‖)) * ‖gw z.1 * gw z.2‖) z
      simp only [Pi.add_apply, norm_mul]; /-> ⊢ C * (‖-p j‖ * D j) * (‖z.1.ofLp j‖ * ‖gw z.1‖ * ‖gw z.2‖ + ‖gw z.1‖ * (‖z.2.ofLp j‖ * ‖gw z.2‖)) = … * (‖gw z.1‖ * ‖gw z.2‖) -/ ring
    --> z : X × X;  t : ℝ;  x✝ : t ∈ Set.univ
    --> ⊢ HasDerivAt (fun x => u z.1 * u ((rot fun j => x * p j) z).1 * (gw z.1 * gw z.2)) ((u z.1 * ∑ j, -p j * pd u j ((rot fun j => t * p j) z).1 * ((rot fun j => t * p j) z).2.ofLp j) * (gw z.1 * gw z.2)) t
    · have e (t : ℝ) : (rot (fun j => t * p j) z).1 = ∑ j, (cos (t * p j) * z.1 j + sin (t * p j) * z.2 j) • EuclideanSpace.single j (1 : ℝ) := by
        ext i; /-> i : Fin 3 × Fin 3  ⊢ ((rot fun j => t * p j) z).1.ofLp i = (∑ j, …).ofLp i -/ simp [rot1, Pi.single_apply]
      have d := HasDerivAt.fun_sum (u := univ) fun j _ => (((((hasDerivAt_id' t).mul_const (p j)).cos.mul_const (z.1 j)).fun_add
        (((hasDerivAt_id' t).mul_const (p j)).sin.mul_const (z.2 j))).smul_const (EuclideanSpace.single j (1 : ℝ)))
      --> d : HasDerivAt (fun y => ∑ i, (cos (y * p i) * z.1.ofLp i + sin (y * p i) * z.2.ofLp i) • EuclideanSpace.single i 1) (∑ i, (-sin (t * p i) * (1 * p i) * z.1.ofLp i + cos (t * p i) * (1 * p i) * z.2.ofLp i) • EuclideanSpace.single i 1) t
      simp only [← e] at d
      --> d : HasDerivAt (fun y => ((rot fun j => y * p j) z).1) (∑ x, (-sin (t * p x) * (1 * p x) * z.1.ofLp x + cos (t * p x) * (1 * p x) * z.2.ofLp x) • EuclideanSpace.single x 1) t
      refine ((((hu.diff _).hasFDerivAt.comp_hasDerivAt t d).congr_deriv ?_).const_mul (u z.1)).mul_const _
      --> ⊢ (fderiv ℝ u ((rot fun j => t * p j) z).1) (∑ x, (-sin (t * p x) * (1 * p x) * z.1.ofLp x + cos (t * p x) * (1 * p x) * z.2.ofLp x) • EuclideanSpace.single x 1) = …
      simp only [map_sum, map_smul, rot2, pd, smul_eq_mul]; /-> ⊢ ∑ x, … * (fderiv ℝ u ((rot fun j => t * p j) z).1) (EuclideanSpace.single x 1) = ∑ j, -p j * (fderiv ℝ u ((rot fun j => t * p j) z).1) (EuclideanSpace.single j 1) * (sin (t * p j) * z.1.ofLp j - cos (t * p j) * z.2.ofLp j) -/ exact sum_congr rfl fun j _ => by ring
  refine (key θ).congr_deriv ?_
  --> ⊢ (Ex fun z => u z.1 * ∑ j, -p j * pd u j ((rot fun j => θ * p j) z).1 * ((rot fun j => θ * p j) z).2.ofLp j) = -sin θ * ((∑ j, p j * hh p (pd u j) θ) / 2)
  rw [← Ex_rot fun j => θ * p j]; simp only [rot_rot]
  --> ⊢ (Ex fun z => u ((rot fun j => θ * p j) z).1 * ∑ x, -p x * pd u x z.1 * z.2.ofLp x) = …
  have : (Ex fun z => u (rot (fun j => θ * p j) z).1 * ∑ j, -p j * pd u j z.1 * z.2 j) = ∑ j, -p j * Ex fun z => pd u j z.1 * u (rot (fun j => θ * p j) z).1 * z.2 j := by
    simp only [Ex, ← integral_const_mul]
    --> ⊢ ∫ (z : X × X), (u ((rot fun j => θ * p j) z).1 * ∑ x, -p x * pd u x z.1 * z.2.ofLp x) * (gw z.1 * gw z.2) ∂volume.prod volume = ∑ j, ∫ (a : X × X), -p j * (pd u j a.1 * u ((rot fun j => θ * p j) a).1 * a.2.ofLp j * (gw a.1 * gw a.2)) ∂volume.prod volume
    rw [← integral_finset_sum _ fun j _ => ((Ex_int continuous_fst (cr fun j => θ * p j) (hd j) hu.2 (gw_dec.coord j)).const_mul (-p j)).congr (.of_forall fun z => by ring)]
    --> ⊢ … = ∫ (a : X × X), ∑ i, -p i * (pd u i a.1 * u ((rot fun j => θ * p j) a).1 * a.2.ofLp i * (gw a.1 * gw a.2)) ∂volume.prod volume
    simp only [Finset.mul_sum, Finset.sum_mul]; congr; ext z; congr; ext j; /-> z : X × X;  j : Fin 3 × Fin 3  ⊢ u ((rot fun j => θ * p j) z).1 * (-p j * pd u j z.1 * z.2.ofLp j) * (gw z.1 * gw z.2) = -p j * (pd u j z.1 * u ((rot fun j => θ * p j) z).1 * z.2.ofLp j * (gw z.1 * gw z.2)) -/ ring
  rw [this, sum_div, Finset.mul_sum]
  --> ⊢ (∑ j, -p j * Ex fun z => pd u j z.1 * u ((rot fun j => θ * p j) z).1 * z.2.ofLp j) = ∑ i, -sin θ * (p i * hh p (pd u i) θ / 2)
  refine sum_congr rfl fun j _ => ?_
  --> j : Fin 3 × Fin 3;  x✝ : j ∈ univ  ⊢ (-p j * …) = -sin θ * (p j * hh p (pd u j) θ / 2)
  rw [Ex_step hu, hh]; rcases hp j with h | h <;> rw [h]; simp; rw [mul_one]; /-> h : p j = 1  ⊢ -1 * (sin θ / 2 * Ex fun z => pd u j z.1 * pd u j ((rot fun j => θ * p j) z).1) = -sin θ * ((1 * Ex fun z => pd u j z.1 * pd u j ((rot fun j => θ * p j) z).1) / 2) -/ ring

lemma cos_comp {f k : ℝ → ℝ} (hd : ∀ θ, HasDerivAt f (-sin θ * k θ) θ) {a b : ℝ} (ha : 0 ≤ a) (hab : a < b) (hb : b ≤ π / 2) :
    ∃ θ ∈ Set.Ioo a b, f a - f b = (cos a - cos b) * k θ := by
  obtain ⟨θ, h, H⟩ := exists_ratio_hasDerivAt_eq_ratio_slope f _ hab (fun θ _ => (hd θ).continuousAt.continuousWithinAt) (fun θ _ => hd θ)
    cos _ continuous_cos.continuousOn fun θ _ => hasDerivAt_cos θ
  --> θ : ℝ;  h : θ ∈ Set.Ioo a b;  H : (cos b - cos a) * (-sin θ * k θ) = (f b - f a) * -sin θ
  exact ⟨θ, h, mul_left_cancel₀ (sin_pos_of_pos_of_lt_pi (ha.trans_lt h.1) (by linarith [h.2, pi_pos])).ne' (by linarith)⟩
/-- The Gaussian Poincaré inequality. -/
lemma poincare {u : X → ℝ} (hu : Nice u) (p : Fin 3 × Fin 3 → ℝ) (hp : ∀ j, p j = 0 ∨ p j = 1) :
    2 * (hh p u 0 - hh p u (π / 2)) ≤ ∑ j, p j * hh p (pd u j) 0 := by
  obtain ⟨θ, -, H⟩ := cos_comp (hh_der hu p hp) le_rfl pi_div_two_pos le_rfl
  --> θ : ℝ;  H : hh p u 0 - hh p u (π / 2) = (cos 0 - cos (π / 2)) * ((∑ j, p j * hh p (pd u j) θ) / 2)
  rw [H, cos_zero, cos_pi_div_two, sub_zero, one_mul, mul_div_cancel₀ _ two_ne_zero]
  --> ⊢ ∑ j, p j * hh p (pd u j) θ ≤ ∑ j, p j * hh p (pd u j) 0
  exact sum_le_sum fun j _ => mul_le_mul_of_nonneg_left (hh_zero p _ ▸ Ex_le (hu.3 _) _) (by rcases hp j with h | h <;> simp [h])

lemma hh_pos {v : X → ℝ} (hv : Dec v) {θ : ℝ} (h0 : 0 < θ) (h1 : θ < π / 2) : 0 ≤ hh 1 v θ := by
  have hs := sin_pos_of_pos_of_lt_pi h0 (by linarith [pi_pos])
  --> hs : 0 < sin θ
  have hc := cos_pos_of_mem_Ioo ⟨by linarith, h1⟩
  --> hc : 0 < cos θ
  have r (z) : (rot (fun j => θ * (1 : Fin 3 × Fin 3 → ℝ) j) z).1 = cos θ • z.1 + sin θ • z.2 := by ext; /-> i✝ : Fin 3 × Fin 3  ⊢ ((rot fun j => θ * 1 j) z).1.ofLp i✝ = (cos θ • z.1 + sin θ • z.2).ofLp i✝ -/ simp [rot1]
  have g0 := gw_dec.1
  --> g0 : Continuous gw
  let K (z : X × X) := gw z.1 * gw ((sin θ)⁻¹ • (z.2 - cos θ • z.1)) * (v z.1 * v z.2)
  obtain ⟨C, hC⟩ := gw_dec.bound
  --> C : ℝ;  hC : ∀ (x : X), |gw x| ≤ C
  have iK : Integrable K (volume.prod volume) := (hv.int.mul_prod hv.int).bdd_mul (Continuous.aestronglyMeasurable (by fun_prop)) (.of_forall fun z => norm_mul_le_of_le (hC _) (hC _))
  have e1 : hh 1 v θ = |(sin θ ^ Module.finrank ℝ X)⁻¹| * ∫ z, K z ∂(volume.prod volume) := by
    rw [hh, Ex, integral_prod _ (Ex_int continuous_fst (by fun_prop) hv hv gw_dec), integral_prod _ iK, ← integral_const_mul]; congr; ext x
    --> x : X
    --> ⊢ ∫ (y : X), v (x, y).1 * v ((rot fun j => θ * 1 j) (x, y)).1 * (gw (x, y).1 * gw (x, y).2) = |(sin θ ^ Module.finrank ℝ X)⁻¹| * ∫ (y : X), K (x, y)
    rw [← integral_add_left_eq_self (fun y => K (x, y)) (cos θ • x), ← smul_eq_mul, ← Measure.integral_comp_smul]; congr; ext y
    --> y : X
    --> ⊢ v (x, y).1 * v ((rot fun j => θ * 1 j) (x, y)).1 * (gw (x, y).1 * gw (x, y).2) = K (x, cos θ • x + sin θ • y)
    simp only [r, K, add_sub_cancel_left, inv_smul_smul₀ hs.ne']; /-> ⊢ v x * v (cos θ • x + sin θ • y) * (gw x * gw y) = gw x * gw y * (v x * v (cos θ • x + sin θ • y)) -/ ring
  obtain ⟨m, hm⟩ : ∃ m : ℝ, m ^ 2 = cos θ / sin θ ^ 2 := ⟨_, sq_sqrt (by positivity)⟩
  have iJ : Integrable (fun q : (X × X) × X => K q.1 * gw (q.2 - m • (q.1.1 + q.1.2))) ((volume.prod volume).prod volume) := by
    refine (integrable_prod_iff (iK.1.comp_fst.mul (Continuous.aestronglyMeasurable (by fun_prop)))).2
      ⟨.of_forall fun z => (gw_dec.int.comp_sub_right (m • (z.1 + z.2))).const_mul (K z), ?_⟩
    --> ⊢ Integrable (fun x => ∫ (y : X), ‖((fun z => K z.1) * fun q => gw (q.2 - m • (q.1.1 + q.1.2))) (x, y)‖) (volume.prod volume)
    simp only [Pi.mul_apply, norm_mul, integral_const_mul, integral_sub_right_eq_self fun y => ‖gw y‖]; /-> ⊢ Integrable (fun x => ‖K x‖ * ∫ (x : X), ‖gw x‖ ∂volume) (volume.prod volume) -/ exact iK.norm.mul_const _
  have e2 := integral_integral_swap (f := fun (z : X × X) t => K z * gw (t - m • (z.1 + z.2))) iJ
  --> e2 : ∫ (x : X × X), ∫ (y : X), K x * gw (y - m • (x.1 + x.2)) ∂volume ∂volume.prod volume = ∫ (y : X), ∫ (x : X × X), K x * gw (y - m • (x.1 + x.2)) ∂volume.prod volume ∂volume
  simp only [integral_const_mul, integral_sub_right_eq_self gw, integral_mul_const] at e2
  --> e2 : (∫ (a : X × X), K a ∂volume.prod volume) * ∫ (x : X), gw x ∂volume = …
  rw [e1]; refine mul_nonneg (abs_nonneg _) (nonneg_of_mul_nonneg_left ?_ gw_int)
  --> ⊢ 0 ≤ (∫ (z : X × X), K z ∂volume.prod volume) * ∫ (x : X), gw x
  rw [e2]; refine integral_nonneg fun t => ?_
  --> t : X  ⊢ 0 t ≤ ∫ (x : X × X), K x * gw (t - m • (x.1 + x.2)) ∂volume.prod volume
  refine (mul_self_nonneg (∫ x, v x * exp (-(1 / sin θ ^ 2 + m ^ 2) * ‖x‖ ^ 2 - ‖t‖ ^ 2 / 2 + 2 * m * ⟪t, x⟫))).trans_eq ?_
  --> ⊢ (∫ (x : X), v x * rexp (-(1 / sin θ ^ 2 + m ^ 2) * ‖x‖ ^ 2 - ‖t‖ ^ 2 / 2 + 2 * m * ⟪t, x⟫)) * ∫ (x : X), v x * rexp (-(1 / sin θ ^ 2 + m ^ 2) * ‖x‖ ^ 2 - ‖t‖ ^ 2 / 2 + 2 * m * ⟪t, x⟫) = …
  rw [← integral_prod_mul]; congr; ext z
  --> z : X × X
  --> ⊢ v z.1 * rexp (-(1 / sin θ ^ 2 + m ^ 2) * ‖z.1‖ ^ 2 - ‖t‖ ^ 2 / 2 + 2 * m * ⟪t, z.1⟫) * (v z.2 * rexp (-(1 / sin θ ^ 2 + m ^ 2) * ‖z.2‖ ^ 2 - ‖t‖ ^ 2 / 2 + 2 * m * ⟪t, z.2⟫)) = K z * gw (t - m • (z.1 + z.2))
  simp only [K, gw]; rw [mul_mul_mul_comm, mul_right_comm _ (v _ * _), mul_comm]; simp only [← exp_add]; congr 2
  --> ⊢ … + 2 * m * ⟪t, z.1⟫ + … = -‖z.1‖ ^ 2 + -‖(sin θ)⁻¹ • (z.2 - cos θ • z.1)‖ ^ 2 + -‖t - m • (z.1 + z.2)‖ ^ 2
  simp only [norm_smul, mul_pow, norm_sub_sq_real, norm_add_sq_real, real_inner_smul_right, inner_add_right, norm_eq_abs, sq_abs, hm, cos_sq', real_inner_comm z.1 z.2]
  --> ⊢ -(1 / sin θ ^ 2 + cos θ / sin θ ^ 2) * ‖z.1‖ ^ 2 - ‖t‖ ^ 2 / 2 + 2 * m * ⟪t, z.1⟫ + (-(1 / sin θ ^ 2 + cos θ / sin θ ^ 2) * ‖z.2‖ ^ 2 - ‖t‖ ^ 2 / 2 + 2 * m * ⟪t, z.2⟫) = -‖z.1‖ ^ 2 + -((sin θ)⁻¹ ^ 2 * (‖z.2‖ ^ 2 - 2 * (cos θ * ⟪z.1, z.2⟫) + (1 - sin θ ^ 2) * ‖z.1‖ ^ 2)) + -(‖t‖ ^ 2 - 2 * (m * (⟪t, z.1⟫ + ⟪t, z.2⟫)) + cos θ / sin θ ^ 2 * (‖z.1‖ ^ 2 + 2 * ⟪z.1, z.2⟫ + ‖z.2‖ ^ 2))
  field_simp; /-> ⊢ -((1 + cos θ) * ‖z.1‖ ^ 2 * 2) - sin θ ^ 2 * ‖t‖ ^ 2 + sin θ ^ 2 * 2 ^ 2 * m * ⟪t, z.1⟫ + (-((1 + cos θ) * 2 * ‖z.2‖ ^ 2) - sin θ ^ 2 * ‖t‖ ^ 2 + sin θ ^ 2 * 2 ^ 2 * m * ⟪t, z.2⟫) = 2 * (-(sin θ ^ 2 * ‖z.1‖ ^ 2) + -(‖z.2‖ ^ 2 - cos θ * 2 * ⟪z.1, z.2⟫ + ‖z.1‖ ^ 2 * (1 - sin θ ^ 2)) + -(sin θ ^ 2 * (‖t‖ ^ 2 - 2 * m * (⟪t, z.1⟫ + ⟪t, z.2⟫)) + cos θ * …)) -/ ring

lemma Test.pd {u : X → ℝ} (h : Test u) (j) : Test (pd u j) := ⟨(h.1.fderiv_right (by simp)).clm_apply contDiff_const, h.2.fderiv_apply ℝ _⟩
lemma hh_end (u : X → ℝ) : hh 1 u (π / 2) = (∫ x, u x * gw x) ^ 2 := by
  have r (z) : (rot (fun j => π / 2 * (1 : Fin 3 × Fin 3 → ℝ) j) z).1 = z.2 := by ext; /-> i✝ : Fin 3 × Fin 3  ⊢ ((rot fun j => π / 2 * 1 j) z).1.ofLp i✝ = z.2.ofLp i✝ -/ simp [rot1]
  rw [sq, ← integral_prod_mul, hh, Ex]; congr; ext z; rw [r]; /-> z : X × X  ⊢ u z.1 * u z.2 * (gw z.1 * gw z.2) = u z.1 * gw z.1 * (u z.2 * gw z.2) -/ ring
lemma int_odd {f : X → ℝ} (h : ∀ x, f (-x) = -f x) : ∫ x, f x = 0 :=
  CharZero.eq_neg_self_iff.1 (by rw [← integral_neg, ← integral_neg_eq_self]; /-> ⊢ ∫ (x : X), f (-x) = ∫ (a : X), -f a -/ simp only [h])
lemma der_neg {f : X → ℝ} (hf : Nice f) {c : ℝ} (h : ∀ x, f (-x) = c * f x) (x v : X) : fderiv ℝ f (-x) v = -c * fderiv ℝ f x v := by
  have d : HasFDerivAt (fun x => f (-x)) _ x := (hf.diff _).hasFDerivAt.comp x (hasFDerivAt_id x).fun_neg
  --> d : HasFDerivAt (fun x => f (-x)) (fderiv ℝ f (-x) ∘SL (-ContinuousLinearMap.id ℝ X)) x
  have := congrArg (· v) d.fderiv
  --> this : (fderiv ℝ (fun x => f (-x)) x) v = (fderiv ℝ f (-x) ∘SL (-ContinuousLinearMap.id ℝ X)) v
  simp [h, fderiv_const_mul (hf.diff _)] at this; /-> this : c * (fderiv ℝ f x) v = -(fderiv ℝ f (-x)) v -/ linarith
/-- For an even function the gap is twice as large. -/
lemma poincare_even {u : X → ℝ} (hu : Test u) (he : ∀ x, u (-x) = u x) : 4 * (hh 1 u 0 - hh 1 u (π / 2)) ≤ ∑ j, 1 * hh 1 (pd u j) 0 := by
  have D {v} (hv : Test v) (θ) : HasDerivAt (hh 1 v) (-sin θ * ((∑ j, hh 1 (pd v j) θ) / 2)) θ := by simpa only [Pi.one_apply, one_mul] using hh_der hv.nice 1 (fun _ => .inr rfl) θ
  have anti {v} (hv : Test v) {a b} (ha : 0 ≤ a) (hab : a < b) (hb : b ≤ π / 2) : hh 1 v b ≤ hh 1 v a := by
    obtain ⟨θ, h, H⟩ := cos_comp (D hv) ha hab hb
    --> θ : ℝ;  h : θ ∈ Set.Ioo a b;  H : hh 1 v a - hh 1 v b = (cos a - cos b) * ((∑ j, hh 1 (pd v j) θ) / 2)
    rw [← sub_nonneg, H]
    --> ⊢ 0 ≤ (cos a - cos b) * ((∑ j, hh 1 (pd v j) θ) / 2)
    exact mul_nonneg (sub_nonneg.2 (cos_le_cos_of_nonneg_of_le_pi ha (by linarith [pi_pos]) hab.le))
      (div_nonneg (sum_nonneg fun j _ => hh_pos (hv.pd j).nice.2 (ha.trans_lt h.1) (h.2.trans_le hb)) zero_le_two)
  have geb (j) {θ} (h0 : 0 < θ) (h1 : θ < π / 2) : hh 1 (pd u j) θ ≤ cos θ * hh 1 (pd u j) 0 := by
    obtain ⟨a, ha, A⟩ := cos_comp (D (hu.pd j)) le_rfl h0 h1.le
    --> a : ℝ;  ha : a ∈ Set.Ioo 0 θ
    --> A : hh 1 (pd u j) 0 - hh 1 (pd u j) θ = (cos 0 - cos θ) * ((∑ j_1, hh 1 (pd (pd u j) j_1) a) / 2)
    obtain ⟨b, hb, B⟩ := cos_comp (D (hu.pd j)) h0.le h1 le_rfl
    --> b : ℝ;  hb : b ∈ Set.Ioo θ (π / 2)
    --> B : hh 1 (pd u j) θ - hh 1 (pd u j) (π / 2) = (cos θ - cos (π / 2)) * ((∑ j_1, hh 1 (pd (pd u j) j_1) b) / 2)
    rw [hh_end, int_odd fun x => by simp [pd, gw, der_neg hu.nice (c := 1) (by simpa using he)], cos_pi_div_two] at B
    --> B : hh 1 (pd u j) θ - 0 ^ 2 = (cos θ - 0) * ((∑ j_1, hh 1 (pd (pd u j) j_1) b) / 2)
    have k := sum_le_sum (s := univ) fun i _ => anti ((hu.pd j).pd i) ha.1.le (ha.2.trans hb.1) hb.2.le
    --> k : ∑ i, hh 1 (pd (pd u j) i) b ≤ ∑ i, hh 1 (pd (pd u j) i) a
    have := mul_le_mul_of_nonneg_left k (mul_nonneg (cos_pos_of_mem_Ioo ⟨by linarith, h1⟩).le (sub_nonneg.2 (cos_le_one θ)))
    --> this : cos θ * (1 - cos θ) * ∑ i, hh 1 (pd (pd u j) i) b ≤ cos θ * (1 - cos θ) * ∑ i, hh 1 (pd (pd u j) i) a
    rw [cos_zero] at A; /-> A : hh 1 (pd u j) 0 - hh 1 (pd u j) θ = (1 - cos θ) * ((∑ j_1, hh 1 (pd (pd u j) j_1) a) / 2) -/ linear_combination this / 2 - cos θ * A + (1 - cos θ) * B
  simp only [one_mul]
  --> ⊢ 4 * (hh 1 u 0 - hh 1 u (π / 2)) ≤ ∑ x, hh 1 (pd u x) 0
  obtain ⟨θ, h, H⟩ := cos_comp (k := fun θ => (∑ j, hh 1 (pd u j) θ - cos θ * ∑ j, hh 1 (pd u j) 0) / 2)
    (fun θ => ((D hu θ).fun_sub (((hasDerivAt_cos θ).fun_pow 2).mul_const ((∑ j, hh 1 (pd u j) 0) / 4))).congr_deriv (by norm_num; ring)) le_rfl pi_div_two_pos le_rfl
  --> θ : ℝ;  h : θ ∈ Set.Ioo 0 (π / 2)
  --> H : hh 1 u 0 - cos 0 ^ 2 * ((∑ j, hh 1 (pd u j) 0) / 4) - (hh 1 u (π / 2) - cos (π / 2) ^ 2 * ((∑ j, hh 1 (pd u j) 0) / 4)) = (cos 0 - cos (π / 2)) * ((∑ j, hh 1 (pd u j) θ - cos θ * ∑ j, hh 1 (pd u j) 0) / 2)
  have := sum_le_sum (s := univ) fun j _ => geb j h.1 h.2
  --> this : ∑ i, hh 1 (pd u i) θ ≤ ∑ i, cos θ * hh 1 (pd u i) 0
  rw [← Finset.mul_sum] at this; rw [cos_zero, cos_pi_div_two] at H; /-> H : hh 1 u 0 - 1 ^ 2 * ((∑ j, hh 1 (pd u j) 0) / 4) - (hh 1 u (π / 2) - 0 ^ 2 * ((∑ j, hh 1 (pd u j) 0) / 4)) = (1 - 0) * …;  this : ∑ i, hh 1 (pd u i) θ ≤ cos θ * ∑ i, hh 1 (pd u i) 0 -/ linarith

def ho (w e : V3) (F : X → ℝ) : ℝ := Kn w F F + Pt (fun x => ‖vc e x‖ ^ 2) F F - 3 * Pt (fun _ => 1) F F
lemma wt_sq (e : V3) : Wt fun x => ‖vc e x‖ ^ 2 := fun f h => by simpa [sq, mul_assoc] using ((h.dist e).dist e).int
def ug (F : X → ℝ) (x : X) : ℝ := exp (‖x‖ ^ 2 * (1 / 2)) * F x
lemma Test.ug {F : X → ℝ} (hF : Test F) : Test (ug F) := ⟨(((contDiff_norm_sq ℝ).mul contDiff_const).exp).mul hF.1, hF.2.mul_left⟩
lemma oscillator {F : X → ℝ} (hF : Test F) (p : V3) {n y : ℝ} (h : n * (hh (fun j => p j.1) (ug F) 0 - y) ≤ ∑ j, p j.1 * hh (fun j => p j.1) (pd (ug F) j) 0) :
    n * Pt (fun _ => 1) F F ≤ n * y / (∫ x, gw x) + ∑ i : Fin 3, p i * ho (un i) (un i) F := by
  simp only [hh_zero] at h
  --> h : n * ((Ex fun z => ug F z.1 * ug F z.1) - y) ≤ ∑ x, p x.1 * Ex fun z => pd (ug F) x z.1 * pd (ug F) x z.1
  have e0 (x : X) : exp (‖x‖ ^ 2 * (1 / 2)) * exp (‖x‖ ^ 2 * (1 / 2)) * gw x = 1 := by rw [gw, ← exp_add, ← exp_add, exp_eq_one_iff]; /-> ⊢ ‖x‖ ^ 2 * (1 / 2) + ‖x‖ ^ 2 * (1 / 2) + -‖x‖ ^ 2 = 0 -/ ring
  have e1 : Ex (fun z => ug F z.1 * ug F z.1) = Pt (fun _ => 1) F F * ∫ x, gw x := by
    rw [Ex_fst fun x => ug F x * ug F x]; congr 2; ext x; unfold ug; /-> x : X  ⊢ rexp (‖x‖ ^ 2 * (1 / 2)) * F x * (rexp (‖x‖ ^ 2 * (1 / 2)) * F x) * gw x = (fun x => 1) x * (F x * F x) -/ linear_combination F x ^ 2 * e0 x
  --> e1 : (Ex fun z => ug F z.1 * ug F z.1) = Pt (fun x => 1) F F * ∫ (x : X), gw x
  have e2 (j) : Ex (fun z => pd (ug F) j z.1 * pd (ug F) j z.1) = (∫ x, (pd F j x + x j * F x) * (pd F j x + x j * F x)) * ∫ x, gw x := by
    rw [Ex_fst fun x => pd (ug F) j x * pd (ug F) j x]; congr 2; ext x
    --> x : X
    --> ⊢ pd (ug F) j x * pd (ug F) j x * gw x = (pd F j x + x.ofLp j * F x) * (pd F j x + x.ofLp j * F x)
    have d : HasFDerivAt (ug F) _ x := ((hasFDerivAt_id x).norm_sq.mul_const (1 / 2 : ℝ)).exp.mul (hF.nice.diff x).hasFDerivAt
    --> d : HasFDerivAt (ug F) (rexp (‖id x‖ ^ 2 * (1 / 2)) • fderiv ℝ F x + F x • rexp (‖id x‖ ^ 2 * (1 / 2)) • (1 / 2) • 2 • (innerSL ℝ) (id x) ∘SL ContinuousLinearMap.id ℝ X) x
    have : pd (ug F) j x = exp (‖x‖ ^ 2 * (1 / 2)) * (pd F j x + x j * F x) := by simp [pd, d.fderiv, EuclideanSpace.inner_single_right]; /-> ⊢ rexp (‖x‖ ^ 2 * 2⁻¹) * (fderiv ℝ F x) (EuclideanSpace.single j 1) + F x * (rexp (‖x‖ ^ 2 * 2⁻¹) * x.ofLp j) = rexp (‖x‖ ^ 2 * 2⁻¹) * ((fderiv ℝ F x) (EuclideanSpace.single j 1) + x.ofLp j * F x) -/ ring
    rw [this]; /-> ⊢ rexp (‖x‖ ^ 2 * (1 / 2)) * (pd F j x + x.ofLp j * F x) * (rexp (‖x‖ ^ 2 * (1 / 2)) * (pd F j x + x.ofLp j * F x)) * gw x = … -/ linear_combination (pd F j x + x j * F x) ^ 2 * e0 x
  have e3 (i : Fin 3) : ∑ k, ∫ x, (pd F (i, k) x + x (i, k) * F x) * (pd F (i, k) x + x (i, k) * F x) = ho (un i) (un i) F := by
    have n := hF.nice
    --> h : n✝ * ((Ex fun z => ug F z.1 * ug F z.1) - y) ≤ ∑ x, p x.1 * Ex fun z => pd (ug F) x z.1 * pd (ug F) x z.1
    --> n : Nice F
    have d (j) : Dec fun x => pd F j x + x j * F x := (n.3 _).add (n.2.coord j)
    have c1 := n.2.1; have c2 (v) := (n.3 v).1
    --> c1 : Continuous F;  c2 : ∀ (v : X), Continuous fun x => (fderiv ℝ F x) v
    rw [← integral_finset_sum _ fun k _ => ((d _).mul (d _)).int]
    --> ⊢ ∫ (a : X), ∑ i_1, (pd F (i, i_1) a + a.ofLp (i, i_1) * F a) * (pd F (i, i_1) a + a.ofLp (i, i_1) * F a) = ho (un ↑i) (un ↑i) F
    refine (((((n.hasK n (un i)).add (n.hasP n (wt_sq (un i)))).sub ((n.hasP n wt_one).smul 3)).add
      (ibp0 (un i) (un i) (fun x => hF.hasG.mul hF.hasG) (by unfold grd; fun_prop) hF.2.mul_left)).congr (fun x => ?_) (add_zero _)).2
    --> x : X
    --> ⊢ ⟪grd (un ↑i) F x, grd (un ↑i) F x⟫ + ‖vc (un ↑i) x‖ ^ 2 * (F x * F x) - 3 * (1 * (F x * F x)) + (3 * un ↑i ⬝ᵥ un ↑i * (F x * F x) + ⟪vc (un ↑i) x, F x • grd (un ↑i) F x + F x • grd (un ↑i) F x⟫) = ∑ i_1, (pd F (i, i_1) x + x.ofLp (i, i_1) * F x) * (pd F (i, i_1) x + x.ofLp (i, i_1) * F x)
    have a1 (k) : dir (un i) k = EuclideanSpace.single (i, k) 1 := by ext ⟨j, l⟩; /-> j l : Fin 3  ⊢ (dir (un ↑i) k).ofLp (j, l) = (EuclideanSpace.single (i, k) 1).ofLp (j, l) -/ by_cases h : l = k <;> simp [dir, un, h, Fin.val_inj]
    have a2 (k) : vc (un i) x k = x (i, k) := by simp [vc, un, dotProduct, Fin.val_inj, cl]
    have a3 : un i ⬝ᵥ un i = 1 := by simp [un, dotProduct, Fin.val_inj]
    rw [inner_grd]; simp [PiLp.inner_apply, EuclideanSpace.norm_sq_eq, grd, a1, a2, a3, pd, Fin.sum_univ_three]; ring
  simp only [e1, e2, Fintype.sum_prod_type, ← Finset.mul_sum, ← Finset.sum_mul, e3] at h
  --> h : n * ((Pt (fun x => 1) F F * ∫ (x : X), gw x) - y) ≤ ∑ x, p x * (ho (un ↑x) (un ↑x) F * ∫ (x : X), gw x)
  simp only [← mul_assoc, ← Finset.sum_mul] at h
  --> h : n * ((Pt (fun x => 1) F F * ∫ (x : X), gw x) - y) ≤ (∑ i, p i * ho (un ↑i) (un ↑i) F) * ∫ (x : X), gw x
  rw [← sub_le_iff_le_add, le_div_iff₀ gw_int]; /-> ⊢ (n * Pt (fun x => 1) F F - ∑ i, p i * ho (un ↑i) (un ↑i) F) * ∫ (x : X), gw x ≤ n * y -/ linarith

lemma Test.act {F : X → ℝ} (h : Test F) {B : M3} (hB : B.det ≠ 0) : Test fun x => F (act B x) :=
  ⟨h.1.comp (LinearMap.toContinuousLinearMap (TQ.act B)).contDiff, h.2.comp_isClosedEmbedding (LinearMap.isClosedEmbedding_of_injective
    (LinearMap.ker_eq_bot.2 (Function.LeftInverse.injective (g := TQ.act B⁻¹) fun x => by rw [act_act, nonsing_inv_mul _ hB.isUnit, act_one])))⟩
lemma Pt_act {B : M3} (hB : B.det ≠ 0) (p f g : X → ℝ) : Pt (fun x => p (act B x)) (fun x => f (act B x)) (fun x => g (act B x)) = (|B.det| ^ 3)⁻¹ * Pt p f g :=
  integral_act hB fun x => p x * (f x * g x)
lemma ho_act {F : X → ℝ} (h : Test F) {B : M3} (hB : B.det ≠ 0) (w e : V3) : ho w (e ᵥ* B) (fun x => F (act B x)) = (|B.det| ^ 3)⁻¹ * ho (B *ᵥ w) e F := by
  have e1 (x) : vc (e ᵥ* B) x = vc e (act B x) := by simp only [vc, cl_act, dotProduct_mulVec]
  have e2 (x) : grd w (fun x => F (act B x)) x = grd (B *ᵥ w) F (act B x) := by
    have d : HasFDerivAt (fun x => F (act B x)) _ x := (h.nice.diff _).hasFDerivAt.comp x (LinearMap.toContinuousLinearMap (act B)).hasFDerivAt
    --> d : HasFDerivAt (fun x => F ((act B) x)) (fderiv ℝ F ((act B) x) ∘SL LinearMap.toContinuousLinearMap (act B)) x
    have a (w k l) : cl (dir w k) l = if l = k then w else 0 := by ext i; /-> i : Fin 3  ⊢ cl (dir w k) l i = (if l = k then w else 0) i -/ by_cases h : l = k <;> simp [cl, dir, h]
    have b (k) : act B (dir w k) = dir (B *ᵥ w) k := cl_ext fun l => by by_cases h : l = k <;> simp [cl_act, a, h]
    simp [grd, d.fderiv, b]
  simp only [ho, e1, Kn, e2, Pt_act hB fun x => ‖vc e x‖ ^ 2, Pt_act hB fun _ => 1, integral_act hB fun x => ⟪grd (B *ᵥ w) F x, grd (B *ᵥ w) F x⟫, smul_eq_mul]; /-> ⊢ ((|det B| ^ 3)⁻¹ * ∫ (x : X), ⟪grd (B *ᵥ w) F x, grd (B *ᵥ w) F x⟫) + (|det B| ^ 3)⁻¹ * Pt (fun x => ‖vc e x‖ ^ 2) F F - 3 * ((|det B| ^ 3)⁻¹ * Pt (fun x => 1) F F) = (|det B| ^ 3)⁻¹ * ((∫ (x : X), ⟪grd (B *ᵥ w) F x, grd (B *ᵥ w) F x⟫) + Pt (fun x => ‖vc e x‖ ^ 2) F F - 3 * Pt (fun x => 1) F F) -/ ring

/-- A function that is odd under exchange of the antiquarks has at least one quantum. -/
lemma odd_gap {F : X → ℝ} (hF : Test F) (ho' : ∀ x, F (fl 2 x) = -F x) {c : ℝ} (hc : c ≠ 0) : 2 * Pt (fun _ => 1) F F ≤ ho (c • un 1) (c⁻¹ • un 1) F := by
  have hB : (c • (1 : M3)).det ≠ 0 := by simp [hc]
  have a (x) : act (c • 1) x = c • x := cl_ext fun k => by rw [cl_act, smul_mulVec, one_mulVec]; /-> x : X;  k : Fin 3  ⊢ c • cl x k = cl (c • x) k -/ rfl
  have h := oscillator (hF.act hB) (un 1) (poincare (hF.act hB).ug.nice _ fun i => by unfold un; /-> i : Fin 3 × Fin 3  ⊢ (if ↑i.1 = 1 then 1 else 0) = 0 ∨ (if ↑i.1 = 1 then 1 else 0) = 1 -/ split_ifs <;> simp)
  --> h : (2 * Pt (fun x => 1) (fun x => F ((act (c • 1)) x)) fun x => F ((act (c • 1)) x)) ≤ (2 * hh (fun j => un 1 j.1) (ug fun x => F ((act (c • 1)) x)) (π / 2) / ∫ (x : X), gw x) + ∑ i, un 1 i * ho (un ↑i) (un ↑i) fun x => F ((act (c • 1)) x)
  rw [hh] at h
  --> h : … ≤ ((2 * Ex fun z => ug (fun x => F ((act (c • 1)) x)) z.1 * ug (fun x => F ((act (c • 1)) x)) ((rot fun j => π / 2 * un 1 j.1) z).1) / ∫ (x : X), gw x) + …
  have h2 := ho_act hF hB (un 1) (c⁻¹ • un 1)
  --> h2 : (ho (un 1) ((c⁻¹ • un 1) ᵥ* (c • 1)) fun x => F ((act (c • 1)) x)) = (|det (c • 1)| ^ 3)⁻¹ * ho ((c • 1) *ᵥ un 1) (c⁻¹ • un 1) F
  rw [smul_mulVec, one_mulVec, vecMul_smul, vecMul_one, smul_inv_smul₀ hc] at h2
  --> h2 : (ho (un 1) (un 1) fun x => F ((act (c • 1)) x)) = (|det (c • 1)| ^ 3)⁻¹ * ho (c • un 1) (c⁻¹ • un 1) F
  have h0 : Ex (fun z => ug (fun x => F (act (c • 1) x)) z.1 * ug (fun x => F (act (c • 1) x)) (rot (fun j => π / 2 * un 1 j.1) z).1) = 0 := by
    refine CharZero.eq_neg_self_iff.1 ?_
    --> ⊢ … = -Ex fun z => ug (fun x => F ((act (c • 1)) x)) z.1 * ug (fun x => F ((act (c • 1)) x)) ((rot fun j => π / 2 * un 1 j.1) z).1
    rw [Ex, ← integral_neg, ← ((MeasurePreserving.id volume).prod (fl 2).measurePreserving).integral_comp ((Homeomorph.refl X).prodCongr (fl 2).toHomeomorph).measurableEmbedding]
    congr; ext ⟨x, y⟩
    --> x y : X
    --> ⊢ ug (fun x => F ((act (c • 1)) x)) (Prod.map id ⇑(fl 2) (x, y)).1 * ug (fun x => F ((act (c • 1)) x)) ((rot fun j => π / 2 * un 1 j.1) (Prod.map id ⇑(fl 2) (x, y))).1 * (gw (Prod.map id ⇑(fl 2) (x, y)).1 * gw (Prod.map id ⇑(fl 2) (x, y)).2) = -(ug (fun x => F ((act (c • 1)) x)) (x, y).1 * ug (fun x => F ((act (c • 1)) x)) ((rot fun j => π / 2 * un 1 j.1) (x, y)).1 * (gw (x, y).1 * gw (x, y).2))
    have : (rot (fun j => π / 2 * un 1 j.1) (x, fl 2 y)).1 = fl 2 (rot (fun j => π / 2 * un 1 j.1) (x, y)).1 := by
      ext ⟨i, k⟩; simp only [rot1, fl_apply]; /-> i k : Fin 3  ⊢ cos (π / 2 * un 1 i) * x.ofLp (i, k) + sin (π / 2 * un 1 i) * (sgn 2 ↑i * y.ofLp (i, k)) = sgn 2 ↑i * (cos (π / 2 * un 1 i) * x.ofLp (i, k) + sin (π / 2 * un 1 i) * y.ofLp (i, k)) -/ fin_cases i <;> simp [un, sgn]
    simp only [Prod.map_apply, id, this, ug, gw, a, ← map_smul, ho', LinearIsometryEquiv.norm_map]; /-> ⊢ rexp (‖x‖ ^ 2 * (1 / 2)) * F (c • x) * (rexp (‖…‖ ^ 2 * (1 / 2)) * -F (c • ((rot fun j => π / 2 * un 1 j.1) (x, y)).1)) * (rexp (-‖x‖ ^ 2) * rexp (-‖y‖ ^ 2)) = -(rexp (‖x‖ ^ 2 * (1 / 2)) * F (c • x) * (rexp (‖((rot fun j => π / 2 * un 1 j.1) (x, y)).1‖ ^ 2 * (1 / 2)) * F (c • ((rot fun j => π / 2 * un 1 j.1) (x, y)).1)) * (rexp (-‖x‖ ^ 2) * rexp (-‖y‖ ^ 2))) -/ ring
  rw [h0, Pt_act hB fun _ => 1, sum_eq_single 1 (fun i _ hi => by fin_cases i <;> simp [un] at hi ⊢) (by simp), Fin.val_one, h2, show un 1 1 = 1 by simp [un]] at h
  --> h : 2 * ((|det (c • 1)| ^ 3)⁻¹ * Pt (fun x => 1) F F) ≤ (2 * 0 / ∫ (x : X), gw x) + 1 * ((|det (c • 1)| ^ 3)⁻¹ * ho (c • un 1) (c⁻¹ • un 1) F)
  exact le_of_mul_le_mul_left (a := (|(c • (1 : M3)).det| ^ 3)⁻¹) (by simp only [mul_zero, zero_div] at h; linarith) (by positivity)

def gr (B : M3) (x : X) : ℝ := gs ((1 / (2 * π)) • (B * Bᵀ)⁻¹) x
lemma gr_dec {B : M3} (hB : B.det ≠ 0) : Dec (gr B) :=
  gs_dec (PosDef.smul (PosDef.inv ((posSemidef_self_mul_conjTranspose B).posDef_iff_det_ne_zero.2 (by simp [hB]))) (by positivity))
/-- An oscillator has only one level below its first excitation. -/
lemma full_gap {B : M3} (hB : B.det ≠ 0) {n : ℝ} (hn : 0 ≤ n) : ∃ C ≥ (0 : ℝ), ∀ F, Test F → (n = 2 ∨ n = 4 ∧ ∀ x, F (-x) = F x) →
    n * Pt (fun _ => 1) F F ≤ C * Pt (fun _ => 1) (gr B) F ^ 2 + ∑ i : Fin 3, ho (B *ᵥ un i) (un i ᵥ* B⁻¹) F := by
  have := gw_int
  --> this : 0 < ∫ (x : X), gw x
  refine ⟨n * (|B.det| ^ 3)⁻¹ / ∫ x, gw x, by positivity, fun F hF hn => ?_⟩
  --> F : X → ℝ;  hF : Test F;  hn : n = 2 ∨ n = 4 ∧ ∀ (x : X), F (-x) = F x
  --> ⊢ n * Pt (fun x => 1) F F ≤ (n * (|det B| ^ 3)⁻¹ / ∫ (x : X), gw x) * Pt (fun x => 1) (gr B) F ^ 2 + …
  have h := oscillator (hF.act hB) 1 (n := n) (y := hh 1 (ug fun x => F (act B x)) (π / 2)) (by
    --> ⊢ n * (hh (fun j => 1 j.1) (ug fun x => F ((act B) x)) 0 - hh 1 (ug fun x => F ((act B) x)) (π / 2)) ≤ ∑ j, 1 j.1 * hh (fun j => 1 j.1) (pd (ug fun x => F ((act B) x)) j) 0
    rcases hn with rfl | ⟨rfl, he⟩
    --> hn : 0 ≤ 2
    --> ⊢ 2 * (hh (fun j => 1 j.1) (ug fun x => F ((act B) x)) 0 - hh 1 (ug fun x => F ((act B) x)) (π / 2)) ≤ ∑ j, 1 j.1 * hh (fun j => 1 j.1) (pd (ug fun x => F ((act B) x)) j) 0
    exacts [poincare (hF.act hB).ug.nice 1 fun _ => .inr rfl, poincare_even (hF.act hB).ug fun x => by simp [ug, he]])
  --> h : (n * Pt (fun x => 1) (fun x => F ((act B) x)) fun x => F ((act B) x)) ≤ (n * hh 1 (ug fun x => F ((act B) x)) (π / 2) / ∫ (x : X), gw x) + ∑ i, 1 i * ho (un ↑i) (un ↑i) fun x => F ((act B) x)
  have h2 (i) := ho_act hF hB (un i) (un i ᵥ* B⁻¹)
  --> h2 : ∀ (i : ℕ), (ho (un i) (un i ᵥ* B⁻¹ ᵥ* B) fun x => F ((act B) x)) = (|det B| ^ 3)⁻¹ * ho (B *ᵥ un i) (un i ᵥ* B⁻¹) F
  simp only [vecMul_vecMul, nonsing_inv_mul _ hB.isUnit, vecMul_one] at h2
  --> h2 : ∀ (i : ℕ), (ho (un i) (un i) fun x => F ((act B) x)) = (|det B| ^ 3)⁻¹ * ho (B *ᵥ un i) (un i ᵥ* B⁻¹) F
  have g (x) : gr B (act B x) = exp (‖x‖ ^ 2 * (1 / 2)) * gw x := by
    have := norm_act B⁻¹ (act B x)
    --> this : ‖(act B⁻¹) ((act B) x)‖ ^ 2 = qf (B⁻¹ᵀ * B⁻¹) ((act B) x)
    rw [act_act, nonsing_inv_mul _ hB.isUnit, act_one, transpose_nonsing_inv, ← Matrix.mul_inv_rev] at this
    --> this : ‖x‖ ^ 2 = qf (B * Bᵀ)⁻¹ ((act B) x)
    simp only [gr, gs, gw, ← exp_add, this, qf, smul_mulVec, dotProduct_smul, smul_eq_mul, ← Finset.mul_sum]; congr 1; field_simp; /-> ⊢ -∑ i, cl ((act B) x) i ⬝ᵥ (B * Bᵀ)⁻¹ *ᵥ cl ((act B) x) i = (∑ i, cl ((act B) x) i ⬝ᵥ (B * Bᵀ)⁻¹ *ᵥ cl ((act B) x) i) * (1 + -2) -/ ring
  have h0 : hh 1 (ug fun x => F (act B x)) (π / 2) = ((|B.det| ^ 3)⁻¹ * Pt (fun _ => 1) (gr B) F) ^ 2 := by
    rw [← Pt_act hB, hh_end, Pt]; congr; ext z; simp only [g, ug]; /-> z : X  ⊢ rexp (‖z‖ ^ 2 * (1 / 2)) * F ((act B) z) * gw z = 1 * (rexp (‖z‖ ^ 2 * (1 / 2)) * gw z * F ((act B) z)) -/ ring
  --> h0 : hh 1 (ug fun x => F ((act B) x)) (π / 2) = ((|det B| ^ 3)⁻¹ * Pt (fun x => 1) (gr B) F) ^ 2
  simp only [h0, h2, Pt_act hB fun _ => 1] at h
  --> h : n * ((|det B| ^ 3)⁻¹ * Pt (fun x => 1) F F) ≤ (n * ((|det B| ^ 3)⁻¹ * Pt (fun x => 1) (gr B) F) ^ 2 / ∫ (x : X), gw x) + ∑ x, 1 x * ((|det B| ^ 3)⁻¹ * ho (B *ᵥ un ↑x) (un ↑x ᵥ* B⁻¹) F)
  refine le_of_mul_le_mul_left (a := (|B.det| ^ 3)⁻¹) ?_ (by positivity)
  --> ⊢ (|det B| ^ 3)⁻¹ * (n * Pt (fun x => 1) F F) ≤ (|det B| ^ 3)⁻¹ * (… + …)
  simp only [Pi.one_apply, one_mul, ← Finset.mul_sum] at h
  --> h : … ≤ … + (|det B| ^ 3)⁻¹ * ∑ i, ho (B *ᵥ un ↑i) (un ↑i ᵥ* B⁻¹) F
  linear_combination h

end TQ
end

/-! ## Functions of the six distances: smoothing, integration by parts, and two-body inequalities -/
noncomputable section
namespace TQ
open Real Filter Topology Matrix Finset
open scoped RealInnerProductSpace

def rr (ε : ℝ) (x : X) (e : ℕ) : ℝ := √(‖vc (ev e) x‖ ^ 2 + ε)
def nn (ε : ℝ) (x : X) (e : ℕ) : Space := (rr ε x e)⁻¹ • vc (ev e) x
lemma rr_zero (x : X) (e : ℕ) : rr 0 x e = ‖vc (ev e) x‖ := by simp [rr]
lemma rr_pos {ε : ℝ} (h : 0 < ε) (x : X) (e : ℕ) : 0 < rr ε x e := by unfold rr; /-> ⊢ 0 < √(‖vc (ev e) x‖ ^ 2 + ε) -/ positivity
lemma rr_mono {a b : ℝ} (h : a ≤ b) (x : X) (e : ℕ) : rr a x e ≤ rr b x e := by unfold rr; /-> ⊢ √(‖vc (ev e) x‖ ^ 2 + a) ≤ √(‖vc (ev e) x‖ ^ 2 + b) -/ gcongr
@[fun_prop] lemma rr_cont (ε : ℝ) (e : ℕ) : Continuous fun x => rr ε x e := by unfold rr; /-> ⊢ Continuous fun x => √(‖vc (ev e) x‖ ^ 2 + ε) -/ fun_prop
lemma rr_smooth {ε : ℝ} (h : 0 < ε) (e : ℕ) : ContDiff ℝ (⊤ : ℕ∞) fun x => rr ε x e :=
  (((vcL (ev e)).contDiff.norm_sq ℝ).add contDiff_const).sqrt fun x => by positivity
lemma ae_reg : ∀ᵐ x : X, ∀ e, 0 < rr 0 x e := ae_all_iff.2 fun e => by simpa only [rr_zero] using ae_pos (ev_ne e)
lemma hasG_rr (w : V3) {ε : ℝ} {x : X} {e : ℕ} (h : 0 < rr ε x e) : HasG w (fun x => rr ε x e) x ((w ⬝ᵥ ev e) • nn ε x e) :=
  ((hasG_sq (ev e)).comp (((hasDerivAt_id' _).add_const ε).sqrt (sqrt_pos.1 h).ne')).congr (by simp only [nn, rr, smul_smul]; congr 1; /-> ⊢ 1 / (2 * √(‖vc (ev e) x‖ ^ 2 + ε)) * (2 * w ⬝ᵥ ev e) = w ⬝ᵥ ev e * (√(‖vc (ev e) x‖ ^ 2 + ε))⁻¹ -/ ring)
lemma nn_norm (ε : ℝ) (x : X) (e : ℕ) : ‖nn ε x e‖ = rr 0 x e / rr ε x e := by
  rw [nn, norm_smul, norm_inv, norm_of_nonneg (show 0 ≤ rr ε x e from sqrt_nonneg _), rr_zero, inv_mul_eq_div]
lemma nn_one {x : X} {e : ℕ} (h : 0 < rr 0 x e) : ‖nn 0 x e‖ = 1 := by rw [nn_norm, div_self h.ne']

abbrev Jet := (ℕ → ℝ) × (ℕ → Space) × X
lemma jet_lim {Ξ : Jet → ℝ} (hc : Continuous Ξ) {K : Set X} (hK : IsCompact K) (h0 : ∀ r n, ∀ x ∉ K, Ξ (r, n, x) = 0) (e : ℕ) {c : ℝ} (hc0 : 0 ≤ c) :
    Integrable (fun x => Ξ (rr 0 x, nn 0 x, x) / rr 0 x e) ∧
    Tendsto (fun ε => ∫ x, Ξ (rr ε x, nn ε x, x) / rr (c * ε) x e) (𝓝[>] 0) (𝓝 (∫ x, Ξ (rr 0 x, nn 0 x, x) / rr 0 x e)) := by
  choose R hR using fun e => hK.exists_bound_of_continuousOn (rr_cont 1 e).continuousOn
  --> R : ℕ → ℝ;  hR : ∀ (e : ℕ), ∀ x ∈ K, ‖rr 1 x e‖ ≤ R e
  obtain ⟨C, hC⟩ := ((isCompact_univ_pi fun e => isCompact_Icc (a := 0) (b := R e)).prod
    ((isCompact_univ_pi fun _ : ℕ => isCompact_closedBall (0 : Space) 1).prod hK)).exists_bound_of_continuousOn hc.continuousOn
  --> C : ℝ
  --> hC : ∀ x ∈ (Set.univ.pi fun e => Set.Icc 0 (R e)) ×ˢ (Set.univ.pi fun x => Metric.closedBall 0 1) ×ˢ K, ‖Ξ x‖ ≤ C
  obtain ⟨B, B1, -, Bs, B0⟩ := exists_continuous_one_zero_of_isCompact hK isClosed_empty (Set.disjoint_empty _)
  --> B : C(X, ℝ);  B1 : Set.EqOn (⇑B) 1 K;  Bs : HasCompactSupport ⇑B;  B0 : ∀ (x : X), B x ∈ Set.Icc 0 1
  have hi := ((Dec.compact B.continuous Bs).smul |C|).int1 (ev_ne e)
  --> hi : Integrable (fun x => |C| * B x / ‖vc (ev e) x‖) volume
  have hm (ε) : AEStronglyMeasurable (fun x => Ξ (rr ε x, nn ε x, x) / rr (c * ε) x e) volume :=
    ((hc.measurable.comp ((measurable_pi_lambda _ fun e => (rr_cont ε e).measurable).prodMk
      ((measurable_pi_lambda _ fun e => (rr_cont ε e).measurable.inv.smul (vc_cont _).measurable).prodMk measurable_id))).div (rr_cont _ e).measurable).aestronglyMeasurable
  have hb (ε) (hε : ε ∈ Set.Icc (0 : ℝ) 1) : ∀ᵐ x : X, ‖Ξ (rr ε x, nn ε x, x) / rr (c * ε) x e‖ ≤ |C| * B x / ‖vc (ev e) x‖ := by
    filter_upwards [ae_reg] with x hx
    --> x : X;  hx : ∀ (e : ℕ), 0 < rr 0 x e
    by_cases h : x ∈ K
    --> h : x ∈ K
    · rw [B1 h, Pi.one_apply, mul_one, norm_div, ← rr_zero]
      --> ⊢ ‖Ξ (rr ε x, nn ε x, x)‖ / ‖rr (c * ε) x e‖ ≤ |C| / rr 0 x e
      exact div_le_div₀ (abs_nonneg _) ((hC _ ⟨fun f _ => ⟨sqrt_nonneg _, (rr_mono hε.2 x f).trans ((le_abs_self _).trans (hR f x h))⟩,
        fun f _ => by rw [mem_closedBall_zero_iff, nn_norm]; exact div_le_one_of_le₀ (rr_mono hε.1 _ _) (sqrt_nonneg _), h⟩).trans (le_abs_self _))
        (hx e) ((rr_mono (mul_nonneg hc0 hε.1) _ _).trans (le_abs_self _))
    --> h : x ∉ K
    · have := (B0 x).1
      --> this : 0 ≤ B x
      rw [h0 _ _ x h, zero_div, norm_zero]; /-> ⊢ 0 ≤ |C| * B x / ‖vc (ev e) x‖ -/ positivity
  refine ⟨by simpa using hi.mono' (hm 0) (hb 0 (by simp)), tendsto_integral_filter_of_dominated_convergence _ (.of_forall hm) (mem_of_superset (Icc_mem_nhdsGT one_pos) hb) hi ?_⟩
  --> ⊢ ∀ᵐ (a : X), Tendsto (fun n => Ξ (rr n a, nn n a, a) / rr (c * n) a e) (𝓝[>] 0) (𝓝 (Ξ (rr 0 a, nn 0 a, a) / rr 0 a e))
  filter_upwards [ae_reg] with x hx
  --> x : X;  hx : ∀ (e : ℕ), 0 < rr 0 x e
  --> ⊢ Tendsto (fun n => Ξ (rr n x, nn n x, x) / rr (c * n) x e) (𝓝[>] 0) (𝓝 (Ξ (rr 0 x, nn 0 x, x) / rr 0 x e))
  have c' : Tendsto (fun ε => rr (c * ε) x e) (𝓝 0) (𝓝 (rr 0 x e)) := Continuous.tendsto' (by unfold rr; fun_prop) _ _ (by simp)
  have c (e) : ContinuousAt (fun ε => rr ε x e) 0 := by unfold rr; /-> ⊢ ContinuousAt (fun ε => √(‖vc (ev e) x‖ ^ 2 + ε)) 0 -/ fun_prop
  --> ⊢ Tendsto (fun n => Ξ (rr n x, nn n x, x) / rr (c✝ * n) x e) (𝓝[>] 0) (𝓝 (Ξ (rr 0 x, nn 0 x, x) / rr 0 x e))
  exact tendsto_nhdsWithin_of_tendsto_nhds ((hc.continuousAt.comp ((continuousAt_pi.2 c).prodMk
    ((continuousAt_pi.2 fun e => ((c e).inv₀ (hx e).ne').smul continuousAt_const).prodMk continuousAt_const))).tendsto.div c' (hx e).ne')

lemma Test.grd_cont {F : X → ℝ} (h : Test F) (w : V3) : Continuous (grd w F) := by
  have c (v) := (h.nice.3 v).1
  --> c : ∀ (v : X), Continuous fun x => (fderiv ℝ F x) v
  unfold grd; /-> ⊢ Continuous fun x => WithLp.toLp 2 fun k => (fderiv ℝ F x) (dir w k) -/ fun_prop
lemma off_support {F : X → ℝ} {x : X} (h : x ∉ tsupport F) : F x = 0 ∧ ∀ w, grd w F x = 0 :=
  ⟨image_eq_zero_of_notMem_tsupport h, fun w => by ext; /-> i✝ : Fin 3  ⊢ (grd w F x).ofLp i✝ = WithLp.ofLp 0 i✝ -/ simp [grd, fderiv_of_notMem_tsupport ℝ h]⟩
lemma Test.mul {F G : X → ℝ} (h : Test F) (k : Test G) : Test fun x => F x * G x := ⟨h.1.mul k.1, h.2.mul_right⟩

lemma ibp (w : V3) (e : ℕ) {H : (ℕ → ℝ) → ℝ} {H' : (ℕ → ℝ) × (ℕ → Space) → Space} (hH : Continuous H) (hH' : Continuous H')
    (hd : ∀ ε > 0, ∀ x, HasG w (fun x => H (rr ε x)) x (H' (rr ε x, nn ε x))) {F : X → ℝ} (hF : Test F) :
    Has (fun x => 2 * (w ⬝ᵥ ev e) * H (rr 0 x) * F x / rr 0 x e + ⟪nn 0 x e, H (rr 0 x) • grd w F x + F x • H' (rr 0 x, nn 0 x)⟫) 0 := by
  have c1 := hF.1.continuous; have c2 := hF.grd_cont w
  --> c1 : Continuous F;  c2 : Continuous (grd w F)
  let Ξ (j : Jet) : ℝ := (3 - ‖j.2.1 e‖ ^ 2) * (w ⬝ᵥ ev e) * H j.1 * F j.2.2 + j.1 e * ⟪j.2.1 e, H j.1 • grd w F j.2.2 + F j.2.2 • H' (j.1, j.2.1)⟫
  obtain ⟨h1, h2⟩ := jet_lim (Ξ := Ξ) (by unfold Ξ; fun_prop) hF.2 (fun r n x hx => by simp [Ξ, off_support hx]) e zero_le_one
  --> h1 : Integrable (fun x => Ξ (rr 0 x, nn 0 x, x) / rr 0 x e) volume
  --> h2 : Tendsto (fun ε => ∫ (x : X), Ξ (rr ε x, nn ε x, x) / rr (1 * ε) x e) (𝓝[>] 0) (𝓝 (∫ (x : X), Ξ (rr 0 x, nn 0 x, x) / rr 0 x e))
  simp only [one_mul] at h2
  --> h2 : Tendsto (fun ε => ∫ (x : X), Ξ (rr ε x, nn ε x, x) / rr ε x e) (𝓝[>] 0) …
  have h3 : (fun x => Ξ (rr 0 x, nn 0 x, x) / rr 0 x e) =ᵐ[volume] fun x => 2 * (w ⬝ᵥ ev e) * H (rr 0 x) * F x / rr 0 x e + ⟪nn 0 x e, H (rr 0 x) • grd w F x + F x • H' (rr 0 x, nn 0 x)⟫ := by
    filter_upwards [ae_reg] with x hx
    --> x : X;  hx : ∀ (e : ℕ), 0 < rr 0 x e  ⊢ Ξ (rr 0 x, nn 0 x, x) / rr 0 x e = …
    have := hx e
    --> this : 0 < rr 0 x e
    simp only [Ξ, nn_one this]; field_simp; /-> ⊢ (3 - 1) * w ⬝ᵥ ev e * H (rr 0 x) * F x + rr 0 x e * … = w ⬝ᵥ ev e * H (rr 0 x) * F x * 2 + rr 0 x e * ⟪nn 0 x e, H (rr 0 x) • grd w F x + F x • H' (rr 0 x, nn 0 x)⟫ -/ ring
  refine ⟨h1.congr h3, (integral_congr_ae h3).symm.trans (tendsto_nhds_unique h2 (tendsto_const_nhds.congr' ?_))⟩
  --> ⊢ (fun x => 0) =ᶠ[𝓝[>] 0] fun ε => ∫ (x : X), Ξ (rr ε x, nn ε x, x) / rr ε x e
  filter_upwards [self_mem_nhdsWithin] with ε (hε : 0 < ε)
  --> ε : ℝ;  hε : 0 < ε  ⊢ 0 = ∫ (x : X), Ξ (rr ε x, nn ε x, x) / rr ε x e
  have hp := rr_pos hε
  --> hp : ∀ (x : X) (e : ℕ), 0 < rr ε x e
  have c3 : Continuous (rr ε) := continuous_pi (rr_cont ε)
  have c4 : Continuous (nn ε) := continuous_pi fun e => ((rr_cont ε e).inv₀ fun x => (hp x e).ne').smul (vc_cont _)
  have c5 : Continuous fun x => (rr ε x e)⁻¹ := (rr_cont ε e).inv₀ fun x => (hp x e).ne'
  refine ((ibp0 w (ev e) (fun x => ((hasG_rr w (hp x e)).comp (hasDerivAt_inv (hp x e).ne')).mul ((hd ε hε x).mul hF.hasG))
    (by simp only [← inv_pow]; fun_prop (disch := exact fun x => (hp x e).ne')) hF.2.mul_left.mul_left).congr (fun x => ?_) rfl).2.symm
  --> x : X
  --> ⊢ 3 * w ⬝ᵥ ev e * ((rr ε x e)⁻¹ * (H (rr ε x) * F x)) + ⟪vc (ev e) x, (rr ε x e)⁻¹ • (H (rr ε x) • grd w F x + F x • H' (rr ε x, nn ε x)) + (H (rr ε x) * F x) • -(rr ε x e ^ 2)⁻¹ • (w ⬝ᵥ ev e) • nn ε x e⟫ = Ξ (rr ε x, nn ε x, x) / rr ε x e
  have := hp x e
  --> this : 0 < rr ε x e
  rw [show vc (ev e) x = rr ε x e • nn ε x e from (smul_inv_smul₀ this.ne' _).symm]
  --> ⊢ … + ⟪rr ε x e • nn ε x e, …⟫ = Ξ (rr ε x, nn ε x, x) / rr ε x e
  simp only [Ξ, inner_add_right, real_inner_smul_left, real_inner_smul_right, real_inner_self_eq_norm_sq]; field_simp; /-> ⊢ 3 * w ⬝ᵥ ev e * H (rr ε x) * F x + (rr ε x e * (H (rr ε x) * ⟪nn ε x e, grd w F x⟫ + F x * ⟪nn ε x e, H' (rr ε x, nn ε x)⟫) + -(w ⬝ᵥ ev e * H (rr ε x) * F x * ‖nn ε x e‖ ^ 2)) = w ⬝ᵥ ev e * H (rr ε x) * F x * (3 - ‖nn ε x e‖ ^ 2) + rr ε x e * (H (rr ε x) * ⟪nn ε x e, grd w F x⟫ + F x * ⟪nn ε x e, H' (rr ε x, nn ε x)⟫) -/ ring

/-- Barta's inequality for one pair. -/
lemma barta {a b E : ℝ} {φ φ' φ'' : ℝ → ℝ} (d1 : ∀ r, HasDerivAt φ (φ' r) r) (d2 : ∀ r, HasDerivAt φ' (φ'' r) r) (c2 : Continuous φ'')
    (hp : ∀ r ≥ 0, 0 < φ r) (hs : ∀ r ≥ 0, 0 ≤ r * (a * (r * φ r) - E * φ r - φ'' r) - 2 * φ' r - b * φ r)
    {w : V3} {e : ℕ} (hw : w ⬝ᵥ ev e = 1) {F : X → ℝ} (hF : Test F) :
    0 ≤ ∫ x, (⟪grd w F x, grd w F x⟫ + (a * rr 0 x e - b / rr 0 x e - E) * (F x * F x)) := by
  have c0 : Continuous φ := continuous_iff_continuousAt.2 fun r => (d1 r).continuousAt
  have c1 : Continuous φ' := continuous_iff_continuousAt.2 fun r => (d2 r).continuousAt
  have n0 (r : ℝ) : φ |r| ≠ 0 := (hp _ (abs_nonneg r)).ne'
  have ab (ε x) : |rr ε x e| = rr ε x e := abs_of_nonneg (sqrt_nonneg _)
  have h := ibp w e (H := fun r => φ' |r e| / φ |r e|) (H' := fun j => ((φ'' |j.1 e| * φ |j.1 e| - φ' |j.1 e| * φ' |j.1 e|) / φ |j.1 e| ^ 2) • j.2 e)
    (by fun_prop (disch := simp [n0])) (by fun_prop (disch := simp [n0])) (fun ε hε x => by
      --> ε : ℝ;  hε : ε > 0;  x : X
      --> ⊢ HasG w (fun x => φ' |rr ε x e| / φ |rr ε x e|) x (((φ'' |(rr ε x, nn ε x).1 e| * φ |(rr ε x, nn ε x).1 e| - φ' |(rr ε x, nn ε x).1 e| * φ' |(rr ε x, nn ε x).1 e|) / φ |(rr ε x, nn ε x).1 e| ^ 2) • (rr ε x, nn ε x).2 e)
      simpa only [ab, hw, one_smul] using (hasG_rr w (rr_pos hε x e)).comp ((d2 _).fun_div (d1 _) (hp _ (rr_pos hε x e).le).ne')) (hF.mul hF)
  --> h : Has (fun x => 2 * w ⬝ᵥ ev e * (φ' |rr 0 x e| / φ |rr 0 x e|) * (F x * F x) / rr 0 x e + ⟪nn 0 x e, (φ' |rr 0 x e| / φ |rr 0 x e|) • grd w (fun x => F x * F x) x + (F x * F x) • ((φ'' |(rr 0 x, nn 0 x).1 e| * φ |(rr 0 x, nn 0 x).1 e| - φ' |(rr 0 x, nn 0 x).1 e| * φ' |(rr 0 x, nn 0 x).1 e|) / φ |(rr 0 x, nn 0 x).1 e| ^ 2) • (rr 0 x, nn 0 x).2 e⟫) 0
  have n := hF.nice; have D := n.2.mul n.2
  --> n : Nice F;  D : Dec fun x => F x * F x
  refine h.le ⟨((n.kin n w w).int.add ((((D.dist (ev e)).int.const_mul a).sub ((D.int1 (ev_ne e)).const_mul b)).sub (D.int.const_mul E))).congr
    (.of_forall fun x => by simp only [Pi.add_apply, Pi.sub_apply, rr_zero]; ring), rfl⟩ ?_
  --> ⊢ ∀ᵐ (x : X), 2 * w ⬝ᵥ ev e * (φ' |rr 0 x e| / φ |rr 0 x e|) * (F x * F x) / rr 0 x e + ⟪nn 0 x e, (φ' |rr 0 x e| / φ |rr 0 x e|) • grd w (fun x => F x * F x) x + (F x * F x) • ((φ'' |(rr 0 x, nn 0 x).1 e| * φ |(rr 0 x, nn 0 x).1 e| - φ' |(rr 0 x, nn 0 x).1 e| * φ' |(rr 0 x, nn 0 x).1 e|) / φ |(rr 0 x, nn 0 x).1 e| ^ 2) • (rr 0 x, nn 0 x).2 e⟫ ≤ …
  filter_upwards [ae_reg] with x hx
  --> x : X;  hx : ∀ (e : ℕ), 0 < rr 0 x e
  --> ⊢ … + ⟪nn 0 x e, … + (F x * F x) • ((φ'' |rr 0 x e| * φ |rr 0 x e| - φ' |rr 0 x e| * φ' |rr 0 x e|) / φ |rr 0 x e| ^ 2) • nn 0 x e⟫ ≤ …
  have p1 := hx e; have p2 := hp _ p1.le; have p3 := hs _ p1.le
  --> p1 : 0 < rr 0 x e;  p2 : 0 < φ (rr 0 x e)
  --> p3 : 0 ≤ rr 0 x e * (a * (rr 0 x e * φ (rr 0 x e)) - E * φ (rr 0 x e) - φ'' (rr 0 x e)) - 2 * φ' (rr 0 x e) - b * φ (rr 0 x e)
  simp only [ab, hw, (hF.hasG.mul hF.hasG).2]
  --> ⊢ 2 * 1 * (φ' (rr 0 x e) / φ (rr 0 x e)) * (F x * F x) / rr 0 x e + ⟪nn 0 x e, (φ' (rr 0 x e) / φ (rr 0 x e)) • (F x • grd w F x + F x • grd w F x) + (F x * F x) • ((φ'' (rr 0 x e) * φ (rr 0 x e) - φ' (rr 0 x e) * φ' (rr 0 x e)) / φ (rr 0 x e) ^ 2) • nn 0 x e⟫ ≤ …
  have n1 := nn_one p1
  --> n1 : ‖nn 0 x e‖ = 1
  generalize rr 0 x e = r at *
  --> r : ℝ;  p1 : 0 < r;  p2 : 0 < φ r
  --> p3 : 0 ≤ r * (a * (r * φ r) - E * φ r - φ'' r) - 2 * φ' r - b * φ r
  --> ⊢ 2 * 1 * (φ' r / φ r) * (F x * F x) / r + ⟪nn 0 x e, (φ' r / φ r) • (F x • grd w F x + F x • grd w F x) + (F x * F x) • ((φ'' r * φ r - φ' r * φ' r) / φ r ^ 2) • nn 0 x e⟫ ≤ ⟪grd w F x, grd w F x⟫ + (a * r - b / r - E) * (F x * F x)
  have : 0 ≤ ‖grd w F x - (φ' r / φ r * F x) • nn 0 x e‖ ^ 2 + (r * (a * (r * φ r) - E * φ r - φ'' r) - 2 * φ' r - b * φ r) / r / φ r * F x ^ 2 := by positivity
  refine sub_nonneg.1 (this.trans_eq ?_)
  --> ⊢ ‖grd w F x - (φ' r / φ r * F x) • nn 0 x e‖ ^ 2 + (r * (a * (r * φ r) - E * φ r - φ'' r) - 2 * φ' r - b * φ r) / r / φ r * F x ^ 2 = … - (2 * 1 * (φ' r / φ r) * (F x * F x) / r + ⟪nn 0 x e, (φ' r / φ r) • (F x • grd w F x + F x • grd w F x) + (F x * F x) • ((φ'' r * φ r - φ' r * φ' r) / φ r ^ 2) • nn 0 x e⟫)
  simp only [norm_sub_sq_real, norm_smul, mul_pow, norm_eq_abs, sq_abs, inner_add_right, real_inner_smul_right, real_inner_self_eq_norm_sq, n1, real_inner_comm (nn 0 x e)]
  --> ⊢ ‖grd w F x‖ ^ 2 - 2 * (φ' r / φ r * F x * ⟪nn 0 x e, grd w F x⟫) + (φ' r / φ r) ^ 2 * F x ^ 2 * 1 ^ 2 + … = ‖grd w F x‖ ^ 2 + (a * r - b / r - E) * (F x * F x) - (… + (φ' r / φ r * (F x * ⟪nn 0 x e, grd w F x⟫ + F x * ⟪nn 0 x e, grd w F x⟫) + F x * F x * ((φ'' r * φ r - φ' r * φ' r) / φ r ^ 2 * 1 ^ 2)))
  field_simp; /-> ⊢ (φ r * (‖grd w F x‖ ^ 2 * φ r - 2 * φ' r * F x * ⟪nn 0 x e, grd w F x⟫) + φ' r ^ 2 * F x ^ 2) * r + φ r * F x ^ 2 * (r * (φ r * (r * a - E) - φ'' r) - 2 * φ' r - φ r * b) = φ r ^ 2 * (‖grd w F x‖ ^ 2 * r + F x ^ 2 * (r ^ 2 * a - b - r * E)) - F x * (2 * φ' r * φ r * F x + r * (φ' r * φ r * ⟪nn 0 x e, grd w F x⟫ * (1 + 1) + F x * (φ r * φ'' r - φ' r ^ 2))) -/ ring

/-- Expansions in Poisson weights. -/
def Poi (κ : ℝ) (p : ℕ → ℝ) (φ : ℝ → ℝ) : Prop := ∀ r, HasSum (fun n => p n * ((κ * r) ^ n / n.factorial * exp (-(κ * r)))) (φ r)
lemma Poi.const (κ c : ℝ) : Poi κ (fun _ => c) fun _ => c := fun r => by
  --> ⊢ HasSum (fun n => (fun x => c) n * ((κ * r) ^ n / ↑n.factorial * rexp (-(κ * r)))) ((fun x => c) r)
  simpa [← Real.exp_eq_exp_ℝ, ← exp_add] using ((NormedSpace.expSeries_div_hasSum_exp (κ * r)).mul_right (exp (-(κ * r)))).mul_left c
lemma Poi.sub {κ p q φ ψ} (h : Poi κ p φ) (k : Poi κ q ψ) : Poi κ (fun n => p n - q n) fun r => φ r - ψ r := fun r => by
  --> ⊢ HasSum (fun n => (fun n => p n - q n) n * ((κ * r) ^ n / ↑n.factorial * rexp (-(κ * r)))) ((fun r => φ r - ψ r) r)
  simpa only [sub_mul] using (h r).sub (k r)
lemma Poi.smul {κ p φ} (h : Poi κ p φ) (c : ℝ) : Poi κ (fun n => c * p n) fun r => c * φ r := fun r => by
  --> ⊢ HasSum (fun n => (fun n => c * p n) n * ((κ * r) ^ n / ↑n.factorial * rexp (-(κ * r)))) ((fun r => c * φ r) r)
  simpa only [mul_assoc] using (h r).mul_left c
lemma Poi.mul {κ p φ} (h : Poi κ p φ) (hκ : 0 < κ) : Poi κ (fun n => n * p (n - 1) / κ) fun r => r * φ r := fun r => by
  --> ⊢ HasSum (fun n => (fun n => ↑n * p (n - 1) / κ) n * ((κ * r) ^ n / ↑n.factorial * rexp (-(κ * r)))) ((fun r => r * φ r) r)
  rw [← hasSum_nat_add_iff' 1]
  --> ⊢ HasSum (fun n => (fun n => ↑n * p (n - 1) / κ) (n + 1) * ((κ * r) ^ (n + 1) / ↑(n + 1).factorial * rexp (-(κ * r)))) ((fun r => r * φ r) r - ∑ i ∈ range 1, (fun n => ↑n * p (n - 1) / κ) i * ((κ * r) ^ i / ↑i.factorial * rexp (-(κ * r))))
  simp only [range_one, sum_singleton, Nat.cast_zero, zero_mul, zero_div, sub_zero]
  --> ⊢ HasSum (fun n => ↑(n + 1) * p (n + 1 - 1) / κ * …) (r * φ r)
  exact ((h r).mul_left r).congr_fun fun n => by simp only [Nat.add_sub_cancel, Nat.factorial_succ, pow_succ]; push_cast; /-> n : ℕ  ⊢ (↑n + 1) * p n / κ * ((κ * r) ^ n * (κ * r) / ((↑n + 1) * ↑n.factorial) * rexp (-(κ * r))) = r * (p n * ((κ * r) ^ n / ↑n.factorial * rexp (-(κ * r)))) -/ field_simp
lemma Poi.nonneg {κ p φ} (h : Poi κ p φ) (hκ : 0 < κ) (hp : ∀ n, 0 ≤ p n) (r : ℝ) (hr : r ≥ 0) : 0 ≤ φ r :=
  (h r).nonneg fun n => by have := hp n; /-> this : 0 ≤ p n  ⊢ 0 ≤ p n * ((κ * r) ^ n / ↑n.factorial * rexp (-(κ * r))) -/ positivity
def pois (κ c : ℝ) (N : ℕ) (p : ℕ → ℝ) (r : ℝ) : ℝ := (∑ n ∈ range (N + 1), (p n - c) * ((κ * r) ^ n / n.factorial)) * exp (-(κ * r)) + c
lemma pois_poi (κ : ℝ) {c : ℝ} {N : ℕ} {p : ℕ → ℝ} (h : ∀ n ≥ N, p n = c) : Poi κ p (pois κ c N p) := fun r => by
  --> ⊢ HasSum (fun n => p n * ((κ * r) ^ n / ↑n.factorial * rexp (-(κ * r)))) (pois κ c N p r)
  have := (hasSum_sum_of_ne_finset_zero (L := .unconditional ℕ) (s := range (N + 1)) (f := fun n => (p n - c) * ((κ * r) ^ n / n.factorial))
    fun n hn => by simp [h n (by simp at hn; omega)]).mul_right (exp (-(κ * r)))
  --> this : HasSum (fun i => (p i - c) * ((κ * r) ^ i / ↑i.factorial) * rexp (-(κ * r))) ((∑ b ∈ range (N + 1), (p b - c) * ((κ * r) ^ b / ↑b.factorial)) * rexp (-(κ * r)))
  exact (this.add (Poi.const κ c r)).congr_fun fun n => by ring
lemma pois_der (κ : ℝ) {c : ℝ} {N : ℕ} {p : ℕ → ℝ} (h : ∀ n ≥ N, p n = c) (r : ℝ) :
    HasDerivAt (pois κ c N p) (pois κ 0 N (fun n => κ * (p (n + 1) - p n)) r) r := by
  have d := (hasDerivAt_id' r).const_mul κ
  --> d : HasDerivAt (fun y => κ * y) (κ * 1) r
  refine (((HasDerivAt.fun_sum fun n _ => ((d.fun_pow n).div_const _).const_mul (p n - c)).fun_mul d.fun_neg.exp).add_const c).congr_deriv ?_
  --> ⊢ (∑ i ∈ range (N + 1), (p i - c) * (↑i * (κ * r) ^ (i - 1) * (κ * 1) / ↑i.factorial)) * rexp (-(κ * r)) + (∑ i ∈ range (N + 1), (p i - c) * ((κ * r) ^ i / ↑i.factorial)) * (rexp (-(κ * r)) * -(κ * 1)) = pois κ 0 N (fun n => κ * (p (n + 1) - p n)) r
  have : ∑ n ∈ range (N + 1), (p n - c) * (n * (κ * r) ^ (n - 1) * (κ * 1) / n.factorial) = ∑ n ∈ range (N + 1), κ * (p (n + 1) - c) * ((κ * r) ^ n / n.factorial) := by
    rw [sum_range_succ', sum_range_succ, h (N + 1) (by omega)]; congr 1
    --> ⊢ ∑ k ∈ range N, (p (k + 1) - c) * (↑(k + 1) * (κ * r) ^ (k + 1 - 1) * (κ * 1) / ↑(k + 1).factorial) = ∑ x ∈ range N, κ * (p (x + 1) - c) * ((κ * r) ^ x / ↑x.factorial)
    · exact sum_congr rfl fun n _ => by simp only [Nat.add_sub_cancel, Nat.factorial_succ]; push_cast; /-> n : ℕ;  x✝ : n ∈ range N  ⊢ (p (n + 1) - c) * ((↑n + 1) * (κ * r) ^ n * (κ * 1) / ((↑n + 1) * ↑n.factorial)) = κ * (p (n + 1) - c) * ((κ * r) ^ n / ↑n.factorial) -/ field_simp
    --> ⊢ (p 0 - c) * (↑0 * (κ * r) ^ (0 - 1) * (κ * 1) / ↑(Nat.factorial 0)) = κ * (c - c) * ((κ * r) ^ N / ↑N.factorial)
    · simp
  rw [this, pois, add_zero]; simp only [Finset.sum_mul, ← sum_add_distrib]; /-> ⊢ ∑ x ∈ range (N + 1), (κ * (p (x + 1) - c) * ((κ * r) ^ x / ↑x.factorial) * rexp (-(κ * r)) + (p x - c) * ((κ * r) ^ x / ↑x.factorial) * (rexp (-(κ * r)) * -(κ * 1))) = ∑ i ∈ range (N + 1), (κ * (p (i + 1) - p i) - 0) * ((κ * r) ^ i / ↑i.factorial) * rexp (-(κ * r)) -/ exact sum_congr rfl fun n _ => by ring

lemma pair_ineq {a b E κ : ℝ} {p : ℕ → ℝ} {N : ℕ} (hκ : 0 < κ) (ha : 0 ≤ a) (hN : ∀ n ≥ N, p n = p N) (hp : ∀ n, 1 ≤ p n)
    (h1 : ∀ n < N + 2, 0 ≤ n * (a * ((n - 1 : ℕ) * p (n - 1 - 1) / κ) - E * p (n - 1) - κ * (κ * (p (n - 1 + 1 + 1) - p (n - 1 + 1)) - κ * (p (n - 1 + 1) - p (n - 1)))) / κ
      - 2 * (κ * (p (n + 1) - p n)) - b * p n)
    (h2 : E ≤ a * N / κ) (h3 : b ≤ N * (a * N / κ - E) / κ)
    {w : V3} {e : ℕ} (hw : w ⬝ᵥ ev e = 1) {F : X → ℝ} (hF : Test F) :
    0 ≤ ∫ x, (⟪grd w F x, grd w F x⟫ + (a * rr 0 x e - b / rr 0 x e - E) * (F x * F x)) := by
  have z {p : ℕ → ℝ} {c} (h : ∀ n ≥ N, p n = c) : ∀ n ≥ N, κ * (p (n + 1) - p n) = 0 := fun n hn => by simp [h n hn, h (n + 1) (by omega)]
  have P0 := pois_poi κ hN; have P1 := pois_poi κ (z hN); have P2 := pois_poi κ (z (z hN))
  --> P0 : Poi κ p (pois κ (p N) N p)
  --> P1 : Poi κ (fun n => κ * (p (n + 1) - p n)) (pois κ 0 N fun n => κ * (p (n + 1) - p n))
  --> P2 : Poi κ (fun n => κ * (κ * (p (n + 1 + 1) - p (n + 1)) - κ * (p (n + 1) - p n))) (pois κ 0 N fun n => κ * (κ * (p (n + 1 + 1) - p (n + 1)) - κ * (p (n + 1) - p n)))
  refine barta (pois_der κ hN) (pois_der κ (z hN)) (by unfold pois; fun_prop) (fun r hr => ?_) ?_ hw hF
  --> r : ℝ;  hr : r ≥ 0  ⊢ 0 < pois κ (p N) N p r
  · linarith [(P0.sub (.const κ 1)).nonneg hκ (fun n => sub_nonneg.2 (hp n)) r hr]
  --> ⊢ ∀ r ≥ 0, 0 ≤ r * (a * (r * pois κ (p N) N p r) - E * pois κ (p N) N p r - pois κ 0 N (fun n => κ * (κ * (p (n + 1 + 1) - p (n + 1)) - κ * (p (n + 1) - p n))) r) - 2 * pois κ 0 N (fun n => κ * (p (n + 1) - p n)) r - b * pois κ (p N) N p r
  refine (((((((P0.mul hκ).smul a).sub (P0.smul E)).sub P2).mul hκ).sub (P1.smul 2)).sub (P0.smul b)).nonneg hκ fun n => ?_
  --> n : ℕ
  --> ⊢ 0 ≤ ↑n * (a * (↑(n - 1) * p (n - 1 - 1) / κ) - E * p (n - 1) - κ * (κ * (p (n - 1 + 1 + 1) - p (n - 1 + 1)) - κ * (p (n - 1 + 1) - p (n - 1)))) / κ - 2 * (κ * (p (n + 1) - p n)) - b * p n
  by_cases hn : n < N + 2
  --> hn : n < N + 2
  · exact h1 n hn
  --> hn : ¬n < N + 2
  rw [hN n (by omega), hN (n + 1) (by omega), hN (n - 1) (by omega), hN (n - 1 - 1) (by omega), hN (n - 1 + 1) (by omega), hN (n - 1 + 1 + 1) (by omega)]
  --> ⊢ 0 ≤ ↑n * (a * (↑(n - 1) * p N / κ) - E * p N - κ * (κ * (p N - p N) - κ * (p N - p N))) / κ - 2 * (κ * (p N - p N)) - b * p N
  have : b ≤ n * (a * (n - 1 : ℕ) / κ - E) / κ := h3.trans (by have := sub_nonneg.2 h2; /-> this : 0 ≤ a * ↑N / κ - E  ⊢ ↑N * (a * ↑N / κ - E) / κ ≤ ↑n * (a * ↑(n - 1) / κ - E) / κ -/ gcongr <;> omega)
  exact (mul_nonneg (sub_nonneg.2 this) (zero_le_one.trans (hp N))).trans_eq (by ring)

def mono (m : ℕ → ℕ) (r : ℕ → ℝ) : ℝ := ∏ e ∈ range 6, r e ^ m e
def low (m : ℕ → ℕ) (f : ℕ) (e : ℕ) : ℕ := m e - if e = f then 1 else 0
@[fun_prop] lemma mono_cont (m : ℕ → ℕ) : Continuous (mono m) := by unfold mono; /-> ⊢ Continuous fun r => ∏ e ∈ range 6, r e ^ m e -/ fun_prop
lemma mono_add (m n : ℕ → ℕ) (r : ℕ → ℝ) : mono (fun e => m e + n e) r = mono m r * mono n r := by simp only [mono, pow_add, prod_mul_distrib]
def dmono (w : V3) (m : ℕ → ℕ) (j : (ℕ → ℝ) × (ℕ → Space)) : Space := ∑ f ∈ range 6, ((w ⬝ᵥ ev f) * (m f * mono (low m f) j.1)) • j.2 f
@[fun_prop] lemma dmono_cont (w : V3) (m : ℕ → ℕ) : Continuous (dmono w m) := by unfold dmono; /-> ⊢ Continuous fun j => ∑ f ∈ range 6, (w ⬝ᵥ ev f * (↑(m f) * mono (low m f) j.1)) • j.2 f -/ fun_prop
lemma hasG_mono (w : V3) (m : ℕ → ℕ) {ε : ℝ} {x : X} (h : ∀ e, 0 < rr ε x e) : HasG w (fun x => mono m (rr ε x)) x (dmono w m (rr ε x, nn ε x)) := by
  have k (e) := (hasG_rr w (h e)).comp (hasDerivAt_pow (m e) _)
  --> k : ∀ (e : ℕ), HasG w (fun x => rr ε x e ^ m e) x ((↑(m e) * rr ε x e ^ (m e - 1)) • (w ⬝ᵥ ev e) • nn ε x e)
  have d : HasFDerivAt (fun x => mono m (rr ε x)) _ x := HasFDerivAt.finset_prod (u := range 6) fun e _ => (k e).1.hasFDerivAt
  --> d : HasFDerivAt (fun x => mono m (rr ε x)) (∑ i ∈ range 6, (∏ j ∈ (range 6).erase i, rr ε x j ^ m j) • fderiv ℝ (fun x => rr ε x i ^ m i) x) x
  refine ⟨d.differentiableAt, Eq.trans (b := ∑ e ∈ range 6, (∏ j ∈ (range 6).erase e, rr ε x j ^ m j) • grd w (fun x => rr ε x e ^ m e) x) ?_ (sum_congr rfl fun e he => ?_)⟩
  --> ⊢ grd w (fun x => mono m (rr ε x)) x = ∑ e ∈ range 6, (∏ j ∈ (range 6).erase e, rr ε x j ^ m j) • grd w (fun x => rr ε x e ^ m e) x
  · ext; /-> i✝ : Fin 3  ⊢ (grd w (fun x => mono m (rr ε x)) x).ofLp i✝ = (∑ e ∈ range 6, …).ofLp i✝ -/ simp [grd, d.fderiv]
  --> e : ℕ;  he : e ∈ range 6
  --> ⊢ (∏ j ∈ (range 6).erase e, rr ε x j ^ m j) • grd w (fun x => rr ε x e ^ m e) x = (w ⬝ᵥ ev e * (↑(m e) * mono (low m e) (rr ε x, nn ε x).1)) • (rr ε x, nn ε x).2 e
  · rw [(k e).2, mono, ← mul_prod_erase _ _ he, prod_congr rfl (f := fun j => rr ε x j ^ low m e j) (g := fun j => rr ε x j ^ m j) fun j hj => by simp [low, ne_of_mem_erase hj]]
    --> ⊢ … • (↑(m e) * rr ε x e ^ (m e - 1)) • (w ⬝ᵥ ev e) • nn ε x e = (w ⬝ᵥ ev e * (↑(m e) * ((rr ε x, nn ε x).1 e ^ low m e e * ∏ j ∈ (range 6).erase e, rr ε x j ^ m j))) • (rr ε x, nn ε x).2 e
    simp only [smul_smul, low, if_true]; congr 1; /-> ⊢ … * (↑(m e) * rr ε x e ^ (m e - 1) * w ⬝ᵥ ev e) = w ⬝ᵥ ev e * (↑(m e) * (rr ε x e ^ (m e - 1) * …)) -/ ring

end TQ
end

/-! ## The stored Gram matrices add up to a divergence -/
noncomputable section
namespace TQ
open Real Filter Topology Matrix Finset Numerics
open scoped RealInnerProductSpace

lemma un_dot (i : Fin 3) (v : V3) : un i ⬝ᵥ v = v i := by simp [un, dotProduct, Fin.val_inj]
lemma pv_eq {e : ℕ} (he : e < 6) (i : Fin 3) : pv e i = ev e i := by interval_cases e <;> fin_cases i <;> simp [pv, ev]
lemma pv_dot {e i : ℕ} (he : e < 6) (hi : i < 3) : un i ⬝ᵥ ev e = pv e i := (un_dot ⟨i, hi⟩ _).trans (pv_eq he ⟨i, hi⟩).symm
lemma inner_vc (p q : V3) (x : X) : ⟪vc p x, vc q x⟫ = ∑ g ∈ range 6, dotc (p 0) (p 1) (p 2) (q 0) (q 1) (q 2) g * rr 0 x g ^ 2 := by
  simp [rr_zero, EuclideanSpace.norm_sq_eq, PiLp.inner_apply, sum_range_succ, dotc, pv, ev, vc, dotProduct, Fin.sum_univ_three]; ring
lemma inner_nn {e f : ℕ} (he : e < 6) (hf : f < 6) (x : X) : ⟪nn 0 x e, nn 0 x f⟫ = ∑ g ∈ range 6, dots e f g * (rr 0 x g * rr 0 x g / (rr 0 x e * rr 0 x f)) := by
  simp only [nn, real_inner_smul_left, real_inner_smul_right, inner_vc, Finset.mul_sum, ← pv_eq he, ← pv_eq hf]
  --> ⊢ ∑ i ∈ range 6, (rr 0 x f)⁻¹ * ((rr 0 x e)⁻¹ * (dotc (pv e ↑0) (pv e ↑1) (pv e ↑2) (pv f ↑0) (pv f ↑1) (pv f ↑2) i * rr 0 x i ^ 2)) = …
  exact sum_congr rfl fun g _ => by simp only [dots, Fin.val_zero, Fin.val_one, Fin.val_two]; /-> g : ℕ;  x✝ : g ∈ range 6  ⊢ (rr 0 x f)⁻¹ * ((rr 0 x e)⁻¹ * (dotc (pv e 0) (pv e 1) (pv e 2) (pv f 0) (pv f 1) (pv f 2) g * rr 0 x g ^ 2)) = dotc (pv e 0) (pv e 1) (pv e 2) (pv f 0) (pv f 1) (pv f 2) g * … -/ ring

def enc (m : ℕ → ℕ) : ℕ := ∑ e ∈ range 6, m e * 8 ^ e
def dig (n e : ℕ) : ℕ := n / 8 ^ e % 8
def dl (g e : ℕ) : ℕ := if e = g then 1 else 0
lemma enc_add (m n : ℕ → ℕ) : enc (fun e => m e + n e) = enc m + enc n := by simp only [enc, add_mul, sum_add_distrib]
lemma enc_dl (g : ℕ) : enc (dl g) = step g := by simp [enc, dl, step]
lemma mono_dl (g : ℕ) (r : ℕ → ℝ) : mono (dl g) r = if g < 6 then r g else 1 := by simp [mono, dl]
lemma mono_congr {m n : ℕ → ℕ} (h : ∀ e < 6, m e = n e) (r : ℕ → ℝ) : mono m r = mono n r := prod_congr rfl fun e he => by rw [h e (mem_range.1 he)]
lemma mono_pos (m : ℕ → ℕ) {r : ℕ → ℝ} (h : ∀ e, 0 < r e) : 0 < mono m r := prod_pos fun e _ => pow_pos (h e) _
lemma enc_dig {m : ℕ → ℕ} (h : ∀ e < 6, m e < 8) : enc m < 262144 ∧ ∀ e < 6, dig (enc m) e = m e := by
  simp only [Nat.forall_lt_succ_right, Nat.not_lt_zero, false_imp_iff, implies_true, true_and] at h
  --> h : ((((m 0 < 8 ∧ m 1 < 8) ∧ m 2 < 8) ∧ m 3 < 8) ∧ m 4 < 8) ∧ m 5 < 8
  simp only [enc, dig, sum_range_succ, sum_range_zero]
  --> ⊢ 0 + m 0 * 8 ^ 0 + m 1 * 8 ^ 1 + m 2 * 8 ^ 2 + m 3 * 8 ^ 3 + m 4 * 8 ^ 4 + m 5 * 8 ^ 5 < 262144 ∧ ∀ e < 6, (0 + m 0 * 8 ^ 0 + m 1 * 8 ^ 1 + m 2 * 8 ^ 2 + m 3 * 8 ^ 3 + m 4 * 8 ^ 4 + m 5 * 8 ^ 5) / 8 ^ e % 8 = m e
  exact ⟨by omega, fun e he => by interval_cases e <;> omega⟩

def Rep (r : ℕ → ℝ) (p : ℕ → ℝ) (v : ℝ) : Prop := ∀ N, N = 262144 → ∑ t ∈ range N, p t * mono (dig t) r = v * mono (fun _ => 1) r
section
variable {r p q : ℕ → ℝ} {v w : ℝ}
lemma Rep.congr (h : Rep r p v) (hp : ∀ t, p t = q t) (hv : v = w) : Rep r q w := by rwa [← funext hp, ← hv]
lemma Rep.zero : Rep r (fun _ => 0) 0 := fun N _ => by simp
lemma Rep.add (h : Rep r p v) (k : Rep r q w) : Rep r (fun t => p t + q t) (v + w) := fun N e => by simp only [add_mul, sum_add_distrib, h N e, k N e]
lemma Rep.sub (h : Rep r p v) (k : Rep r q w) : Rep r (fun t => p t - q t) (v - w) := fun N e => by simp only [sub_mul, sum_sub_distrib, h N e, k N e]
lemma Rep.smul (h : Rep r p v) (c : ℝ) : Rep r (fun t => c * p t) (c * v) := fun N e => by simp only [mul_assoc, ← Finset.mul_sum, h N e]
lemma Rep.sum {n : ℕ} {p : ℕ → ℕ → ℝ} {v : ℕ → ℝ} (h : ∀ i < n, Rep r (p i) (v i)) : Rep r (fun t => ∑ i ∈ range n, p i t) (∑ i ∈ range n, v i) := fun N e => by
  --> ⊢ ∑ t ∈ range N, (fun t => ∑ i ∈ range n, p i t) t * mono (dig t) r = (∑ i ∈ range n, v i) * mono (fun x => 1) r
  simp only [Finset.sum_mul]; rw [sum_comm]; /-> ⊢ ∑ y ∈ range n, ∑ x ∈ range N, p y x * mono (dig x) r = ∑ i ∈ range n, v i * mono (fun x => 1) r -/ exact sum_congr rfl fun i hi => h i (mem_range.1 hi) N e
lemma Rep.eq_zero (h : Rep r p v) (hr : ∀ e, 0 < r e) (hp : ∀ t < 262144, p t = 0) : v = 0 := by
  have := h _ rfl
  --> this : ∑ t ∈ range 262144, p t * mono (dig t) r = v * mono (fun x => 1) r
  rw [sum_eq_zero fun t ht => by rw [hp t (mem_range.1 ht), zero_mul]] at this
  --> this : 0 = v * mono (fun x => 1) r
  exact (mul_eq_zero.1 this.symm).resolve_right (mono_pos _ hr).ne'
end

def dm (m : ℕ → ℕ) (v : ℕ) (r : ℕ → ℝ) : ℝ := if v < 6 then m v * mono (low m v) r else mono m r
lemma rep_one {r : ℕ → ℝ} (hr : ∀ e, 0 < r e) {m : ℕ → ℕ} (hm : ∀ e < 6, m e ≤ 4) (g h e f v : ℕ) (hef : e ≠ f ∨ e = 6 ∨ g = e) :
    Rep r (fun t => if enc m + (37449 + step g + step h) = t + step e + step f + step v then ((if v < 6 then enc m / step v % 8 else 1 : ℕ) : ℝ) else 0)
      (mono (dl g) r * mono (dl h) r / (mono (dl e) r * mono (dl f) r) * dm m v r) := by
  have key {m : ℕ → ℕ} (hm : ∀ e < 6, m e ≤ 4) : Rep r (fun t => if enc m + (37449 + step g + step h) = t + step e + step f then 1 else 0)
      (mono (dl g) r * mono (dl h) r / (mono (dl e) r * mono (dl f) r) * mono m r) := by
    let n (x) := m x + 1 + dl g x + dl h x - dl e x - dl f x
    have h1 : ∀ x < 6, n x + dl e x + dl f x = m x + 1 + dl g x + dl h x := fun x hx => by simp only [n, dl]; /-> x : ℕ;  hx : x < 6  ⊢ ((((((m x + 1 + if x = g then 1 else 0) + if x = h then 1 else 0) - if x = e then 1 else 0) - if x = f then 1 else 0) + if x = e then 1 else 0) + if x = f then 1 else 0) = (m x + 1 + if x = g then 1 else 0) + if x = h then 1 else 0 -/ split_ifs <;> omega
    obtain ⟨h2, h3⟩ := enc_dig (m := n) fun x hx => by have := hm x hx; simp only [n, dl]; /-> x : ℕ;  hx : x < 6;  this : m x ≤ 4  ⊢ ((((m x + 1 + if x = g then 1 else 0) + if x = h then 1 else 0) - if x = e then 1 else 0) - if x = f then 1 else 0) < 8 -/ split_ifs <;> omega
    --> h2 : enc n < 262144;  h3 : ∀ e < 6, dig (enc n) e = n e
    clear_value n
    have h4 : enc (fun x => n x + dl e x + dl f x) = enc fun x => m x + 1 + dl g x + dl h x := sum_congr rfl fun x hx => by simp only [h1 x (mem_range.1 hx)]
    have h5 := mono_congr h1 r
    --> h5 : mono (fun e_1 => n e_1 + dl e e_1 + dl f e_1) r = mono (fun e => m e + 1 + dl g e + dl h e) r
    have h6 : enc (fun _ => 1) = 37449 := by decide
    --> h6 : (enc fun x => 1) = 37449
    simp only [enc_add, enc_dl, mono_add, h6] at h4 h5
    --> h4 : enc n + step e + step f = enc m + 37449 + step g + step h
    --> h5 : mono n r * mono (dl e) r * mono (dl f) r = mono m r * mono (fun e => 1) r * mono (dl g) r * mono (dl h) r
    intro N hN
    --> N : ℕ;  hN : N = 262144  ⊢ ∑ t ∈ range N, … t * mono (dig t) r = … * mono m r * mono (fun x => 1) r
    rw [sum_eq_single_of_mem (enc n) (mem_range.2 (hN ▸ h2)) fun t _ ht => by beta_reduce; /-> t : ℕ;  x✝ : t ∈ range N;  ht : t ≠ enc n  ⊢ (if enc m + (37449 + step g + step h) = t + step e + step f then 1 else 0) * mono (dig t) r = 0 -/ rw [if_neg (by omega), zero_mul]]
    --> ⊢ … (enc n) * mono (dig (enc n)) r = …
    beta_reduce; rw [if_pos (by omega), mono_congr h3]
    --> ⊢ 1 * mono n r = …
    have := mono_pos (dl e) hr; have := mono_pos (dl f) hr
    --> this✝ : 0 < mono (dl e) r;  this : 0 < mono (dl f) r
    field_simp; /-> ⊢ mono n r * mono (dl e) r * mono (dl f) r = mono (dl g) r * mono (dl h) r * mono m r * mono (fun x => 1) r -/ linarith
  by_cases hv : v < 6
  --> hv : v < 6
  · have : enc m / step v % 8 = m v := by rw [step, if_pos hv]; /-> ⊢ enc m / 8 ^ v % 8 = m v -/ exact (enc_dig fun e he => by have := hm e he; omega).2 v hv
    simp only [dm, if_pos hv, this]
    --> ⊢ Rep r (fun t => if … then ↑(m v) else 0) (… * (↑(m v) * mono (low m v) r))
    refine ((key (m := low m v) fun e he => (Nat.sub_le _ _).trans (hm e he)).smul (m v)).congr (fun t => ?_) (by ring)
    --> t : ℕ
    --> ⊢ (↑(m v) * if enc (low m v) + (37449 + step g + step h) = t + step e + step f then 1 else 0) = …
    by_cases h0 : m v = 0; /-> h0 : m v = 0 -/ simp [h0]
    --> h0 : ¬m v = 0
    have : enc m = enc (low m v) + step v := by
      rw [← enc_dl, ← enc_add]; congr; ext x; simp only [low, dl]; split_ifs with k; subst k; omega; /-> x : ℕ;  k : ¬x = v  ⊢ m x = m x - 0 + 0 -/ omega
    simp only [mul_ite, mul_one, mul_zero]; /-> ⊢ (if … then ↑(m v) else 0) = … -/ exact if_congr (by omega) rfl rfl
  --> hv : ¬v < 6
  · simpa only [dm, if_neg hv, show step v = 0 from if_neg hv, add_zero, Nat.cast_one] using key hm

def Qv (s k c d v : ℕ) (r : ℕ → ℝ) : ℝ := ∑ i ∈ range nb, ∑ j ∈ range nb, Numerics.gram s k (2 * i + c) (2 * j + d) * dm (fun e => pw i e + pw j e) v r
lemma rep_term (F : Facts) {r : ℕ → ℝ} (hr : ∀ e, 0 < r e) (s k c d g h e f v : ℕ) (x : ℝ) (hef : e ≠ f ∨ e = 6 ∨ g = e) :
    Rep r (term s k c d g h e f v x) (x * (mono (dl g) r * mono (dl h) r / (mono (dl e) r * mono (dl f) r)) * Qv s k c d v r) := by
  refine (Rep.sum (n := nb) fun i hi => Rep.sum (n := nb) fun j hj => (rep_one hr (m := fun e => pw i e + pw j e)
    (fun e he => add_le_add (F.f_power i hi e he).1 (F.f_power j hj e he).1) g h e f v hef).smul (x * Numerics.gram s k (2 * i + c) (2 * j + d))).congr (fun t => ?_) ?_
  --> t : ℕ
  --> ⊢ (∑ i ∈ range nb, ∑ i_1 ∈ range nb, x * Numerics.gram s k (2 * i + c) (2 * i_1 + d) * if (enc fun e => pw i e + pw i_1 e) + (37449 + step g + step h) = t + step e + step f + step v then ↑(if v < 6 then (enc fun e => pw i e + pw i_1 e) / step v % 8 else 1) else 0) = term s k c d g h e f v x t
  · have hp (u) : poly s k c d u = ∑ i ∈ range nb, ∑ j ∈ range nb, if code i + code j = pcode u then Numerics.gram s k (2 * i + c) (2 * j + d) else 0 :=
      sum_congr rfl fun i _ => ite_eq_right_iff.2 fun h0 => (sum_eq_zero fun j hj => if_neg (by simpa using sum_eq_zero_iff.1 h0 j hj)).symm
    have hc (i j) : enc (fun e => pw i e + pw j e) = code i + code j := enc_add _ _
    simp only [term, hc, hp]
    generalize t + step e + step f + step v = A; generalize 37449 + step g + step h = B
    --> A B : ℕ  ⊢ (long)
    by_cases H : B ≤ A ∧ lookup (A - B) < products ∧ pcode (lookup (A - B)) = A - B
    --> H : B ≤ A ∧ lookup (A - B) < products ∧ pcode (lookup (A - B)) = A - B  ⊢ (long)
    · rw [if_pos H, H.2.2]; simp only [Finset.mul_sum]
      --> ⊢ (∑ x_1 ∈ range nb, ∑ x_2 ∈ range nb, x * Numerics.gram s k (2 * x_1 + c) (2 * x_2 + d) * if code x_1 + code x_2 + B = A then ↑(if v < 6 then (code x_1 + code x_2) / step v % 8 else 1) else 0) = ∑ x_1 ∈ range nb, ∑ i ∈ range nb, x * ↑(if v < 6 then (A - B) / step v % 8 else 1) * if code x_1 + code i = A - B then Numerics.gram s k (2 * x_1 + c) (2 * i + d) else 0
      refine sum_congr rfl fun i _ => sum_congr rfl fun j _ => ?_
      --> i : ℕ;  x✝¹ : i ∈ range nb;  j : ℕ;  x✝ : j ∈ range nb
      --> ⊢ (x * Numerics.gram s k (2 * i + c) (2 * j + d) * if code i + code j + B = A then ↑(if v < 6 then (code i + code j) / step v % 8 else 1) else 0) = … * if code i + code j = A - B then Numerics.gram s k (2 * i + c) (2 * j + d) else 0
      by_cases k : code i + code j = A - B
      --> hp : ∀ (u : ℕ), poly s k✝ c d u = ∑ i ∈ range nb, ∑ j ∈ range nb, if code i + code j = pcode u then Numerics.gram s k✝ (2 * i + c) (2 * j + d) else 0
      --> k : code i + code j = A - B
      --> ⊢ (x * Numerics.gram s k✝ (2 * i + c) (2 * j + d) * …) = … * if code i + code j = A - B then Numerics.gram s k✝ (2 * i + c) (2 * j + d) else 0
      · rw [if_pos k, if_pos (by omega), k]; /-> ⊢ … * … = x * ↑(if v < 6 then (A - B) / step v % 8 else 1) * … -/ ring
      --> hp : ∀ (u : ℕ), poly s k✝ c d u = ∑ i ∈ range nb, ∑ j ∈ range nb, if code i + code j = pcode u then Numerics.gram s k✝ (2 * i + c) (2 * j + d) else 0
      --> k : ¬code i + code j = A - B
      --> ⊢ (x * Numerics.gram s k✝ (2 * i + c) (2 * j + d) * …) = … * if code i + code j = A - B then Numerics.gram s k✝ (2 * i + c) (2 * j + d) else 0
      · rw [if_neg k, if_neg (by omega)]; /-> ⊢ x * Numerics.gram s k✝ (2 * i + c) (2 * j + d) * 0 = x * ↑(if v < 6 then (A - B) / step v % 8 else 1) * 0 -/ ring
    --> H : ¬(B ≤ A ∧ lookup (A - B) < products ∧ pcode (lookup (A - B)) = A - B)  ⊢ (long)
    · rw [if_neg H]
      --> ⊢ (∑ x_1 ∈ range nb, ∑ x_2 ∈ range nb, x * Numerics.gram s k (2 * x_1 + c) (2 * x_2 + d) * if code x_1 + code x_2 + B = A then ↑(if v < 6 then (code x_1 + code x_2) / step v % 8 else 1) else 0) = 0
      refine sum_eq_zero fun i hi => sum_eq_zero fun j hj => ?_
      --> i : ℕ;  hi : i ∈ range nb;  j : ℕ;  hj : j ∈ range nb
      --> ⊢ (x * Numerics.gram s k (2 * i + c) (2 * j + d) * if code i + code j + B = A then ↑(if v < 6 then (code i + code j) / step v % 8 else 1) else 0) = 0
      rw [if_neg fun k => H ⟨by omega, by rw [show A - B = code i + code j by omega]; exact F.f_look i (mem_range.1 hi) j (mem_range.1 hj)⟩, mul_zero]
  --> ⊢ ∑ i ∈ range nb, ∑ i_1 ∈ range nb, x * Numerics.gram s k (2 * i + c) (2 * i_1 + d) * (mono (dl g) r * mono (dl h) r / (mono (dl e) r * mono (dl f) r) * dm (fun e => pw i e + pw i_1 e) v r) = … * Qv s k c d v r
  · simp only [Qv, Finset.mul_sum]; /-> ⊢ … = ∑ x_1 ∈ range nb, ∑ i ∈ range nb, … * (Numerics.gram s k (2 * x_1 + c) (2 * i + d) * dm (fun e => pw x_1 e + pw i e) v r) -/ exact sum_congr rfl fun i _ => sum_congr rfl fun j _ => by ring

def mlt (b : ℕ) (r : ℕ → ℝ) : ℝ := (mono (dl (mi b 0)) r + mono (dl (mi b 1)) r - mono (dl (mi b 2)) r) * mono (dl (mi b 3)) r / mono (dl (mi b 4)) r
def FF (s c d : ℕ) (x : X) : ℝ :=
  ∑ e ∈ range 6, ∑ f ∈ range 6, ⟪nn 0 x e, nn 0 x f⟫ * (Qv s (9 * (3 + e) + (3 + f)) c d 6 (rr 0 x) - ∑ i ∈ range 3, pv f i / 2 * Qv s (9 * i + (3 + e)) c d f (rr 0 x))
  - ∑ i ∈ range 3, ∑ e ∈ range 6, pv e i / rr 0 x e * Qv s (9 * i + (3 + e)) c d 6 (rr 0 x) + ∑ b ∈ range (19 + extra), mlt b (rr 0 x) * Qv s (81 + b) c d 6 (rr 0 x)
lemma rep_current (F : Facts) {r : ℕ → ℝ} (hr : ∀ e, 0 < r e) (s c d i j : ℕ) :
    Rep r (current s c d i j) (∑ e ∈ range 6, pv e j / r e * Qv s (9 * i + (3 + e)) c d 6 r) :=
  Rep.sum fun e he => (rep_term F hr _ _ _ _ _ _ _ _ _ _ (by omega)).congr (fun _ => rfl) (by simp [mono_dl, he, div_eq_mul_inv])
lemma rep_scalar (F : Facts) {x : X} (hr : ∀ e, 0 < rr 0 x e) (s c d : ℕ) : Rep (rr 0 x) (Numerics.scalar s c d) (FF s c d x) := by
  refine Rep.add (Rep.sub (Rep.sum fun e he => Rep.sum fun f hf => ?_) (Rep.sum fun i _ => rep_current F hr s c d i i)) (Rep.sum fun b _ => ?_)
  --> e : ℕ;  he : e < 6;  f : ℕ;  hf : f < 6
  --> ⊢ Rep (rr 0 x) (fun t => ∑ g ∈ range 6, if acute e f g = 0 then 0 else term s (9 * (3 + e) + (3 + f)) c d g g e f 6 (dots e f g) t - ∑ i ∈ range 3, term s (9 * i + (3 + e)) c d g g e f f (Numerics.slope e f g i) t) (⟪nn 0 x e, nn 0 x f⟫ * (Qv s (9 * (3 + e) + (3 + f)) c d 6 (rr 0 x) - ∑ i ∈ range 3, pv f i / 2 * Qv s (9 * i + (3 + e)) c d f (rr 0 x)))
  · rw [inner_nn he hf, Finset.sum_mul]
    --> ⊢ Rep (rr 0 x) … (∑ i ∈ range 6, dots e f i * (rr 0 x i * rr 0 x i / (rr 0 x e * rr 0 x f)) * …)
    refine Rep.sum fun g hg => ?_
    --> g : ℕ;  hg : g < 6
    --> ⊢ Rep (rr 0 x) (fun t => …) (dots e f g * (rr 0 x g * rr 0 x g / (rr 0 x e * rr 0 x f)) * …)
    by_cases h0 : dots e f g = 0
    --> h0 : dots e f g = 0
    · simpa [acute, h0] using Rep.zero
    --> h0 : ¬dots e f g = 0
    have : e ≠ f ∨ e = 6 ∨ g = e := by
      by_contra! k; obtain ⟨rfl, -, k⟩ := k; apply h0
      --> hf : e < 6;  h0 : ¬dots e e g = 0;  k : g ≠ e  ⊢ dots e e g = 0
      interval_cases e <;> interval_cases g <;> first | exact absurd rfl k | norm_num [dots, dotc, pv]
    simp only [acute, if_neg h0, one_ne_zero, if_false]
    --> ⊢ Rep (rr 0 x) (fun t => …) …
    refine ((rep_term F hr _ _ _ _ _ _ _ _ _ _ this).sub (Rep.sum fun i _ => rep_term F hr _ _ _ _ _ _ _ _ _ _ this)).congr (fun _ => rfl) ?_
    simp only [mono_dl, if_pos he, if_pos hf, if_pos hg, Numerics.slope, sum_range_succ, sum_range_zero]; ring
  --> b : ℕ;  x✝ : b < 19 + extra
  --> ⊢ Rep (rr 0 x) (fun t => (fun b k => term s (81 + b) c d (mi b k) (mi b 3) (mi b 4) 6 6 unit t) b 0 + (fun b k => term s (81 + b) c d (mi b k) (mi b 3) (mi b 4) 6 6 unit t) b 1 - (fun b k => term s (81 + b) c d (mi b k) (mi b 3) (mi b 4) 6 6 unit t) b 2) (mlt b (rr 0 x) * Qv s (81 + b) c d 6 (rr 0 x))
  · have k (j) := rep_term F hr s (81 + b) c d (mi b j) (mi b 3) (mi b 4) 6 6 unit (by omega)
    --> k : ∀ (j : ℕ), Rep (rr 0 x) (term s (81 + b) c d (mi b j) (mi b 3) (mi b 4) 6 6 unit) (unit * (mono (dl (mi b j)) (rr 0 x) * mono (dl (mi b 3)) (rr 0 x) / (mono (dl (mi b 4)) (rr 0 x) * mono (dl 6) (rr 0 x))) * Qv s (81 + b) c d 6 (rr 0 x))
    exact (((k 0).add (k 1)).sub (k 2)).congr (fun _ => rfl) (by simp only [mlt, mono_dl 6, unit, lt_irrefl, if_false]; ring)

/-- The pointwise quadratic form of the stored Gram matrices. -/
def gen (f : St) (x : X) (H c : ℕ) : Space := if H < 3 then grd (un H) (f c) x else f c x • nn 0 x (H - 3)
def null (s : ℕ) (f : St) (x : X) : ℝ := ∑ c ∈ range 2, ∑ d ∈ range 2,
  (∑ H ∈ range 9, ∑ K ∈ range 9, (if H < 3 ∨ 3 ≤ K then Qv s (9 * H + K) c d 6 (rr 0 x) else 0) * ⟪gen f x H c, gen f x K d⟫
    + (∑ b ∈ range (19 + extra), mlt b (rr 0 x) * Qv s (81 + b) c d 6 (rr 0 x)) * (f c x * f d x))

@[fun_prop] lemma Qv_cont (s k c d v : ℕ) : Continuous (Qv s k c d v) := by unfold Qv dm; /-> ⊢ Continuous fun r => ∑ i ∈ range nb, ∑ j ∈ range nb, Numerics.gram s k (2 * i + c) (2 * j + d) * if v < 6 then ↑((fun e => pw i e + pw j e) v) * mono (low (fun e => pw i e + pw j e) v) r else mono (fun e => pw i e + pw j e) r -/ split_ifs <;> fun_prop
lemma hasG_Qv (s k c d : ℕ) {i : ℕ} (hi : i < 3) {ε : ℝ} {x : X} (h : ∀ e, 0 < rr ε x e) :
    HasG (un i) (fun x => Qv s k c d 6 (rr ε x)) x (∑ f ∈ range 6, (pv f i * Qv s k c d f (rr ε x)) • nn ε x f) := by
  refine (HasG.sum (s := range nb) fun a _ => HasG.sum (s := range nb) fun b _ => (hasG_mono (un i) (fun e => pw a e + pw b e) h).smul (Numerics.gram s k (2 * a + c) (2 * b + d))).congr ?_
  --> ⊢ ∑ i_1 ∈ range nb, ∑ i_2 ∈ range nb, Numerics.gram s k (2 * i_1 + c) (2 * i_2 + d) • dmono (un i) (fun e => pw i_1 e + pw i_2 e) (rr ε x, nn ε x) = ∑ f ∈ range 6, …
  simp only [dmono, Finset.smul_sum, sum_comm (t := range 6)]
  --> ⊢ ∑ y ∈ range 6, ∑ x_1 ∈ range nb, ∑ x_2 ∈ range nb, Numerics.gram s k (2 * x_1 + c) (2 * x_2 + d) • (un i ⬝ᵥ ev y * (↑(pw x_1 y + pw x_2 y) * mono (low (fun e => pw x_1 e + pw x_2 e) y) (rr ε x))) • nn ε x y = …
  refine sum_congr rfl fun f hf => ?_
  --> f : ℕ;  hf : f ∈ range 6
  --> ⊢ ∑ x_1 ∈ range nb, ∑ x_2 ∈ range nb, … • (un i ⬝ᵥ ev f * (↑(pw x_1 f + pw x_2 f) * mono (low (fun e => pw x_1 e + pw x_2 e) f) (rr ε x))) • nn ε x f = …
  rw [mem_range] at hf
  --> hf : f < 6
  simp only [Qv, dm, if_pos hf, pv_dot hf hi, Finset.mul_sum, Finset.sum_smul, smul_smul, mul_left_comm (pv f i)]

set_option maxHeartbeats 2000000 in
lemma has_null (F : Facts) {s : ℕ} (hs : s < 4) {f : St} (hf : ∀ c, Test (f c)) : Has (null s f) 0 := by
  have h := (Has.sum (s := range 2) fun c _ => Has.sum (s := range 2) fun d _ => Has.sum (s := range 3) fun i hi => Has.sum (s := range 6) fun e _ =>
    ibp (un i) e (H := Qv s (9 * i + (3 + e)) c d 6) (H' := fun j => ∑ f ∈ range 6, (pv f i * Qv s (9 * i + (3 + e)) c d f j.1) • j.2 f) (by fun_prop) (by fun_prop)
      (fun ε hε x => hasG_Qv _ _ _ _ (mem_range.1 hi) (rr_pos hε x)) ((hf c).mul (hf d))).smul (1 / 2)
  simp only [sum_const_zero, mul_zero] at h
  --> h : Has (fun t => 1 / 2 * ∑ x ∈ range 2, ∑ x_1 ∈ range 2, ∑ x_2 ∈ range 3, ∑ x_3 ∈ range 6, (2 * un x_2 ⬝ᵥ ev x_3 * Qv s (9 * x_2 + (3 + x_3)) x x_1 6 (rr 0 t) * (f x t * f x_1 t) / rr 0 t x_3 + ⟪nn 0 t x_3, Qv s (9 * x_2 + (3 + x_3)) x x_1 6 (rr 0 t) • grd (un x_2) (fun x_4 => f x x_4 * f x_1 x_4) t + (f x t * f x_1 t) • ∑ x_4 ∈ range 6, (pv x_4 x_2 * Qv s (9 * x_2 + (3 + x_3)) x x_1 x_4 (rr 0 t)) • nn 0 t x_4⟫)) 0
  suffices k : _ =ᵐ[volume] null s f from ⟨h.1.congr k, (integral_congr_ae k).symm.trans h.2⟩
  filter_upwards [ae_reg] with x hx
  --> x : X;  hx : ∀ (e : ℕ), 0 < rr 0 x e
  --> ⊢ 1 / 2 * ∑ x_1 ∈ range 2, ∑ x_2 ∈ range 2, ∑ x_3 ∈ range 3, ∑ x_4 ∈ range 6, (2 * un x_3 ⬝ᵥ ev x_4 * Qv s (9 * x_3 + (3 + x_4)) x_1 x_2 6 (rr 0 x) * (f x_1 x * f x_2 x) / rr 0 x x_4 + ⟪nn 0 x x_4, Qv s (9 * x_3 + (3 + x_4)) x_1 x_2 6 (rr 0 x) • grd (un x_3) (fun x => f x_1 x * f x_2 x) x + (f x_1 x * f x_2 x) • ∑ x_5 ∈ range 6, (pv x_5 x_3 * Qv s (9 * x_3 + (3 + x_4)) x_1 x_2 x_5 (rr 0 x)) • nn 0 x x_5⟫) = null s f x
  clear h
  have R := rep_scalar F hx s
  --> R : ∀ (c d : ℕ), Rep (rr 0 x) (Numerics.scalar s c d) (FF s c d x)
  have s0 := (R 0 0).eq_zero hx fun t ht => (F.f_scalar s hs t ht).1
  --> s0 : FF s 0 0 x = 0
  have s1 := (R 1 1).eq_zero hx fun t ht => (F.f_scalar s hs t ht).2.1
  --> s1 : FF s 1 1 x = 0
  have s2 := ((R 0 1).add (R 1 0)).eq_zero hx fun t ht => (F.f_scalar s hs t ht).2.2
  --> s2 : FF s 0 1 x + FF s 1 0 x = 0
  have s3 : ∑ c ∈ range 2, ∑ d ∈ range 2, ∑ i ∈ range 3, ∑ j ∈ range 3,
      (Qv s (9 * i + j) c d 6 (rr 0 x) * ⟪grd (un i) (f c) x, grd (un j) (f d) x⟫ + Qv s (9 * j + i) d c 6 (rr 0 x) * ⟪grd (un j) (f d) x, grd (un i) (f c) x⟫) = 0 := by
    refine sum_eq_zero fun c hc => sum_eq_zero fun d hd => sum_eq_zero fun i hi => sum_eq_zero fun j hj => ?_
    --> c : ℕ;  hc : c ∈ range 2;  d : ℕ;  hd : d ∈ range 2;  i : ℕ;  hi : i ∈ range 3;  j : ℕ
    --> hj : j ∈ range 3
    --> ⊢ Qv s (9 * i + j) c d 6 (rr 0 x) * ⟪grd (un i) (f c) x, grd (un j) (f d) x⟫ + Qv s (9 * j + i) d c 6 (rr 0 x) * ⟪grd (un j) (f d) x, grd (un i) (f c) x⟫ = 0
    rw [mem_range] at hc hd hi hj
    --> hc : c < 2;  hd : d < 2;  hi : i < 3;  hj : j < 3
    have := ((rep_term F hx _ _ _ _ _ _ _ _ _ _ (by omega)).add (rep_term F hx _ _ _ _ _ _ _ _ _ _ (by omega))).eq_zero hx (F.f_grad s hs c hc d hd i hi j hj)
    --> this : unit * (mono (dl 6) (rr 0 x) * mono (dl 6) (rr 0 x) / (mono (dl 6) (rr 0 x) * mono (dl 6) (rr 0 x))) * Qv s (9 * i + j) c d 6 (rr 0 x) + unit * (mono (dl 6) (rr 0 x) * mono (dl 6) (rr 0 x) / (mono (dl 6) (rr 0 x) * mono (dl 6) (rr 0 x))) * Qv s (9 * j + i) d c 6 (rr 0 x) = 0
    simp [mono_dl, unit] at this
    --> this : Qv s (9 * i + j) c d 6 (rr 0 x) + Qv s (9 * j + i) d c 6 (rr 0 x) = 0
    rw [real_inner_comm (grd (un j) (f d) x), ← add_mul, this, zero_mul]
  have s4 : ∑ i ∈ range 3, ∑ e ∈ range 6, (Qv s (9 * i + (3 + e)) 0 1 6 (rr 0 x) - Qv s (9 * i + (3 + e)) 1 0 6 (rr 0 x)) *
      ⟪nn 0 x e, f 1 x • grd (un i) (f 0) x - f 0 x • grd (un i) (f 1) x⟫ = 0 := by
    refine sum_eq_zero fun i hi => ?_
    --> i : ℕ;  hi : i ∈ range 3
    generalize f 1 x • grd (un i) (f 0) x - f 0 x • grd (un i) (f 1) x = v
    --> v : Space  ⊢ ∑ e ∈ range 6, … * ⟪nn 0 x e, v⟫ = 0
    have k (j : Fin 3) := ((rep_current F hx s 0 1 i j).sub (rep_current F hx s 1 0 i j)).eq_zero hx (F.f_current s hs i (mem_range.1 hi) j j.2)
    --> k : ∀ (j : Fin 3), ∑ e ∈ range 6, pv e ↑j / rr 0 x e * Qv s (9 * i + (3 + e)) 0 1 6 (rr 0 x) - ∑ e ∈ range 6, pv e ↑j / rr 0 x e * Qv s (9 * i + (3 + e)) 1 0 6 (rr 0 x) = 0
    have n (e) (he : e ∈ range 6) : ⟪nn 0 x e, v⟫ = ∑ j : Fin 3, pv e j / rr 0 x e * ∑ k, x (j, k) * v k := by
      simp only [pv_eq (mem_range.1 he)]; simp [nn, vc, cl, PiLp.inner_apply, dotProduct, Fin.sum_univ_three]; ring
    rw [sum_congr rfl fun e he => by rw [n e he, Finset.mul_sum], sum_comm]
    --> ⊢ ∑ y, ∑ x_1 ∈ range 6, (Qv s (9 * i + (3 + x_1)) 0 1 6 (rr 0 x) - Qv s (9 * i + (3 + x_1)) 1 0 6 (rr 0 x)) * (pv x_1 ↑y / rr 0 x x_1 * ∑ k, x.ofLp (y, k) * v.ofLp k) = 0
    refine sum_eq_zero fun j _ => ?_
    --> j : Fin 3;  x✝ : j ∈ univ
    --> ⊢ ∑ x_1 ∈ range 6, … * (pv x_1 ↑j / rr 0 x x_1 * ∑ k, x.ofLp (j, k) * v.ofLp k) = 0
    have := k j
    --> this : ∑ e ∈ range 6, pv e ↑j / rr 0 x e * Qv s (9 * i + (3 + e)) 0 1 6 (rr 0 x) - ∑ e ∈ range 6, pv e ↑j / rr 0 x e * Qv s (9 * i + (3 + e)) 1 0 6 (rr 0 x) = 0
    simp only [sum_range_succ, sum_range_zero] at this ⊢
    linear_combination (∑ k, x (j, k) * v k) * this
  have g1 (w c d) := ((hf c).hasG.mul (hf d).hasG : HasG w _ x _).2
  --> g1 : ∀ (w : V3) (c d : ℕ), grd w (fun x => f c x * f d x) x = f c x • grd w (f d) x + f d x • grd w (f c) x
  have g2 (w c e) : ⟪grd w (f c) x, nn 0 x e⟫ = ⟪nn 0 x e, grd w (f c) x⟫ := real_inner_comm _ _
  simp (disch := decide) only [FF, null, gen, g1, sum_range_succ _ 8, sum_range_succ _ 7, sum_range_succ _ 6, sum_range_succ _ 5, sum_range_succ _ 4, sum_range_succ _ 3, sum_range_succ _ 2, sum_range_succ _ 1, sum_range_one,
    Nat.reduceMul, Nat.reduceAdd, Nat.reduceSub, Nat.reduceLT, Nat.reduceLeDiff, or_true, true_or, or_false, or_self, if_true, if_false, pv_dot,
    inner_add_right, inner_sub_right, real_inner_smul_left, real_inner_smul_right, g2] at s0 s1 s2 s3 s4 ⊢
  linear_combination -(f 0 x ^ 2 * s0 + f 1 x ^ 2 * s1 + f 0 x * f 1 x * s2 + s3 / 2 + s4 / 2)

end TQ
end

/-! ## The sum of squares is nonnegative at each point -/
noncomputable section
namespace TQ
open Real Filter Topology Matrix Finset Numerics
open scoped RealInnerProductSpace

lemma sum_split {M : Type*} [AddCommMonoid M] (k n : ℕ) (f : ℕ → M) : ∑ p ∈ range (k * n), f p = ∑ c ∈ range k, ∑ i ∈ range n, f (k * i + c) := by
  rw [sum_comm]
  --> ⊢ ∑ p ∈ range (k * n), f p = ∑ y ∈ range n, ∑ x ∈ range k, f (k * y + x)
  induction n with
  --> ⊢ ∑ p ∈ range (k * 0), f p = ∑ y ∈ range 0, ∑ x ∈ range k, f (k * y + x)
  | zero => simp
  --> ih : ∑ p ∈ range (k * n), f p = ∑ y ∈ range n, ∑ x ∈ range k, f (k * y + x)
  --> ⊢ ∑ p ∈ range (k * (n + 1)), f p = ∑ y ∈ range (n + 1), ∑ x ∈ range k, f (k * y + x)
  | succ n ih => rw [Nat.mul_succ, sum_range_add, ih, sum_range_succ]
lemma sum_split2 (k n : ℕ) (f : ℕ → ℕ → ℝ) (g : ℕ → ℕ → ℝ) (h : ∀ c < k, ∀ d < k, ∑ i ∈ range n, ∑ j ∈ range n, f (k * i + c) (k * j + d) = g c d) :
    ∑ p ∈ range (k * n), ∑ q ∈ range (k * n), f p q = ∑ c ∈ range k, ∑ d ∈ range k, g c d := by
  simp only [sum_split]
  --> ⊢ ∑ c ∈ range k, ∑ i ∈ range n, ∑ c_1 ∈ range k, ∑ i_1 ∈ range n, f (k * i + c) (k * i_1 + c_1) = ∑ c ∈ range k, ∑ d ∈ range k, g c d
  exact sum_congr rfl fun c hc => by rw [sum_comm]; /-> c : ℕ;  hc : c ∈ range k  ⊢ ∑ y ∈ range k, ∑ x ∈ range n, ∑ i ∈ range n, f (k * x + c) (k * i + y) = ∑ d ∈ range k, g c d -/ exact sum_congr rfl fun d hd => h c (mem_range.1 hc) d (mem_range.1 hd)
lemma dm_eq {k c : ℕ} (h : c < k) (i : ℕ) : (k * i + c) / k = i ∧ (k * i + c) % k = c :=
  (Nat.div_mod_unique (by omega)).2 ⟨add_comm _ _, h⟩
lemma psd_vec {n : ℕ} {m : ℕ → ℕ → ℝ} (h : psd n m) (v : ℕ → Space) : 0 ≤ ∑ i ∈ range n, ∑ j ∈ range n, m i j * ⟪v i, v j⟫ := by
  refine (sum_nonneg (s := univ) fun k _ => h fun i => v i k).trans_eq ?_
  --> ⊢ ∑ i, ∑ i_1 ∈ range n, ∑ j ∈ range n, (v i_1).ofLp i * m i_1 j * (v j).ofLp i = …
  simp only [PiLp.inner_apply, Finset.mul_sum, sum_comm (s := (univ : Finset (Fin 3)))]
  --> ⊢ ∑ x ∈ range n, ∑ y ∈ range n, ∑ x_1, (v x).ofLp x_1 * m x y * (v y).ofLp x_1 = ∑ x ∈ range n, ∑ x_1 ∈ range n, ∑ i, m x x_1 * ⟪(v x).ofLp i, (v x_1).ofLp i⟫
  exact sum_congr rfl fun _ _ => sum_congr rfl fun _ _ => sum_congr rfl fun _ _ => by simp; /-> x✝⁴ : x✝⁵ ∈ range n;  x✝² : x✝³ ∈ range n;  x✝¹ : Fin 3;  x✝ : x✝¹ ∈ univ  ⊢ (v x✝⁵).ofLp x✝¹ * m x✝⁵ x✝³ * (v x✝³).ofLp x✝¹ = m x✝⁵ x✝³ * ((v x✝³).ofLp x✝¹ * (v x✝⁵).ofLp x✝¹) -/ ring
lemma sum_out (A B C : Finset ℕ) (f : ℕ → ℕ → ℕ → ℝ) : ∑ a ∈ A, ∑ b ∈ B, ∑ c ∈ C, f a b c = ∑ c ∈ C, ∑ a ∈ A, ∑ b ∈ B, f a b c := by
  simp only [sum_comm (t := C)]
lemma inner_sums (A : Finset ℕ) (a b : ℕ → ℝ) (v w : ℕ → Space) : ⟪∑ i ∈ A, a i • v i, ∑ j ∈ A, b j • w j⟫ = ∑ i ∈ A, ∑ j ∈ A, a i * b j * ⟪v i, w j⟫ := by
  rw [sum_inner]; simp only [inner_sum, real_inner_smul_left, real_inner_smul_right]
  --> ⊢ ∑ x ∈ A, ∑ x_1 ∈ A, b x_1 * (a x * ⟪v x, w x_1⟫) = ∑ i ∈ A, ∑ j ∈ A, a i * b j * ⟪v i, w j⟫
  exact sum_congr rfl fun _ _ => sum_congr rfl fun _ _ => by ring

def uu (ε : ℝ) (f : St) (I : ℕ) (x : X) : ℝ := mono (pw (I / 2)) (rr ε x) * f (I % 2) x
def Fz (ε : ℝ) (f : St) (z : ℕ → ℝ) (x : X) : ℝ := ∑ I ∈ range (2 * nb), z I * uu ε f I x
def Du (w : V3) (f : St) (I : ℕ) (j : Jet) : Space := mono (pw (I / 2)) j.1 • grd w (f (I % 2)) j.2.2 + f (I % 2) j.2.2 • dmono w (pw (I / 2)) (j.1, j.2.1)
lemma grd_Fz {f : St} (hf : ∀ c, Test (f c)) {ε : ℝ} {x : X} (h : ∀ e, 0 < rr ε x e) (w : V3) (z : ℕ → ℝ) :
    grd w (Fz ε f z) x = ∑ I ∈ range (2 * nb), z I • Du w f I (rr ε x, nn ε x, x) :=
  (HasG.sum fun I _ => ((hasG_mono w _ h).mul (hf _).hasG).smul (z I)).2

lemma mlt_nonneg (F : Facts) {b : ℕ} (hb : b < 19 + extra) {x : X} (hx : ∀ e, 0 < rr 0 x e) : 0 ≤ mlt b (rr 0 x) := by
  refine div_nonneg (mul_nonneg ?_ (mono_pos _ hx).le) (mono_pos _ hx).le
  --> ⊢ 0 ≤ mono (dl (mi b 0)) (rr 0 x) + mono (dl (mi b 1)) (rr 0 x) - mono (dl (mi b 2)) (rr 0 x)
  rcases F.f_tri b hb with h | h
  --> h : mi b 1 = mi b 2
  · rw [h, add_sub_cancel_right]; /-> ⊢ 0 ≤ mono (dl (mi b 0)) (rr 0 x) -/ exact (mono_pos _ hx).le
  --> h : triangle (mi b 0) (mi b 1) (mi b 2) = 1
  generalize mi b 0 = p at h; generalize mi b 1 = q at h; generalize mi b 2 = r at h
  --> p q r : ℕ;  h : triangle p q r = 1
  --> ⊢ 0 ≤ mono (dl p) (rr 0 x) + mono (dl q) (rr 0 x) - mono (dl r) (rr 0 x)
  have T (a b c) (h : ev a + ev b = ev c) : rr 0 x c ≤ rr 0 x a + rr 0 x b ∧ rr 0 x a ≤ rr 0 x c + rr 0 x b ∧ rr 0 x b ≤ rr 0 x c + rr 0 x a := by
    have : vc (ev c) x = vc (ev a) x + vc (ev b) x := by ext; /-> i✝ : Fin 3  ⊢ (vc (ev c) x).ofLp i✝ = (vc (ev a) x + vc (ev b) x).ofLp i✝ -/ simp [vc, ← h]
    simp only [rr_zero, this]
    --> ⊢ ‖vc (ev a) x + vc (ev b) x‖ ≤ ‖vc (ev a) x‖ + ‖vc (ev b) x‖ ∧ ‖vc (ev a) x‖ ≤ ‖vc (ev a) x + vc (ev b) x‖ + ‖vc (ev b) x‖ ∧ ‖vc (ev b) x‖ ≤ ‖vc (ev a) x + vc (ev b) x‖ + ‖vc (ev a) x‖
    exact ⟨norm_add_le _ _, norm_le_add_norm_add _ _, norm_le_add_norm_add' _ _⟩
  obtain ⟨_, _, _⟩ := T 0 5 2 (by norm_num [ev]); obtain ⟨_, _, _⟩ := T 0 3 4 (by norm_num [ev])
  --> left✝³ : rr 0 x 2 ≤ rr 0 x 0 + rr 0 x 5;  left✝² : rr 0 x 0 ≤ rr 0 x 2 + rr 0 x 5
  --> right✝¹ : rr 0 x 5 ≤ rr 0 x 2 + rr 0 x 0;  left✝¹ : rr 0 x 4 ≤ rr 0 x 0 + rr 0 x 3
  --> left✝ : rr 0 x 0 ≤ rr 0 x 4 + rr 0 x 3;  right✝ : rr 0 x 3 ≤ rr 0 x 4 + rr 0 x 0
  obtain ⟨_, _, _⟩ := T 1 2 4 (by norm_num [ev]); obtain ⟨_, _, _⟩ := T 1 5 3 (by norm_num [ev])
  --> left✝³ : rr 0 x 4 ≤ rr 0 x 1 + rr 0 x 2;  left✝² : rr 0 x 1 ≤ rr 0 x 4 + rr 0 x 2
  --> right✝¹ : rr 0 x 2 ≤ rr 0 x 4 + rr 0 x 1;  left✝¹ : rr 0 x 3 ≤ rr 0 x 1 + rr 0 x 5
  --> left✝ : rr 0 x 1 ≤ rr 0 x 3 + rr 0 x 5;  right✝ : rr 0 x 5 ≤ rr 0 x 3 + rr 0 x 1
  obtain ⟨hp, hq, hr, k⟩ := (Ne.ite_eq_left_iff one_ne_zero).1 h
  --> hp : p < 6;  hq : q < 6;  hr : r < 6
  --> k : sides p q r = 37 ∨ sides p q r = 25 ∨ sides p q r = 22 ∨ sides p q r = 42
  simp only [mono_dl, if_pos hp, if_pos hq, if_pos hr]; clear h
  --> ⊢ 0 ≤ rr 0 x p + rr 0 x q - rr 0 x r
  interval_cases p <;> interval_cases q <;> interval_cases r <;> first | exact absurd k (by decide) | linarith

def item (s q : ℕ) (G G' : X → ℝ) (x : X) : ℝ := ∑ t ∈ range 3, ∑ u ∈ range 3, kinm s q t u * ⟪grd (un t) G x, grd (un u) G' x⟫ +
  (∑ e ∈ range 6, (vlin q e * rr 0 x e + vinv q e / rr 0 x e + vquad s q e * rr 0 x e ^ 2) + vconst s q) * (G x * G' x)

lemma potv_eq (s q : ℕ) (r : ℕ → ℝ) : ∑ e ∈ range 6, (vlin q e * r e + vinv q e / r e + vquad s q e * r e ^ 2) + vconst s q = ∑ b ∈ range (19 + extra), mlt b r * potv s q b := by
  rw [sum_range_add, sum_eq_zero (s := range extra) fun b _ => by rw [potv, if_neg (by omega), if_neg (by omega), if_neg (by omega), if_neg (by omega), mul_zero]]
  --> ⊢ … = ∑ x ∈ range 19, mlt x r * potv s q x + 0
  simp [sum_range_succ, mlt, mi, potv, mono_dl]; ring

lemma sos_point (F : Facts) {s : ℕ} (hs : s < 4) {f : St} (hf : ∀ c, Test (f c)) {x : X} (hx : ∀ e, 0 < rr 0 x e) :
    0 ≤ null s f x + ∑ q ∈ range (9 + nq), ∑ k ∈ range (ranks q), item s q (Fz 0 f (side s q k 0)) (Fz 0 f (side s q k 1)) x := by
  let v (n : ℕ) : Space := mono (pw (n / 9 / 2)) (rr 0 x) • gen f x (n % 9) (n / 9 % 2)
  let D (t I : ℕ) := Du (un t) f I (rr 0 x, nn 0 x, x)
  have hD (p) (hp : p ∈ range (3 * (2 * nb))) : D (p % 3) (p / 3) = ∑ n ∈ range (9 * (2 * nb)), Numerics.lift p n • v n := by
    rw [mem_range] at hp
    --> hp : p < 3 * (2 * nb)
    have h3 : p % 3 < 3 := by omega
    simp only [Numerics.lift, add_smul, Finset.sum_smul, sum_add_distrib, ite_smul, zero_smul, one_smul, sum_comm (t := range 6), sum_ite_eq', mem_range, D, Du, dmono, Finset.smul_sum]
    rw [if_pos (by omega)]; congr 1
    --> ⊢ mono (pw (p / 3 / 2)) (rr 0 x) • grd (un (p % 3)) (f (p / 3 % 2)) x = v (9 * (p / 3) + p % 3)
    · simp only [v, dm_eq (show p % 3 < 9 by omega), gen, if_pos h3]
    --> ⊢ ∑ x_1 ∈ range 6, f (p / 3 % 2) x • (un (p % 3) ⬝ᵥ ev x_1 * (↑(pw (p / 3 / 2) x_1) * mono (low (pw (p / 3 / 2)) x_1) (rr 0 x))) • nn 0 x x_1 = ∑ x ∈ range 6, if 9 * (2 * lowered (p / 3 / 2) x + p / 3 % 2) + (3 + x) < 9 * (2 * nb) then (pv x (p % 3) * ↑(pw (p / 3 / 2) x)) • v (9 * (2 * lowered (p / 3 / 2) x + p / 3 % 2) + (3 + x)) else 0
    refine sum_congr rfl fun e he => ?_
    --> e : ℕ;  he : e ∈ range 6
    --> ⊢ f (p / 3 % 2) x • (un (p % 3) ⬝ᵥ ev e * (↑(pw (p / 3 / 2) e) * mono (low (pw (p / 3 / 2)) e) (rr 0 x))) • nn 0 x e = if 9 * (2 * lowered (p / 3 / 2) e + p / 3 % 2) + (3 + e) < 9 * (2 * nb) then (pv e (p % 3) * ↑(pw (p / 3 / 2) e)) • v (9 * (2 * lowered (p / 3 / 2) e + p / 3 % 2) + (3 + e)) else 0
    rw [mem_range] at he
    --> he : e < 6
    obtain ⟨-, h1, h2⟩ := F.f_power (p / 3 / 2) (by omega) e he
    --> h1 : lowered (p / 3 / 2) e < nb
    --> h2 : pw (p / 3 / 2) e = 0 ∨ ∀ f < 6, pw (lowered (p / 3 / 2) e) f = pw (p / 3 / 2) f - if f = e then 1 else 0
    rw [if_pos (by omega)]
    --> ⊢ f (p / 3 % 2) x • (un (p % 3) ⬝ᵥ ev e * (↑(pw (p / 3 / 2) e) * mono (low (pw (p / 3 / 2)) e) (rr 0 x))) • nn 0 x e = (pv e (p % 3) * ↑(pw (p / 3 / 2) e)) • v (9 * (2 * lowered (p / 3 / 2) e + p / 3 % 2) + (3 + e))
    rcases h2 with h2 | h2; /-> h2 : pw (p / 3 / 2) e = 0 -/ simp [h2]
    --> h2 : ∀ f < 6, pw (lowered (p / 3 / 2) e) f = pw (p / 3 / 2) f - if f = e then 1 else 0
    simp only [v, dm_eq (show 3 + e < 9 by omega), dm_eq (show p / 3 % 2 < 2 by omega), gen, if_neg (show ¬3 + e < 3 by omega), smul_smul, Nat.add_sub_cancel_left, pv_dot he h3]
    --> ⊢ (f (p / 3 % 2) x * (pv e (p % 3) * …)) • nn 0 x e = (pv e (p % 3) * ↑(pw (p / 3 / 2) e) * (mono (pw (lowered (p / 3 / 2) e)) (rr 0 x) * f (p / 3 % 2) x)) • nn 0 x e
    rw [mono_congr (n := low (pw (p / 3 / 2)) e) h2]; congr 1; /-> ⊢ f (p / 3 % 2) x * … = pv e (p % 3) * ↑(pw (p / 3 / 2) e) * (mono (low (pw (p / 3 / 2)) e) (rr 0 x) * f (p / 3 % 2) x) -/ ring
  have hQ (k) (g : ℕ → ℕ → ℝ) : ∑ I ∈ range (2 * nb), ∑ J ∈ range (2 * nb), Numerics.gram s k I J * (mono (pw (I / 2)) (rr 0 x) * mono (pw (J / 2)) (rr 0 x)) * g (I % 2) (J % 2)
      = ∑ c ∈ range 2, ∑ d ∈ range 2, Qv s k c d 6 (rr 0 x) * g c d :=
    sum_split2 _ _ _ _ fun c hc d hd => by simp only [dm_eq hc, dm_eq hd, Qv, dm, lt_irrefl, if_false, mono_add, Finset.sum_mul]
  have ht (n p) (y : ℝ) : (if touch n p = 0 then 0 else Numerics.lift p n * y) = Numerics.lift p n * y := by by_cases h : Numerics.lift p n = 0 <;> simp [touch, h]
  have h1 := psd_vec (F.f_main s hs) v
  --> h1 : 0 ≤ ∑ i ∈ range (9 * (2 * nb)), ∑ j ∈ range (9 * (2 * nb)), (vgram s i j + ∑ p ∈ range (3 * (2 * nb)), if touch i p = 0 then 0 else lift p i * half s p j) * ⟪v i, v j⟫
  simp only [half, ht, add_mul, sum_add_distrib] at h1
  --> h1 : 0 ≤ ∑ x ∈ range (9 * (2 * nb)), ∑ x_1 ∈ range (9 * (2 * nb)), vgram s x x_1 * ⟪v x, v x_1⟫ + ∑ x ∈ range (9 * (2 * nb)), ∑ x_1 ∈ range (9 * (2 * nb)), (∑ x_2 ∈ range (3 * (2 * nb)), lift x_2 x * ∑ x ∈ range (3 * (2 * nb)), lift x x_1 * wmat s x_2 x) * ⟪v x, v x_1⟫
  have e1 : ∑ n ∈ range (9 * (2 * nb)), ∑ m ∈ range (9 * (2 * nb)), vgram s n m * ⟪v n, v m⟫ = ∑ c ∈ range 2, ∑ d ∈ range 2,
      ∑ H ∈ range 9, ∑ K ∈ range 9, (if H < 3 ∨ 3 ≤ K then Qv s (9 * H + K) c d 6 (rr 0 x) else 0) * ⟪gen f x H c, gen f x K d⟫ := by
    simp only [sum_comm (s := range 2) (t := range 9)]
    --> ⊢ … = ∑ x_1 ∈ range 9, ∑ y ∈ range 9, ∑ x_2 ∈ range 2, ∑ x_3 ∈ range 2, (if x_1 < 3 ∨ 3 ≤ y then Qv s (9 * x_1 + y) x_2 x_3 6 (rr 0 x) else 0) * ⟪gen f x x_1 x_2, gen f x y x_3⟫
    refine sum_split2 _ _ _ _ fun H hH K hK => ?_
    --> H : ℕ;  hH : H < 9;  K : ℕ;  hK : K < 9
    --> ⊢ ∑ i ∈ range (2 * nb), ∑ j ∈ range (2 * nb), vgram s (9 * i + H) (9 * j + K) * ⟪v (9 * i + H), v (9 * j + K)⟫ = ∑ x_1 ∈ range 2, ∑ x_2 ∈ range 2, (if H < 3 ∨ 3 ≤ K then Qv s (9 * H + K) x_1 x_2 6 (rr 0 x) else 0) * ⟪gen f x H x_1, gen f x K x_2⟫
    simp only [vgram, v, dm_eq hH, dm_eq hK, real_inner_smul_left, real_inner_smul_right]
    --> ⊢ ∑ x_1 ∈ range (2 * nb), ∑ x_2 ∈ range (2 * nb), (if H < 3 ∨ 3 ≤ K then Numerics.gram s (9 * H + K) x_1 x_2 else 0) * (mono (pw (x_2 / 2)) (rr 0 x) * (mono (pw (x_1 / 2)) (rr 0 x) * ⟪gen f x H (x_1 % 2), gen f x K (x_2 % 2)⟫)) = …
    split_ifs
    --> h✝ : H < 3 ∨ 3 ≤ K
    --> ⊢ ∑ x_1 ∈ range (2 * nb), ∑ x_2 ∈ range (2 * nb), Numerics.gram s (9 * H + K) x_1 x_2 * … = ∑ x_1 ∈ range 2, ∑ x_2 ∈ range 2, Qv s (9 * H + K) x_1 x_2 6 (rr 0 x) * ⟪gen f x H x_1, gen f x K x_2⟫
    · rw [← hQ]; /-> ⊢ … = ∑ I ∈ range (2 * nb), ∑ J ∈ range (2 * nb), Numerics.gram s (9 * H + K) I J * (mono (pw (I / 2)) (rr 0 x) * mono (pw (J / 2)) (rr 0 x)) * ⟪gen f x H (I % 2), gen f x K (J % 2)⟫ -/ exact sum_congr rfl fun _ _ => sum_congr rfl fun _ _ => by ring
    --> h✝ : ¬(H < 3 ∨ 3 ≤ K)
    --> ⊢ ∑ x_1 ∈ range (2 * nb), ∑ x_2 ∈ range (2 * nb), 0 * … = ∑ x_1 ∈ range 2, ∑ x_2 ∈ range 2, 0 * ⟪gen f x H x_1, gen f x K x_2⟫
    · simp
  have e2 : ∑ n ∈ range (9 * (2 * nb)), ∑ m ∈ range (9 * (2 * nb)), (∑ p ∈ range (3 * (2 * nb)), Numerics.lift p n * ∑ r ∈ range (3 * (2 * nb)), Numerics.lift r m * wmat s p r) * ⟪v n, v m⟫
      = ∑ p ∈ range (3 * (2 * nb)), ∑ r ∈ range (3 * (2 * nb)), wmat s p r * ⟪D (p % 3) (p / 3), D (r % 3) (r / 3)⟫ := by
    simp only [Finset.mul_sum, Finset.sum_mul]
    --> ⊢ ∑ x ∈ range (9 * (2 * nb)), ∑ x_1 ∈ range (9 * (2 * nb)), ∑ x_2 ∈ range (3 * (2 * nb)), ∑ i ∈ range (3 * (2 * nb)), lift x_2 x * (lift i x_1 * wmat s x_2 i) * ⟪v x, v x_1⟫ = …
    rw [sum_out]; refine sum_congr rfl fun p hp => ?_
    --> p : ℕ;  hp : p ∈ range (3 * (2 * nb))
    --> ⊢ ∑ a ∈ range (9 * (2 * nb)), ∑ b ∈ range (9 * (2 * nb)), ∑ i ∈ range (3 * (2 * nb)), lift p a * (lift i b * wmat s p i) * ⟪v a, v b⟫ = …
    rw [sum_out]; refine sum_congr rfl fun r hr => ?_
    --> r : ℕ;  hr : r ∈ range (3 * (2 * nb))
    --> ⊢ ∑ a ∈ range (9 * (2 * nb)), ∑ b ∈ range (9 * (2 * nb)), lift p a * (lift r b * wmat s p r) * ⟪v a, v b⟫ = …
    rw [hD p hp, hD r hr, inner_sums]; simp only [Finset.mul_sum]
    --> ⊢ … = ∑ x ∈ range (9 * (2 * nb)), ∑ i ∈ range (9 * (2 * nb)), wmat s p r * (lift p x * lift r i * ⟪v x, v i⟫)
    exact sum_congr rfl fun _ _ => sum_congr rfl fun _ _ => by ring
  have e3 : ∑ p ∈ range (3 * (2 * nb)), ∑ r ∈ range (3 * (2 * nb)), wmat s p r * ⟪D (p % 3) (p / 3), D (r % 3) (r / 3)⟫ = ∑ q ∈ range (9 + nq), ∑ k ∈ range (ranks q),
      ∑ t ∈ range 3, ∑ u ∈ range 3, kinm s q t u * ⟪grd (un t) (Fz 0 f (side s q k 0)) x, grd (un u) (Fz 0 f (side s q k 1)) x⟫ := by
    simp only [sum_comm (s := range (ranks _)) (t := range 3), sum_comm (s := range (9 + nq)) (t := range 3)]
    --> ⊢ … = ∑ x_1 ∈ range 3, ∑ y ∈ range 3, ∑ x_2 ∈ range (9 + nq), ∑ x_3 ∈ range (ranks x_2), kinm s x_2 x_1 y * ⟪grd (un x_1) (Fz 0 f (side s x_2 x_3 0)) x, grd (un y) (Fz 0 f (side s x_2 x_3 1)) x⟫
    refine sum_split2 _ _ _ _ fun t ht u hu => ?_
    --> t : ℕ;  ht : t < 3;  u : ℕ;  hu : u < 3
    --> ⊢ ∑ i ∈ range (2 * nb), ∑ j ∈ range (2 * nb), wmat s (3 * i + t) (3 * j + u) * ⟪D ((3 * i + t) % 3) ((3 * i + t) / 3), D ((3 * j + u) % 3) ((3 * j + u) / 3)⟫ = ∑ x_1 ∈ range (9 + nq), ∑ x_2 ∈ range (ranks x_1), kinm s x_1 t u * ⟪grd (un t) (Fz 0 f (side s x_1 x_2 0)) x, grd (un u) (Fz 0 f (side s x_1 x_2 1)) x⟫
    simp only [wmat, outer, dm_eq ht, dm_eq hu, grd_Fz hf hx, inner_sums, Finset.mul_sum, Finset.sum_mul]
    --> ⊢ ∑ x ∈ range (2 * nb), ∑ x_1 ∈ range (2 * nb), ∑ x_2 ∈ range (9 + nq), ∑ i ∈ range (ranks x_2), kinm s x_2 t u * (side s x_2 i 0 x * side s x_2 i 1 x_1) * ⟪D t x, D u x_1⟫ = ∑ x_1 ∈ range (9 + nq), ∑ x_2 ∈ range (ranks x_1), ∑ x_3 ∈ range (2 * nb), ∑ i ∈ range (2 * nb), kinm s x_1 t u * (side s x_1 x_2 0 x_3 * side s x_1 x_2 1 i * ⟪Du (un t) f x_3 (rr 0 x, nn 0 x, x), Du (un u) f i (rr 0 x, nn 0 x, x)⟫)
    rw [sum_out]; refine sum_congr rfl fun q _ => ?_
    --> q : ℕ;  x✝ : q ∈ range (9 + nq)
    --> ⊢ ∑ a ∈ range (2 * nb), ∑ b ∈ range (2 * nb), ∑ i ∈ range (ranks q), kinm s q t u * (side s q i 0 a * side s q i 1 b) * ⟪D t a, D u b⟫ = ∑ x_1 ∈ range (ranks q), ∑ x_2 ∈ range (2 * nb), ∑ i ∈ range (2 * nb), kinm s q t u * (side s q x_1 0 x_2 * side s q x_1 1 i * ⟪Du (un t) f x_2 (rr 0 x, nn 0 x, x), Du (un u) f i (rr 0 x, nn 0 x, x)⟫)
    rw [sum_out]; /-> ⊢ ∑ c ∈ range (ranks q), ∑ a ∈ range (2 * nb), ∑ b ∈ range (2 * nb), kinm s q t u * (side s q c 0 a * side s q c 1 b) * ⟪D t a, D u b⟫ = … -/ simp only [mul_assoc, D]
  rw [e1, e2, e3] at h1
  --> h1 : 0 ≤ ∑ c ∈ range 2, ∑ d ∈ range 2, ∑ H ∈ range 9, ∑ K ∈ range 9, (if H < 3 ∨ 3 ≤ K then Qv s (9 * H + K) c d 6 (rr 0 x) else 0) * ⟪gen f x H c, gen f x K d⟫ + ∑ q ∈ range (9 + nq), ∑ k ∈ range (ranks q), ∑ t ∈ range 3, ∑ u ∈ range 3, kinm s q t u * ⟪grd (un t) (Fz 0 f (side s q k 0)) x, grd (un u) (Fz 0 f (side s q k 1)) x⟫
  have h2 : 0 ≤ ∑ b ∈ range (19 + extra), (∑ c ∈ range 2, ∑ d ∈ range 2, mlt b (rr 0 x) * Qv s (81 + b) c d 6 (rr 0 x) * (f c x * f d x) +
      ∑ q ∈ range (9 + nq), ∑ k ∈ range (ranks q), mlt b (rr 0 x) * potv s q b * (Fz 0 f (side s q k 0) x * Fz 0 f (side s q k 1) x)) := by
    refine sum_nonneg fun b hb => ?_
    --> b : ℕ;  hb : b ∈ range (19 + extra)
    --> ⊢ 0 ≤ ∑ c ∈ range 2, ∑ d ∈ range 2, mlt b (rr 0 x) * Qv s (81 + b) c d 6 (rr 0 x) * (f c x * f d x) + ∑ q ∈ range (9 + nq), ∑ k ∈ range (ranks q), mlt b (rr 0 x) * potv s q b * (Fz 0 f (side s q k 0) x * Fz 0 f (side s q k 1) x)
    rw [mem_range] at hb
    --> hb : b < 19 + extra
    obtain ⟨p1, p2⟩ := F.f_block s hs b hb
    --> p1 : psd (2 * nb) fun I J => smat s b I J + if I = J then ↑(dead b I) else 0
    --> p2 : ∀ I < 2 * nb, ∀ J < 2 * nb, dead b I + dead b J = 0 ∨ smat s b I J = 0
    simp only [mul_assoc (mlt _ _), ← Finset.mul_sum _ _ (mlt _ _), ← mul_add]
    --> ⊢ 0 ≤ mlt b (rr 0 x) * (∑ i ∈ range 2, ∑ i_1 ∈ range 2, Qv s (81 + b) i i_1 6 (rr 0 x) * (f i x * f i_1 x) + ∑ i ∈ range (9 + nq), ∑ i_1 ∈ range (ranks i), potv s i b * (Fz 0 f (side s i i_1 0) x * Fz 0 f (side s i i_1 1) x))
    refine mul_nonneg (mlt_nonneg F hb hx) ((p1 fun I => if dead b I = 0 then uu 0 f I x else 0).trans_eq ?_)
    --> ⊢ (∑ i ∈ range (2 * nb), ∑ j ∈ range (2 * nb), (if dead b i = 0 then uu 0 f i x else 0) * (fun I J => smat s b I J + if I = J then ↑(dead b I) else 0) i j * if dead b j = 0 then uu 0 f j x else 0) = … + …
    trans ∑ I ∈ range (2 * nb), ∑ J ∈ range (2 * nb), smat s b I J * (uu 0 f I x * uu 0 f J x)
    --> ⊢ … = ∑ I ∈ range (2 * nb), ∑ J ∈ range (2 * nb), smat s b I J * (uu 0 f I x * uu 0 f J x)
    · refine sum_congr rfl fun I hI => sum_congr rfl fun J hJ => ?_
      --> I : ℕ;  hI : I ∈ range (2 * nb);  J : ℕ;  hJ : J ∈ range (2 * nb)
      --> ⊢ ((if dead b I = 0 then uu 0 f I x else 0) * … I J * if dead b J = 0 then uu 0 f J x else 0) = …
      have := p2 I (mem_range.1 hI) J (mem_range.1 hJ)
      --> this : dead b I + dead b J = 0 ∨ smat s b I J = 0
      by_cases a : dead b I = 0 <;> by_cases c : dead b J = 0 <;> simp [a, c] at this ⊢ <;> first | exact .inl this | ring
    --> ⊢ ∑ I ∈ range (2 * nb), ∑ J ∈ range (2 * nb), smat s b I J * (uu 0 f I x * uu 0 f J x) = …
    simp only [smat, add_mul, sum_add_distrib]; congr 1
    --> ⊢ ∑ x_1 ∈ range (2 * nb), ∑ x_2 ∈ range (2 * nb), Numerics.gram s (81 + b) x_1 x_2 * (uu 0 f x_1 x * uu 0 f x_2 x) = …
    · rw [← hQ]; /-> ⊢ … = ∑ I ∈ range (2 * nb), ∑ J ∈ range (2 * nb), Numerics.gram s (81 + b) I J * (mono (pw (I / 2)) (rr 0 x) * mono (pw (J / 2)) (rr 0 x)) * (f (I % 2) x * f (J % 2) x) -/ exact sum_congr rfl fun _ _ => sum_congr rfl fun _ _ => by unfold uu; /-> x✝² : x✝³ ∈ range (2 * nb);  x✝ : x✝¹ ∈ range (2 * nb)  ⊢ Numerics.gram s (81 + b) x✝³ x✝¹ * (mono (pw (x✝³ / 2)) (rr 0 x) * f (x✝³ % 2) x * (mono (pw (x✝¹ / 2)) (rr 0 x) * f (x✝¹ % 2) x)) = Numerics.gram s (81 + b) x✝³ x✝¹ * (mono (pw (x✝³ / 2)) (rr 0 x) * mono (pw (x✝¹ / 2)) (rr 0 x)) * (f (x✝³ % 2) x * f (x✝¹ % 2) x) -/ ring
    --> ⊢ ∑ x_1 ∈ range (2 * nb), ∑ x_2 ∈ range (2 * nb), (∑ q ∈ range (9 + nq), potv s q b * outer s q x_1 x_2) * (uu 0 f x_1 x * uu 0 f x_2 x) = …
    simp only [Fz, sum_mul_sum]; simp only [outer, Finset.mul_sum, Finset.sum_mul]
    --> ⊢ ∑ x_1 ∈ range (2 * nb), ∑ x_2 ∈ range (2 * nb), ∑ x_3 ∈ range (9 + nq), ∑ i ∈ range (ranks x_3), potv s x_3 b * (side s x_3 i 0 x_1 * side s x_3 i 1 x_2) * (uu 0 f x_1 x * uu 0 f x_2 x) = ∑ x_1 ∈ range (9 + nq), ∑ x_2 ∈ range (ranks x_1), ∑ x_3 ∈ range (2 * nb), ∑ i ∈ range (2 * nb), potv s x_1 b * (side s x_1 x_2 0 x_3 * uu 0 f x_3 x * (side s x_1 x_2 1 i * uu 0 f i x))
    rw [sum_out]; refine sum_congr rfl fun q _ => ?_
    --> q : ℕ;  x✝ : q ∈ range (9 + nq)
    --> ⊢ ∑ a ∈ range (2 * nb), ∑ b_1 ∈ range (2 * nb), ∑ i ∈ range (ranks q), potv s q b * (side s q i 0 a * side s q i 1 b_1) * (uu 0 f a x * uu 0 f b_1 x) = ∑ x_1 ∈ range (ranks q), ∑ x_2 ∈ range (2 * nb), ∑ i ∈ range (2 * nb), potv s q b * (side s q x_1 0 x_2 * uu 0 f x_2 x * (side s q x_1 1 i * uu 0 f i x))
    rw [sum_out]; /-> ⊢ ∑ c ∈ range (ranks q), ∑ a ∈ range (2 * nb), ∑ b_1 ∈ range (2 * nb), potv s q b * (side s q c 0 a * side s q c 1 b_1) * (uu 0 f a x * uu 0 f b_1 x) = … -/ exact sum_congr rfl fun _ _ => sum_congr rfl fun _ _ => sum_congr rfl fun _ _ => by ring
  simp only [sum_add_distrib, sum_comm (s := range (19 + extra)), ← Finset.sum_mul] at h2
  --> h2 : 0 ≤ ∑ x_1 ∈ range 2, ∑ x_2 ∈ range 2, (∑ i ∈ range (19 + extra), mlt i (rr 0 x) * Qv s (81 + i) x_1 x_2 6 (rr 0 x)) * (f x_1 x * f x_2 x) + ∑ x_1 ∈ range (9 + nq), ∑ x_2 ∈ range (ranks x_1), (∑ i ∈ range (19 + extra), mlt i (rr 0 x) * potv s x_1 i) * (Fz 0 f (side s x_1 x_2 0) x * Fz 0 f (side s x_1 x_2 1) x)
  simp only [item, potv_eq]; simp only [null, sum_add_distrib]; linarith

end TQ
end

/-! ## Step 1: at most one level lies below `level s` in each sector -/
noncomputable section
namespace TQ
open Real Filter Topology Matrix Finset Numerics
open scoped RealInnerProductSpace

lemma Test.lmul {F G : X → ℝ} (h : Test F) (k : ContDiff ℝ (⊤ : ℕ∞) G) : Test fun x => G x * F x := ⟨k.mul h.1, h.2.mul_left⟩
lemma Test.add {F G : X → ℝ} (h : Test F) (k : Test G) : Test fun x => F x + G x := ⟨h.1.add k.1, h.2.add k.2⟩
lemma Test.smul {F : X → ℝ} (h : Test F) (c : ℝ) : Test fun x => c * F x := h.lmul contDiff_const
lemma Fz_test {f : St} (hf : ∀ c, Test (f c)) {ε : ℝ} (h : 0 < ε) (z : ℕ → ℝ) : Test (Fz ε f z) := by
  unfold Fz; rw [← Finset.sum_fn]
  --> ⊢ Test (∑ c ∈ range (2 * nb), fun x => z c * uu ε f c x)
  exact Finset.sum_induction _ Test (fun _ _ a b => a.add b) ⟨contDiff_const, .zero⟩ fun I _ =>
    ((hf _).lmul (contDiff_prod fun e _ => (rr_smooth h e).pow _)).smul _

lemma unsmooth {ι : Type} [Fintype ι] {f : St} (hf : ∀ c, Test (f c)) (z : ℕ → ℝ) (w : ι → V3) (e : ℕ) (b : ℝ) {p : X → ℝ} (hp : Continuous p) {D : (X → ℝ) → X → ℝ}
    (hD : ∀ G x, D G x = ∑ i, ⟪grd (w i) G x, grd (w i) G x⟫ + (p x - b / rr 0 x e) * (G x * G x))
    (H : ∀ ε > 0, 0 ≤ ∫ x, D (Fz ε f z) x) : ∃ v ≥ 0, Has (D (Fz 0 f z)) v := by
  have c1 (c) := (hf c).1.continuous; have c2 (c w) := (hf c).grd_cont w
  --> c1 : ∀ (c : ℕ), Continuous (f c);  c2 : ∀ (c : ℕ) (w : V3), Continuous (grd w (f c))
  let Ξ (j : Jet) : ℝ := rr 0 j.2.2 e * ∑ i, ‖∑ I ∈ range (2 * nb), z I • Du (w i) f I j‖ ^ 2 +
    (rr 0 j.2.2 e * p j.2.2 - b) * (∑ I ∈ range (2 * nb), z I * (mono (pw (I / 2)) j.1 * f (I % 2) j.2.2)) ^ 2
  obtain ⟨h1, h2⟩ := jet_lim (Ξ := Ξ) (by unfold Ξ Du; fun_prop) (IsCompact.union (hf 0).2 (hf 1).2) (fun r n x hx => by
    --> r : ℕ → ℝ;  n : ℕ → Space;  x : X;  hx : x ∉ tsupport (f 0) ∪ tsupport (f 1)  ⊢ Ξ (r, n, x) = 0
    have this (I : ℕ) : x ∉ tsupport (f (I % 2)) := by
      rcases Nat.mod_two_eq_zero_or_one I with h | h <;> rw [h]; /-> h : I % 2 = 0  ⊢ x ∉ tsupport (f 0) -/ exacts [fun k => hx (.inl k), fun k => hx (.inr k)]
    simp [Ξ, Du, fun I => off_support (this I)]) e le_rfl
  --> h1 : Integrable (fun x => Ξ (rr 0 x, nn 0 x, x) / rr 0 x e) volume
  --> h2 : Tendsto (fun ε => ∫ (x : X), Ξ (rr ε x, nn ε x, x) / rr (0 * ε) x e) (𝓝[>] 0) (𝓝 (∫ (x : X), Ξ (rr 0 x, nn 0 x, x) / rr 0 x e))
  have k (ε) (hε : 0 ≤ ε) : (fun x => Ξ (rr ε x, nn ε x, x) / rr 0 x e) =ᵐ[volume] D (Fz ε f z) := by
    filter_upwards [ae_reg] with x hx
    --> x : X;  hx : ∀ (e : ℕ), 0 < rr 0 x e  ⊢ Ξ (rr ε x, nn ε x, x) / rr 0 x e = D (Fz ε f z) x
    have := hx e
    --> this : 0 < rr 0 x e
    simp only [hD, grd_Fz hf fun e => (hx e).trans_le (rr_mono hε x e), real_inner_self_eq_norm_sq]
    --> ⊢ Ξ (rr ε x, nn ε x, x) / rr 0 x e = ∑ x_1, ‖∑ I ∈ range (2 * nb), z I • Du (w x_1) f I (rr ε x, nn ε x, x)‖ ^ 2 + (p x - b / rr 0 x e) * (Fz ε f z x * Fz ε f z x)
    simp only [Ξ, Fz, uu]; generalize ∑ I ∈ range (2 * nb), z I * _ = y; generalize ∑ i : ι, (_ : ℝ) = u; /-> y u : ℝ  ⊢ (rr 0 x e * u + (rr 0 x e * p x - b) * y ^ 2) / rr 0 x e = u + (p x - b / rr 0 x e) * (y * y) -/ field_simp
  refine ⟨_, ge_of_tendsto h2 ?_, h1.congr (k 0 le_rfl), (integral_congr_ae (k 0 le_rfl)).symm⟩
  --> ⊢ ∀ᶠ (c : ℝ) in 𝓝[>] 0, 0 ≤ ∫ (x : X), Ξ (rr c x, nn c x, x) / rr (0 * c) x e
  filter_upwards [self_mem_nhdsWithin] with ε (hε : 0 < ε)
  --> ε : ℝ;  hε : 0 < ε  ⊢ 0 ≤ ∫ (x : X), Ξ (rr ε x, nn ε x, x) / rr (0 * ε) x e
  rw [zero_mul, integral_congr_ae (k ε hε.le)]; /-> ⊢ 0 ≤ ∫ (a : X), D (Fz ε f z) a -/ exact H ε hε

lemma grd_sq (w : ℕ → ℝ) (G : X → ℝ) (x : X) : ⟪grd (fun i => w i) G x, grd (fun i => w i) G x⟫ = ∑ t ∈ range 3, ∑ u ∈ range 3, w t * w u * ⟪grd (un t) G x, grd (un u) G x⟫ := by
  have a (k) : dir (fun i => w i) k = ∑ t ∈ range 3, w t • dir (un t) k := by ext ⟨i, l⟩; /-> i l : Fin 3  ⊢ (dir (fun i => w ↑i) k).ofLp (i, l) = (∑ t ∈ range 3, w t • dir (un t) k).ofLp (i, l) -/ by_cases h : l = k <;> simp [dir, un, h]
  have : grd (fun i => w i) G x = ∑ t ∈ range 3, w t • grd (un t) G x := by ext k; /-> k : Fin 3  ⊢ (grd (fun i => w ↑i) G x).ofLp k = (∑ t ∈ range 3, w t • grd (un t) G x).ofLp k -/ simp [grd, a]
  rw [this, inner_sums]
lemma mono_fl (F : Facts) {i : ℕ} (hi : i < nb) (ε : ℝ) (x : X) : mono (pw i) (rr ε (fl 2 x)) = mono (pw (partner i)) (rr ε x) := by
  have k (e) (he : e < 6) : rr ε (fl 2 x) e = rr ε x (pm 2 e) := by rw [rr, rr, ← dist_fl (g := 2) (by norm_num) he, fl_fl]
  rw [mono_congr (F.f_partner i hi).2.2]; simp [mono, prod_range_succ, k, pm]; /-> ⊢ rr ε x 0 ^ pw i 0 * rr ε x 1 ^ pw i 1 * rr ε x 4 ^ pw i 2 * rr ε x 5 ^ pw i 3 * rr ε x 2 ^ pw i 4 * rr ε x 3 ^ pw i 5 = rr ε x 0 ^ pw i 0 * rr ε x 1 ^ pw i 1 * rr ε x 2 ^ pw i 4 * rr ε x 3 ^ pw i 5 * rr ε x 4 ^ pw i 2 * rr ε x 5 ^ pw i 3 -/ ring
lemma sum_partner (F : Facts) (g : ℕ → ℝ) : ∑ i ∈ range nb, g (partner i) = ∑ i ∈ range nb, g i :=
  have h (i) (hi : i ∈ range nb) := F.f_partner i (mem_range.1 hi)
  sum_nbij' partner partner (fun i hi => mem_range.2 (h i hi).1) (fun i hi => mem_range.2 (h i hi).1) (fun i hi => (h i hi).2.1) (fun i hi => (h i hi).2.1) fun _ _ => rfl
lemma Fz_eq (ε : ℝ) (f : St) (z : ℕ → ℝ) (x : X) : Fz ε f z x =
    (∑ i ∈ range nb, z (2 * i) * mono (pw i) (rr ε x)) * f 0 x + (∑ i ∈ range nb, z (2 * i + 1) * mono (pw i) (rr ε x)) * f 1 x := by
  rw [Fz, sum_split, sum_range_succ, sum_range_one]
  --> ⊢ ∑ i ∈ range nb, z (2 * i + 0) * uu ε f (2 * i + 0) x + ∑ i ∈ range nb, z (2 * i + 1) * uu ε f (2 * i + 1) x = …
  simp only [uu, dm_eq (show 0 < 2 by norm_num), dm_eq (show 1 < 2 by norm_num), Finset.sum_mul, mul_assoc]; /-> ⊢ ∑ x_1 ∈ range nb, z (2 * x_1 + 0) * (mono (pw x_1) (rr ε x) * f 0 x) + ∑ x_1 ∈ range nb, z (2 * x_1 + 1) * (mono (pw x_1) (rr ε x) * f 1 x) = ∑ x_1 ∈ range nb, z (2 * x_1) * (mono (pw x_1) (rr ε x) * f 0 x) + ∑ x_1 ∈ range nb, z (2 * x_1 + 1) * (mono (pw x_1) (rr ε x) * f 1 x) -/ rfl

lemma item_pair (F : Facts) {s q k : ℕ} (hs : s < 4) (hq : q < nq) (hk : k < Numerics.rank q) {f : St} (hf : ∀ c, Test (f c)) (hsym : ∀ x, f 1 x = (-1) ^ s * f 0 (fl 2 x)) :
    ∃ v ≤ 0, Has (item s (9 + q) (Fz 0 f (factor s q k)) (Fz 0 f (factor s q k))) v := by
  have he : edge q < 6 := by have := F.f_pair q hq; have := F.f_odd q hq; grind only
  obtain ⟨v, hv, H⟩ := unsmooth hf (factor s q k) (fun (_ : Unit) i => wdir q i) (edge q) (Numerics.inv q) (p := fun x => lin q * rr 0 x (edge q) + quad q * rr 0 x (edge q) ^ 2 - en q) (by fun_prop)
    (D := fun G x => ⟪grd (fun i => wdir q i) G x, grd (fun i => wdir q i) G x⟫ + (lin q * rr 0 x (edge q) + quad q * rr 0 x (edge q) ^ 2 - Numerics.inv q / rr 0 x (edge q) - en q) * (G x * G x))
    (fun G x => by rw [Fintype.sum_unique]; ring) fun ε hε => by
    --> ε : ℝ;  hε : ε > 0
    --> ⊢ 0 ≤ ∫ (x : X), ⟪grd (fun i => wdir q ↑i) (Fz ε f (factor s q k)) x, grd (fun i => wdir q ↑i) (Fz ε f (factor s q k)) x⟫ + (lin q * rr 0 x (edge q) + quad q * rr 0 x (edge q) ^ 2 - Numerics.inv q / rr 0 x (edge q) - en q) * (Fz ε f (factor s q k) x * Fz ε f (factor s q k) x)
    have T := Fz_test hf hε (factor s q k)
    --> T : Test (Fz ε f (factor s q k))
    by_cases h0 : quad q = 0
    --> h0 : quad q = 0
    · obtain ⟨-, a1, a2, a3, a4, a5, a6⟩ := (F.f_pair q hq).resolve_left (not_not.2 h0)
      --> a1 : ∑ i ∈ range 3, wdir q i * pv (edge q) i = 1;  a2 : 0 < rate q;  a3 : 0 ≤ lin q
      --> a4 : ∀ n < steps q + 2, 0 ≤ defect q n;  a5 : en q ≤ lin q * ↑(steps q) / rate q
      --> a6 : Numerics.inv q ≤ ↑(steps q) * (lin q * ↑(steps q) / rate q - en q) / rate q
      simp only [h0, zero_mul, add_zero]
      --> ⊢ 0 ≤ ∫ (x : X), … + (lin q * rr 0 x (edge q) - Numerics.inv q / rr 0 x (edge q) - en q) * …
      exact pair_ineq (p := Numerics.sup q) (N := steps q) a2 a3 (fun n hn => by simp [Numerics.sup, min_eq_right hn]) (fun n => le_max_left _ _) a4 a5 a6
        (by rw [← a1, Finset.sum_range]; simp only [pv_eq he, dotProduct]) T
    --> h0 : ¬quad q = 0
    obtain ⟨a1, a2, a3, a4, a5, a6, a7, a8⟩ := (F.f_odd q hq).resolve_left h0
    --> a1 : edge q = 1;  a2 : wdir q 0 = 0;  a3 : wdir q 2 = 0;  a4 : lin q = 0;  a5 : Numerics.inv q = 0
    --> a6 : en q = 5;  a7 : 1 ≤ 4 * wdir q 1 ^ 2 * quad q
    --> a8 : ∀ s < 4, ∀ k < Numerics.rank q, ∀ i < nb, factor s q k (2 * partner i + 1) = -((-1) ^ s * factor s q k (2 * i))
    have hc : wdir q 1 ≠ 0 := fun h => by norm_num [h] at a7
    have hw : (fun i : Fin 3 => wdir q i) = wdir q 1 • un 1 := by ext i; /-> i : Fin 3  ⊢ wdir q ↑i = (wdir q 1 • un 1) i -/ fin_cases i <;> simp [un, a2, a3]
    have e (x) : ∑ i ∈ range nb, factor s q k (2 * i + 1) * mono (pw i) (rr ε x) = -(-1) ^ s * ∑ i ∈ range nb, factor s q k (2 * i) * mono (pw i) (rr ε (fl 2 x)) := by
      rw [← sum_partner F, Finset.mul_sum]; /-> ⊢ ∑ i ∈ range nb, factor s q k (2 * partner i + 1) * mono (pw (partner i)) (rr ε x) = ∑ i ∈ range nb, -(-1) ^ s * (factor s q k (2 * i) * mono (pw i) (rr ε ((fl 2) x))) -/ exact sum_congr rfl fun i hi => by rw [a8 s hs k hk i (mem_range.1 hi), mono_fl F (mem_range.1 hi)]; /-> i : ℕ;  hi : i ∈ range nb  ⊢ -((-1) ^ s * factor s q k (2 * i)) * mono (pw (partner i)) (rr ε x) = -(-1) ^ s * (factor s q k (2 * i) * mono (pw (partner i)) (rr ε x)) -/ ring
    have h := odd_gap T (fun x => by simp only [Fz_eq, e, hsym, fl_fl]; rcases neg_one_pow_eq_or ℝ s with e | e <;> rw [e] <;> ring) hc
    --> h : 2 * Pt (fun x => 1) (Fz ε f (factor s q k)) (Fz ε f (factor s q k)) ≤ ho (wdir q 1 • un 1) ((wdir q 1)⁻¹ • un 1) (Fz ε f (factor s q k))
    have n := T.nice
    --> n : Nice (Fz ε f (factor s q k))
    rw [((((n.hasK n (wdir q 1 • un 1)).add ((n.hasP n (wt_sq ((wdir q 1)⁻¹ • un 1))).smul (4 * wdir q 1 ^ 2 * quad q))).sub ((n.hasP n wt_one).smul 5)).congr (fun x => ?_) rfl).2]
    --> ⊢ 0 ≤ Kn (wdir q 1 • un 1) (Fz ε f (factor s q k)) (Fz ε f (factor s q k)) + 4 * wdir q 1 ^ 2 * quad q * Pt (fun x => ‖vc ((wdir q 1)⁻¹ • un 1) x‖ ^ 2) (Fz ε f (factor s q k)) (Fz ε f (factor s q k)) - 5 * Pt (fun x => 1) (Fz ε f (factor s q k)) (Fz ε f (factor s q k))
    · have : 0 ≤ Pt (fun x => ‖vc ((wdir q 1)⁻¹ • un 1) x‖ ^ 2) (Fz ε f (factor s q k)) (Fz ε f (factor s q k)) := integral_nonneg fun x => mul_nonneg (sq_nonneg _) (mul_self_nonneg _)
      unfold ho at h; /-> h : … ≤ Kn (wdir q 1 • un 1) (Fz ε f (factor s q k)) (Fz ε f (factor s q k)) + Pt (fun x => ‖vc ((wdir q 1)⁻¹ • un 1) x‖ ^ 2) (Fz ε f (factor s q k)) (Fz ε f (factor s q k)) - 3 * Pt (fun x => 1) (Fz ε f (factor s q k)) (Fz ε f (factor s q k)) -/ linarith [mul_le_mul_of_nonneg_right a7 this]
    --> x : X  ⊢ (long)
    have : rr 0 x 1 ^ 2 = 4 * wdir q 1 ^ 2 * ‖vc ((wdir q 1)⁻¹ • un 1) x‖ ^ 2 := by
      simp only [rr_zero, EuclideanSpace.norm_sq_eq, norm_eq_abs, sq_abs]; simp [vc, ev, un, dotProduct, Fin.sum_univ_three]; field_simp; /-> ⊢ 2 ^ 2 * (cl x 0 1 ^ 2 + cl x 1 1 ^ 2 + cl x 2 1 ^ 2) = (cl x 0 1 ^ 2 + cl x 1 1 ^ 2 + cl x 2 1 ^ 2) * 4 -/ ring
    rw [hw, a1, a4, a5, a6, this]; ring
  --> v : ℝ;  hv : v ≥ 0
  --> H : Has (fun x => ⟪grd (fun i => wdir q ↑i) (Fz 0 f (factor s q k)) x, grd (fun i => wdir q ↑i) (Fz 0 f (factor s q k)) x⟫ + (lin q * rr 0 x (edge q) + quad q * rr 0 x (edge q) ^ 2 - Numerics.inv q / rr 0 x (edge q) - en q) * (Fz 0 f (factor s q k) x * Fz 0 f (factor s q k) x)) v
  refine ⟨-1 * v, by linarith, (H.smul (-1)).congr (fun x => ?_) rfl⟩
  --> x : X
  --> ⊢ -1 * (⟪grd (fun i => wdir q ↑i) (Fz 0 f (factor s q k)) x, grd (fun i => wdir q ↑i) (Fz 0 f (factor s q k)) x⟫ + (lin q * rr 0 x (edge q) + quad q * rr 0 x (edge q) ^ 2 - Numerics.inv q / rr 0 x (edge q) - en q) * (Fz 0 f (factor s q k) x * Fz 0 f (factor s q k) x)) = item s (9 + q) (Fz 0 f (factor s q k)) (Fz 0 f (factor s q k)) x
  simp only [item, grd_sq, kinm, vlin, vinv, vquad, vconst, show ¬9 + q < 3 by omega, show ¬9 + q < 9 by omega, if_false, Nat.add_sub_cancel_left]
  rw [sum_eq_single_of_mem (s := range 6) (edge q) (mem_range.2 he) fun e _ h => by simp [h]]
  simp only [if_true, neg_mul, sum_neg_distrib]; ring

def Bq (s q : ℕ) : M3 := Matrix.of fun i j => fmat s q i j
lemma Bq_inv (F : Facts) {s q : ℕ} (hs : s < 4) (hq : q < 9) : Bq s q * (Matrix.of fun i j => finv s q i j : M3) = 1 := by
  have h := F.f_frame s hs ((q - 3) / 2) (by omega)
  --> h : ∀ i < 3, 0 < frame s ((q - 3) / 2) i
  have := h 0 (by norm_num); have := h 1 (by norm_num); have := h 2 (by norm_num)
  --> this✝¹ : 0 < frame s ((q - 3) / 2) 0;  this✝ : 0 < frame s ((q - 3) / 2) 1
  --> this : 0 < frame s ((q - 3) / 2) 2
  ext i j; fin_cases i <;> fin_cases j <;> simp [Bq, Matrix.mul_apply, Fin.sum_univ_three, fmat, finv] <;> field_simp; /-> ⊢ shear s q * (1 + -1) = frame s ((q - 3) / 2) 0 * 0 -/ ring
lemma item_osc (F : Facts) {s q : ℕ} (hs : s < 4) (h3 : ¬q < 3) (h5 : q < 9) :
    ∃ C ≥ (0 : ℝ), ∀ G, Test G → (s < 2 ∧ q < 5 → ∀ x, G (-x) = G x) → ∃ v ≤ C * Pt (fun _ => 1) (gr (Bq s q)) G ^ 2, Has (item s q G G) v := by
  obtain ⟨C, hC, H⟩ := full_gap (det_ne_zero_of_right_inverse (Bq_inv F hs h5)) (n := if s < 2 ∧ q < 5 then 4 else 2) (by positivity)
  --> C : ℝ;  hC : C ≥ 0
  --> H : ∀ (F : X → ℝ), Test F → ((if s < 2 ∧ q < 5 then 4 else 2) = 2 ∨ (if s < 2 ∧ q < 5 then 4 else 2) = 4 ∧ ∀ (x : X), F (-x) = F x) → (if s < 2 ∧ q < 5 then 4 else 2) * Pt (fun x => 1) F F ≤ C * Pt (fun x => 1) (gr (Bq s q)) F ^ 2 + ∑ i, ho (Bq s q *ᵥ un ↑i) (un ↑i ᵥ* (Bq s q)⁻¹) F
  refine ⟨C, hC, fun G hG he => ?_⟩
  --> G : X → ℝ;  hG : Test G;  he : s < 2 ∧ q < 5 → ∀ (x : X), G (-x) = G x
  have n := hG.nice
  --> n : Nice G
  have k (w e) : Has _ (ho w e G) := ((n.hasK n w).add (n.hasP n (wt_sq e))).sub ((n.hasP n wt_one).smul 3)
  --> k : ∀ (w e : V3), Has (fun t => ⟪grd w G t, grd w G t⟫ + ‖vc e t‖ ^ 2 * (G t * G t) - 3 * (1 * (G t * G t))) (ho w e G)
  refine ⟨_, sub_le_iff_le_add.2 (H G hG (by split_ifs with h; exacts [.inr ⟨rfl, he h⟩, .inl rfl])), (((n.hasP n wt_one).smul _).sub (Has.sum fun i _ => k _ _)).congr (fun x => ?_) rfl⟩
  --> x : X
  --> ⊢ (if s < 2 ∧ q < 5 then 4 else 2) * (1 * (G x * G x)) - ∑ i, (⟪grd (Bq s q *ᵥ un ↑i) G x, grd (Bq s q *ᵥ un ↑i) G x⟫ + ‖vc (un ↑i ᵥ* (Bq s q)⁻¹) x‖ ^ 2 * (G x * G x) - 3 * (1 * (G x * G x))) = item s q G G x
  have a (i : Fin 3) : Bq s q *ᵥ un i = fun t : Fin 3 => fmat s q t i := by ext t; rw [mulVec, dotProduct_comm, un_dot]; /-> t : Fin 3  ⊢ Bq s q t i = fmat s q ↑t ↑i -/ rfl
  have b (i : Fin 3) : un i ᵥ* (Bq s q)⁻¹ = fun t : Fin 3 => finv s q i t := by ext t; rw [vecMul, un_dot, inv_eq_right_inv (Bq_inv F hs h5)]; /-> t : Fin 3  ⊢ of (fun i j => finv s q ↑i ↑j) i t = finv s q ↑i ↑t -/ rfl
  simp only [a, b, fun i => grd_sq (fmat s q · i), ← real_inner_self_eq_norm_sq, inner_vc, item, kinm, vlin, vinv, vquad, vconst, if_neg h3, if_pos h5,
    Fin.sum_univ_three, sum_range_succ, sum_range_zero, Fin.val_zero, Fin.val_one, Fin.val_two]; ring

lemma rr_neg (ε : ℝ) (x : X) : rr ε (-x) = rr ε x := by
  ext e; /-> e : ℕ  ⊢ rr ε (-x) e = rr ε x e -/ rw [rr, rr, show vc (ev e) (-x) = -vc (ev e) x from map_neg (vcL _) x, norm_neg]
lemma gs_neg (A : M3) (x : X) : gs A (-x) = gs A x := by
  have h2 (k) : cl (-x) k = -cl x k := rfl
  simp [gs, qf, h2, mulVec_neg]
lemma gr_odd (B : M3) {G : X → ℝ} (h : ∀ x, G (-x) = -G x) : Pt (fun _ => 1) (gr B) G = 0 := int_odd fun x => by simp [gr, gs_neg, h]
lemma item_odd (F : Facts) {s q : ℕ} (hs : s < 4) (hq : q < 4) (k : ℕ) {f : St} (hf : ∀ c, Test (f c)) (hpar : ∀ c x, f c (-x) = (-1) ^ (s / 2) * f c x) :
    ∃ v ≤ 0, Has (item s (5 + q) (Fz 0 f (side s (5 + q) k 0)) (Fz 0 f (side s (5 + q) k 1))) v := by
  have h3 : ¬5 + q < 3 := by omega
  have h5 : ¬5 + q < 5 := by omega
  have h9 : 5 + q < 9 := by omega
  obtain ⟨C, -, H⟩ := item_osc F hs h3 h9
  --> C : ℝ
  --> H : ∀ (G : X → ℝ), Test G → (s < 2 ∧ 5 + q < 5 → ∀ (x : X), G (-x) = G x) → ∃ v ≤ C * Pt (fun x => 1) (gr (Bq s (5 + q))) G ^ 2, Has (item s (5 + q) G G) v
  have e (r) : side s (5 + q) k r = fun I => if s < 2 then 0 else ofactor s q k I := by ext I; /-> I : ℕ  ⊢ side s (5 + q) k r I = if s < 2 then 0 else ofactor s q k I -/ rw [side, if_neg h3, if_neg h5, if_pos h9, Nat.add_sub_cancel_left]
  obtain ⟨v, hv, I⟩ := unsmooth hf (fun I => if s < 2 then 0 else ofactor s q k I) (fun (i t : Fin 3) => fmat s (5 + q) t i) 0 0
    (p := fun x => -(∑ e ∈ range 6, vquad s (5 + q) e * rr 0 x e ^ 2 + vconst s (5 + q))) (by fun_prop) (D := fun G x => -1 * item s (5 + q) G G x) (fun G x => by
      --> G : X → ℝ;  x : X
      --> ⊢ -1 * item s (5 + q) G G x = ∑ i, ⟪grd (fun t => fmat s (5 + q) ↑t ↑i) G x, grd (fun t => fmat s (5 + q) ↑t ↑i) G x⟫ + (-(∑ e ∈ range 6, vquad s (5 + q) e * rr 0 x e ^ 2 + vconst s (5 + q)) - 0 / rr 0 x 0) * (G x * G x)
      simp only [fun i => grd_sq (fmat s (5 + q) · i), item, kinm, vlin, vinv, if_neg h3, if_pos h9, Fin.sum_univ_three, sum_range_succ, sum_range_zero, Fin.val_zero, Fin.val_one, Fin.val_two]; ring)
    fun ε hε => by
      --> ε : ℝ;  hε : ε > 0
      --> ⊢ 0 ≤ ∫ (x : X), -1 * item s (5 + q) (Fz ε f fun I => if s < 2 then 0 else ofactor s q k I) (Fz ε f fun I => if s < 2 then 0 else ofactor s q k I) x
      obtain ⟨v, hv, I⟩ := H _ (Fz_test hf hε fun I => if s < 2 then 0 else ofactor s q k I) fun h => absurd h.2 h5
      --> v : ℝ
      --> hv : v ≤ C * Pt (fun x => 1) (gr (Bq s (5 + q))) (Fz ε f fun I => if s < 2 then 0 else ofactor s q k I) ^ 2
      --> I : Has (item s (5 + q) (Fz ε f fun I => if s < 2 then 0 else ofactor s q k I) (Fz ε f fun I => if s < 2 then 0 else ofactor s q k I)) v
      rw [gr_odd _ fun x => by simp only [Fz_eq, rr_neg, hpar]; interval_cases s <;> simp <;> ring] at hv
      --> hv : v ≤ C * 0 ^ 2
      rw [(I.smul (-1)).2]; /-> ⊢ 0 ≤ -1 * v -/ linarith
  --> v : ℝ;  hv : v ≥ 0
  --> I : Has (fun x => -1 * item s (5 + q) (Fz 0 f fun I => if s < 2 then 0 else ofactor s q k I) (Fz 0 f fun I => if s < 2 then 0 else ofactor s q k I) x) v
  exact ⟨-1 * v, by linarith, (I.smul (-1)).congr (fun x => by simp [e]) rfl⟩

def dd (s : ℕ) (x : X) : ℝ := ∑ i ∈ range nb, weight s i * mono (pw i) (rr 0 x)
lemma mono_first (F : Facts) (r : ℕ → ℝ) : mono (pw 0) r = 1 := by rw [mono_congr F.f_first.2]; /-> ⊢ mono (fun e => 0) r = 1 -/ simp [mono]
lemma dd_facts (F : Facts) {s : ℕ} (hs : s < 4) : (∀ x, weight s 0 ≤ dd s x) ∧ (∀ x, dd s (fl 2 x) = dd s x) ∧ ContDiff ℝ (⊤ : ℕ∞) (dd s) := by
  have h (i) (hi : i ∈ range nb) := (F.f_weight s hs).2 i (mem_range.1 hi)
  --> h : ∀ i ∈ range nb, 0 ≤ weight s i ∧ weight s (partner i) = weight s i ∧ (weight s i = 0 ∨ ∀ e < 6, pw i e % 2 = 0)
  refine ⟨fun x => ?_, fun x => ?_, ContDiff.sum fun i hi => ?_⟩
  --> x : X  ⊢ weight s 0 ≤ dd s x
  · exact le_trans (by simp [mono_first F]) (single_le_sum (f := fun i => weight s i * mono (pw i) (rr 0 x))
      (fun i hi => mul_nonneg (h i hi).1 (prod_nonneg fun e _ => pow_nonneg (sqrt_nonneg _) _)) (mem_range.2 F.f_first.1))
  --> x : X  ⊢ dd s ((fl 2) x) = dd s x
  · exact (sum_congr rfl fun i hi => by rw [mono_fl F (mem_range.1 hi), (h i hi).2.1]).trans (sum_partner F fun i => weight s i * mono (pw i) (rr 0 x))
  --> i : ℕ;  hi : i ∈ range nb  ⊢ ContDiff ℝ ↑⊤ fun x => weight s i * mono (pw i) (rr 0 x)
  rcases (h i hi).2.2 with k | k
  --> k : weight s i = 0
  · simpa [k] using contDiff_const
  --> k : ∀ e < 6, pw i e % 2 = 0
  refine contDiff_const.mul (contDiff_prod fun e he => ?_)
  --> e : ℕ;  he : e ∈ range 6  ⊢ ContDiff ℝ ↑⊤ fun x => rr 0 x e ^ pw i e
  obtain ⟨n, hn⟩ := Nat.dvd_of_mod_eq_zero (k e (mem_range.1 he))
  --> n : ℕ;  hn : pw i e = 2 * n
  simp only [hn, pow_mul, rr_zero]; /-> ⊢ ContDiff ℝ ↑⊤ fun x => (‖vc (ev e) x‖ ^ 2) ^ n -/ exact ((vcL (ev e)).contDiff.norm_sq ℝ).pow n

lemma step_one (F : Facts) {s : ℕ} (hs : s < 4) : ∃ g : St, (∀ c, Dec (g c)) ∧ (mix s 0 = 0 ∧ mix s 1 = 0 → ∀ c x, g c x = 0) ∧ (∀ c x, g c (-x) = g c x) ∧
    ∀ U : St, (∀ c, Test (U c)) → Sector s U → (∀ c x, U c (-x) = (-1) ^ (s / 2) * U c x) →
      0 ≤ form Numerics.bb (fun i => lam i - spare s i) (level s) U U + (∑ c ∈ range 2, Pt (fun _ => 1) (g c) (U c)) ^ 2 := by
  obtain ⟨d1, d2, d3⟩ := dd_facts F hs
  --> d1 : ∀ (x : X), weight s 0 ≤ dd s x;  d2 : ∀ (x : X), dd s ((fl 2) x) = dd s x
  --> d3 : ContDiff ℝ (↑⊤) (dd s)
  have w0 := (F.f_weight s hs).1
  --> w0 : 0 < weight s 0
  have d0 (x) : 0 < dd s x := w0.trans_le (d1 x)
  have di : ContDiff ℝ (⊤ : ℕ∞) fun x => (dd s x)⁻¹ := d3.inv fun x => (d0 x).ne'
  obtain ⟨C3, hC3, H3⟩ := item_osc F hs (q := 3) (by norm_num) (by norm_num)
  --> C3 : ℝ;  hC3 : C3 ≥ 0
  --> H3 : ∀ (G : X → ℝ), Test G → (s < 2 ∧ 3 < 5 → ∀ (x : X), G (-x) = G x) → ∃ v ≤ C3 * Pt (fun x => 1) (gr (Bq s 3)) G ^ 2, Has (item s 3 G G) v
  obtain ⟨C4, hC4, H4⟩ := item_osc F hs (q := 4) (by norm_num) (by norm_num)
  --> C4 : ℝ;  hC4 : C4 ≥ 0
  --> H4 : ∀ (G : X → ℝ), Test G → (s < 2 ∧ 4 < 5 → ∀ (x : X), G (-x) = G x) → ∃ v ≤ C4 * Pt (fun x => 1) (gr (Bq s 4)) G ^ 2, Has (item s 4 G G) v
  have hg := (gr_dec (det_ne_zero_of_right_inverse (Bq_inv F hs (show 3 < 9 by norm_num)))).bdd di.continuous (weight s 0)⁻¹ fun x => by
    --> x : X  ⊢ |(dd s x)⁻¹| ≤ (weight s 0)⁻¹
    rw [abs_inv, abs_of_pos (d0 x)]; /-> ⊢ (dd s x)⁻¹ ≤ (weight s 0)⁻¹ -/ exact inv_anti₀ w0 (d1 x)
  --> hg : Dec fun x => (dd s x)⁻¹ * gr (Bq s 3) x
  let a (c : ℕ) : ℝ := √(π * (C3 + C4)) * if c = 0 then (mix s 0 + mix s 1) / 2 else (mix s 0 - mix s 1) * √2 / 4
  refine ⟨_, fun c => hg.smul (a c), fun h c x => by simp [a, h], fun c x => by simp only [dd, rr_neg, gr, gs_neg], fun U hU sU pU => ?_⟩
  --> U : St;  hU : ∀ (c : ℕ), Test (U c);  sU : Sector s U
  --> pU : ∀ (c : ℕ) (x : X), U c (-x) = (-1) ^ (s / 2) * U c x
  --> ⊢ 0 ≤ … + (∑ c ∈ range 2, Pt (fun x => 1) (fun x => a c * ((dd s x)⁻¹ * gr (Bq s 3) x)) (U c)) ^ 2
  obtain ⟨f, ef⟩ : ∃ f : St, f = fun c x => (dd s x)⁻¹ * (1 / 2 * U 0 x + (-1) ^ c * √2 / 4 * U 1 x) := ⟨_, rfl⟩
  have hf (c) : Test (f c) := by rw [ef]; /-> ⊢ Test ((fun c x => (dd s x)⁻¹ * (1 / 2 * U 0 x + (-1) ^ c * √2 / 4 * U 1 x)) c) -/ exact (((hU 0).smul _).add ((hU 1).smul _)).lmul di
  have hsym (x) : f 1 x = (-1) ^ s * f 0 (fl 2 x) := by
    simp only [ef, d2, sU _ x, pow_add]; /-> ⊢ (dd s x)⁻¹ * (1 / 2 * U 0 x + (-1) ^ 1 * √2 / 4 * U 1 x) = (-1) ^ s * ((dd s x)⁻¹ * (1 / 2 * ((-1) ^ s * (-1) ^ 0 * U 0 x) + (-1) ^ 0 * √2 / 4 * ((-1) ^ s * (-1) ^ 1 * U 1 x))) -/ rcases neg_one_pow_eq_or ℝ s with e | e <;> rw [e] <;> ring
  have hpar (c x) : f c (-x) = (-1) ^ (s / 2) * f c x := by simp only [ef, dd, rr_neg, pU]; /-> ⊢ (∑ x_1 ∈ range nb, weight s x_1 * mono (pw x_1) (rr 0 x))⁻¹ * (1 / 2 * ((-1) ^ (s / 2) * U 0 x) + (-1) ^ c * √2 / 4 * ((-1) ^ (s / 2) * U 1 x)) = (-1) ^ (s / 2) * ((∑ x_1 ∈ range nb, weight s x_1 * mono (pw x_1) (rr 0 x))⁻¹ * (1 / 2 * U 0 x + (-1) ^ c * √2 / 4 * U 1 x)) -/ ring
  choose! u lu Iu using fun q hq k => item_odd F (q := q) hs hq k hf hpar
  --> u : ℕ → ℕ → ℝ;  lu : ∀ q < 4, ∀ (k : ℕ), u q k ≤ 0
  --> Iu : ∀ q < 4, ∀ (k : ℕ), Has (item s (5 + q) (Fz 0 f (side s (5 + q) k 0)) (Fz 0 f (side s (5 + q) k 1))) (u q k)
  have z1 (q r) (hq : q < 3) : Fz 0 f (side s q 0 r) = if q = 1 ∨ (q = 2 ∧ r = 1) then fun x => √2 / 2 * U 1 x else U 0 := by
    ext x; have := d0 x
    --> x : X;  this : 0 < dd s x
    --> ⊢ Fz 0 f (side s q 0 r) x = (if q = 1 ∨ q = 2 ∧ r = 1 then fun x => √2 / 2 * U 1 x else U 0) x
    have e : ∑ i ∈ range nb, weight s i * mono (pw i) (rr 0 x) = dd s x := rfl
    by_cases h : q = 1 ∨ (q = 2 ∧ r = 1) <;> simp [Fz_eq, side, hq, h, dm_eq (show 1 < 2 by norm_num), e, ef] <;> field_simp <;> ring
  have z2 (q r) (h3 : ¬q < 3) (h5 : q < 5) : Fz 0 f (side s q 0 r) = fun x => mix s ((q + 1) % 2) * f 0 x + mix s ((1 + q + 1) % 2) * f 1 x := by
    ext x; rw [Fz_eq, sum_eq_single_of_mem 0 (mem_range.2 F.f_first.1), sum_eq_single_of_mem 0 (mem_range.2 F.f_first.1)]
    --> x : X
    --> ⊢ side s q 0 r (2 * 0) * mono (pw 0) (rr 0 x) * f 0 x + side s q 0 r (2 * 0 + 1) * mono (pw 0) (rr 0 x) * f 1 x = …
    · simp [side, h3, h5, mono_first F]
    --> x : X  ⊢ ∀ b ∈ range nb, b ≠ 0 → side s q 0 r (2 * b + 1) * mono (pw b) (rr 0 x) = 0
    all_goals intro i _ hi; rw [side, if_neg h3, if_pos h5, if_neg (by omega), zero_mul]
  obtain ⟨v3, l3, I3⟩ := H3 _ (((hf 0).smul (mix s 0)).add ((hf 1).smul (mix s 1))) fun h x => by simp [hpar, Nat.div_eq_of_lt h.1]
  --> v3 : ℝ;  l3 : v3 ≤ C3 * (Pt (fun x => 1) (gr (Bq s 3)) fun x => mix s 0 * f 0 x + mix s 1 * f 1 x) ^ 2
  --> I3 : Has (item s 3 (fun x => mix s 0 * f 0 x + mix s 1 * f 1 x) fun x => mix s 0 * f 0 x + mix s 1 * f 1 x) v3
  obtain ⟨v4, l4, I4⟩ := H4 _ (((hf 0).smul (mix s 1)).add ((hf 1).smul (mix s 0))) fun h x => by simp [hpar, Nat.div_eq_of_lt h.1]
  --> v4 : ℝ;  l4 : v4 ≤ C4 * (Pt (fun x => 1) (gr (Bq s 4)) fun x => mix s 1 * f 0 x + mix s 0 * f 1 x) ^ 2
  --> I4 : Has (item s 4 (fun x => mix s 1 * f 0 x + mix s 0 * f 1 x) fun x => mix s 1 * f 0 x + mix s 0 * f 1 x) v4
  choose! v lv Iv using fun q k hq hk => item_pair F (q := q) (k := k) hs hq hk hf hsym
  --> v : ℕ → ℕ → ℝ;  lv : ∀ (q k : ℕ), q < nq → k < Numerics.rank q → v q k ≤ 0
  --> Iv : ∀ (q k : ℕ), q < nq → k < Numerics.rank q → Has (item s (9 + q) (Fz 0 f (factor s q k)) (Fz 0 f (factor s q k))) (v q k)
  have n (c) := (hU c).nice
  --> n : ∀ (c : ℕ), Nice (U c)
  have I0 : Has _ (form Numerics.bb (fun i => lam i - spare s i) (level s) U U) :=
    Has.sum fun c _ => ((Has.sum fun i _ => ((n c).hasK (n c) (un i)).smul (lam i - spare s i)).sub (((n c).hasP (n c) wt_one).smul (level s))).add
      (Has.sum fun e _ => Has.sum fun d _ => ((n d).hasP (n c) (wt_pot Numerics.bb e)).smul (Col e c d))
  --> I0 : Has (fun x => ∑ i ∈ range 2, (∑ i_1 ∈ range 3, (lam i_1 - spare s i_1) * ⟪grd (un i_1) (U i) x, grd (un i_1) (U i) x⟫ - level s * (1 * (U i x * U i x)) + ∑ i_1 ∈ range 6, ∑ i_2 ∈ range 2, Col i_1 i i_2 * (pot bb ‖vc (ev i_1) x‖ * (U i_2 x * U i x)))) (form bb (fun i => lam i - spare s i) (level s) U U)
  have I1 : Has (fun x => ∑ q ∈ range 3, item s q (Fz 0 f (side s q 0 0)) (Fz 0 f (side s q 0 1)) x) (π⁻¹ * form Numerics.bb (fun i => lam i - spare s i) (level s) U U) := by
    refine (I0.smul π⁻¹).congr (fun x => ?_) rfl
    --> x : X
    --> ⊢ π⁻¹ * ∑ i ∈ range 2, (∑ i_1 ∈ range 3, (lam i_1 - spare s i_1) * ⟪grd (un i_1) (U i) x, grd (un i_1) (U i) x⟫ - level s * (1 * (U i x * U i x)) + ∑ i_1 ∈ range 6, ∑ i_2 ∈ range 2, Col i_1 i i_2 * (pot bb ‖vc (ev i_1) x‖ * (U i_2 x * U i x))) = …
    have g (w) := ((hU 1).hasG.smul (√2 / 2) : HasG w _ x _).2
    --> g : ∀ (w : V3), grd w (fun x => √2 / 2 * U 1 x) x = (√2 / 2) • grd w (U 1) x
    have p (r) : pot Numerics.bb r = π * (r - Numerics.bb / 2 / π / r) := by unfold pot; /-> ⊢ π * r - bb / (2 * r) = π * (r - bb / 2 / π / r) -/ field_simp
    have r2 : √2 ^ 2 = 2 := sq_sqrt zero_le_two
    simp only [item, sum_range_succ, sum_range_zero, p, rr_zero, div_eq_mul_inv _ ‖_‖]
    simp [-inner_self_eq_norm_sq_to_K, z1, kinm, vlin, vinv, vquad, vconst, cnorm, ccol, Col, g, real_inner_smul_left, real_inner_smul_right]
    generalize ‖vc (ev 0) x‖⁻¹ = i0; generalize ‖vc (ev 1) x‖⁻¹ = i1; generalize ‖vc (ev 2) x‖⁻¹ = i2
    --> i0 i1 i2 : ℝ  ⊢ (long)
    generalize ‖vc (ev 3) x‖⁻¹ = i3; generalize ‖vc (ev 4) x‖⁻¹ = i4; generalize ‖vc (ev 5) x‖⁻¹ = i5
    --> i3 i4 i5 : ℝ  ⊢ (long)
    field_simp; ring_nf; simp only [r2]; ring
  have key := ((has_null F hs hf).add ((((I1.add I3).add I4).add (Has.sum fun q hq => Has.sum (s := range orank) fun k _ => Iu q (mem_range.1 hq) k)).add
    (Has.sum fun q hq => Has.sum fun k hk => Iv q k (mem_range.1 hq) (mem_range.1 hk)))).nonneg (ae_reg.mono fun x hx => by
    --> x : X;  hx : ∀ (e : ℕ), 0 < rr 0 x e  ⊢ (long)
    refine (sos_point F hs hf hx).trans_eq ?_
    rw [sum_range_add]; congr 2
    · simp [sum_range_succ _ 8, sum_range_succ _ 7, sum_range_succ _ 6, sum_range_succ _ 5, sum_range_succ _ 4, sum_range_succ _ 3, sum_range_succ _ 2, sum_range_succ _ 1, ranks, z2]; ring
    --> ⊢ ∑ x_1 ∈ range nq, ∑ k ∈ range (ranks (9 + x_1)), item s (9 + x_1) (Fz 0 f (side s (9 + x_1) k 0)) (Fz 0 f (side s (9 + x_1) k 1)) x = ∑ i ∈ range nq, ∑ i_1 ∈ range (Numerics.rank i), item s (9 + i) (Fz 0 f (factor s i i_1)) (Fz 0 f (factor s i i_1)) x
    refine sum_congr rfl fun q _ => ?_
    --> q : ℕ;  x✝ : q ∈ range nq
    --> ⊢ ∑ k ∈ range (ranks (9 + q)), item s (9 + q) (Fz 0 f (side s (9 + q) k 0)) (Fz 0 f (side s (9 + q) k 1)) x = ∑ i ∈ range (Numerics.rank q), item s (9 + q) (Fz 0 f (factor s q i)) (Fz 0 f (factor s q i)) x
    have this (k r) : side s (9 + q) k r = factor s q k := by ext I; /-> I : ℕ  ⊢ side s (9 + q) k r I = factor s q k I -/ rw [side, if_neg (by omega), if_neg (by omega), if_neg (by omega), Nat.add_sub_cancel_left]
    simp [this, ranks, show ¬9 + q < 5 by omega])
  --> key : 0 ≤ 0 + (π⁻¹ * form bb (fun i => lam i - spare s i) (level s) U U + v3 + v4 + ∑ i ∈ range 4, ∑ i_1 ∈ range orank, u i i_1 + ∑ i ∈ range nq, ∑ i_1 ∈ range (Numerics.rank i), v i i_1)
  have l6 := sum_nonpos fun q hq => sum_nonpos (s := range orank) fun k _ => lu q (mem_range.1 hq) k
  --> l6 : ∑ i ∈ range 4, ∑ i_1 ∈ range orank, u i i_1 ≤ 0
  have l5 := sum_nonpos fun q hq => sum_nonpos fun k hk => lv q k (mem_range.1 hq) (mem_range.1 hk)
  --> l5 : ∑ i ∈ range nq, ∑ i_1 ∈ range (Numerics.rank i), v i i_1 ≤ 0
  have e4 : Pt (fun _ => 1) (gr (Bq s 4)) (fun x => mix s 1 * f 0 x + mix s 0 * f 1 x) = (-1) ^ s * Pt (fun _ => 1) (gr (Bq s 3)) (fun x => mix s 0 * f 0 x + mix s 1 * f 1 x) := by
    have b : Bq s 3 * (Bq s 3)ᵀ = Dg 2 * (Bq s 4 * (Bq s 4)ᵀ) * Dg 2 := by
      ext i j; simp only [Dg, mul_diagonal, diagonal_mul]; /-> i j : Fin 3  ⊢ (Bq s 3 * (Bq s 3)ᵀ) i j = sgn 2 ↑i * (Bq s 4 * (Bq s 4)ᵀ) i j * sgn 2 ↑j -/ fin_cases i <;> fin_cases j <;> simp [Bq, Matrix.mul_apply, Fin.sum_univ_three, fmat, shear, sgn]
    have g (x) : gr (Bq s 4) (fl 2 x) = gr (Bq s 3) x := by
      rw [gr, gr, ← gs_fl, b]; /-> ⊢ gs (Dg 2 * (1 / (2 * π)) • (Bq s 4 * (Bq s 4)ᵀ)⁻¹ * Dg 2) x = gs ((1 / (2 * π)) • (Dg 2 * (Bq s 4 * (Bq s 4)ᵀ) * Dg 2)⁻¹) x -/ simp only [Matrix.mul_inv_rev, inv_eq_right_inv (Dg_sq 2), Matrix.mul_assoc, Matrix.mul_smul, Matrix.smul_mul]
    rw [Pt, Pt, ← integral_const_mul, ← int_fl 2]; congr; ext x
    --> x : X
    --> ⊢ 1 * (gr (Bq s 4) ((fl 2) x) * (mix s 1 * f 0 ((fl 2) x) + mix s 0 * f 1 ((fl 2) x))) = (-1) ^ s * (1 * (gr (Bq s 3) x * (mix s 0 * f 0 x + mix s 1 * f 1 x)))
    simp only [g, hsym, fl_fl]; /-> ⊢ 1 * (gr (Bq s 3) x * (mix s 1 * f 0 ((fl 2) x) + mix s 0 * ((-1) ^ s * f 0 x))) = (-1) ^ s * (1 * (gr (Bq s 3) x * (mix s 0 * f 0 x + mix s 1 * ((-1) ^ s * f 0 ((fl 2) x))))) -/ rcases neg_one_pow_eq_or ℝ s with e | e <;> rw [e] <;> ring
  --> e4 : (Pt (fun x => 1) (gr (Bq s 4)) fun x => mix s 1 * f 0 x + mix s 0 * f 1 x) = (-1) ^ s * Pt (fun x => 1) (gr (Bq s 3)) fun x => mix s 0 * f 0 x + mix s 1 * f 1 x
  have e5 : ∑ c ∈ range 2, Pt (fun _ => 1) (fun x => a c * ((dd s x)⁻¹ * gr (Bq s 3) x)) (U c) = √(π * (C3 + C4)) * Pt (fun _ => 1) (gr (Bq s 3)) (fun x => mix s 0 * f 0 x + mix s 1 * f 1 x) := by
    simp only [Pt]; rw [← integral_const_mul, ← integral_finset_sum _ fun c _ => wt_one _ ((hg.smul (a c)).mul (n c).2)]
    --> ⊢ ∫ (a_1 : X), ∑ i ∈ range 2, (fun x => 1) a_1 * (a i * ((dd s a_1)⁻¹ * gr (Bq s 3) a_1) * U i a_1) ∂volume = ∫ (a : X), √(π * (C3 + C4)) * (1 * (gr (Bq s 3) a * (mix s 0 * f 0 a + mix s 1 * f 1 a)))
    congr; ext x; simp [sum_range_succ, a, ef]; /-> x : X  ⊢ √(π * (C3 + C4)) * ((mix s 0 + mix s 1) / 2) * ((dd s x)⁻¹ * gr (Bq s 3) x) * U 0 x + √(π * (C3 + C4)) * ((mix s 0 - mix s 1) * √2 / 4) * ((dd s x)⁻¹ * gr (Bq s 3) x) * U 1 x = √(π * (C3 + C4)) * (gr (Bq s 3) x * (mix s 0 * ((dd s x)⁻¹ * (2⁻¹ * U 0 x + √2 / 4 * U 1 x)) + mix s 1 * ((dd s x)⁻¹ * (2⁻¹ * U 0 x + -√2 / 4 * U 1 x)))) -/ ring
  --> e5 : ∑ c ∈ range 2, Pt (fun x => 1) (fun x => a c * ((dd s x)⁻¹ * gr (Bq s 3) x)) (U c) = √(π * (C3 + C4)) * Pt (fun x => 1) (gr (Bq s 3)) fun x => mix s 0 * f 0 x + mix s 1 * f 1 x
  rw [e4, mul_pow, ← pow_mul, pow_mul', neg_one_sq, one_pow, one_mul] at l4
  --> l4 : v4 ≤ C4 * (Pt (fun x => 1) (gr (Bq s 3)) fun x => mix s 0 * f 0 x + mix s 1 * f 1 x) ^ 2
  rw [e5, mul_pow, sq_sqrt (by positivity)]
  --> ⊢ 0 ≤ … + π * (C3 + C4) * (Pt (fun x => 1) (gr (Bq s 3)) fun x => mix s 0 * f 0 x + mix s 1 * f 1 x) ^ 2
  refine nonneg_of_mul_nonneg_right ?_ (inv_pos.2 pi_pos)
  --> ⊢ 0 ≤ π⁻¹ * (… + …)
  rw [mul_add, mul_assoc π, inv_mul_cancel_left₀ pi_ne_zero]; /-> ⊢ 0 ≤ π⁻¹ * … + (C3 + C4) * … -/ linarith

end TQ
end

/-! ## The numerical formulas are the matrix elements -/
noncomputable section
namespace TQ
open Real Matrix Finset Numerics
open scoped RealInnerProductSpace

def sy (a b c d e f : ℝ) : M3 := !![a, d, e; d, b, f; e, f, c]
lemma sy_det (a b c d e f : ℝ) : (sy a b c d e f).det = det3 a b c d e f := by simp [sy, det_fin_three, det3]; /-> ⊢ a * b * c - a * f * f - d * d * c + d * f * e + e * d * f - e * b * e = a * (b * c - f * f) + d * (e * (f + f) - c * d) - b * e * e -/ ring
lemma sy_inv (a b c d e f : ℝ) : (sy a b c d e f)⁻¹ = sy (cof a b c d e f 0 0 * (1 / det3 a b c d e f)) (cof a b c d e f 1 1 * (1 / det3 a b c d e f))
    (cof a b c d e f 2 2 * (1 / det3 a b c d e f)) (cof a b c d e f 0 1 * (1 / det3 a b c d e f)) (cof a b c d e f 0 2 * (1 / det3 a b c d e f)) (cof a b c d e f 1 2 * (1 / det3 a b c d e f)) := by
  rw [Matrix.inv_def, sy_det]; ext i j; /-> i j : Fin 3  ⊢ (Ring.inverse (det3 a b c d e f) • adjugate (sy a b c d e f)) i j = sy … … … … … … i j -/ fin_cases i <;> fin_cases j <;> simp [sy, cof] <;> ring
lemma sy_add (a b c d e f a' b' c' d' e' f' : ℝ) : sy a b c d e f + sy a' b' c' d' e' f' = sy (a + a') (b + b') (c + c') (d + d') (e + e') (f + f') := by simp [sy]
def An (n : ℕ) : M3 := sy («prec» n 0 0) («prec» n 1 1) («prec» n 2 2) («prec» n 0 1) («prec» n 0 2) («prec» n 1 2)
def Sn (n : ℕ) : M3 := sy (cov n 0 0) (cov n 1 1) (cov n 2 2) (cov n 0 1) (cov n 0 2) (cov n 1 2)
lemma An_inv (n : ℕ) : (An n)⁻¹ = Sn n := sy_inv _ _ _ _ _ _
lemma An_pos (F : Facts) {n : ℕ} (hn : n < Numerics.size) : (An n).PosDef := by
  obtain ⟨h1, h2⟩ := F.f_shape n hn
  --> h1 : psd 3 fun i j => prec n i j;  h2 : 0 < pdet n
  refine (PosSemidef.posDef_iff_det_ne_zero (.of_dotProduct_mulVec_nonneg ?_ fun x => ?_)).2 (by rw [An, sy_det]; /-> ⊢ det3 (prec n 0 0) (prec n 1 1) (prec n 2 2) (prec n 0 1) (prec n 0 2) (prec n 1 2) ≠ 0 -/ exact h2.ne')
  --> ⊢ IsHermitian (An n)
  · ext i j; /-> i j : Fin 3  ⊢ (An n)ᴴ i j = An n i j -/ fin_cases i <;> fin_cases j <;> rfl
  --> x : Fin 3 → ℝ  ⊢ 0 ≤ star x ⬝ᵥ An n *ᵥ x
  · refine (h1 fun i => if h : i < 3 then x ⟨i, h⟩ else 0).trans_eq ?_
    --> ⊢ (∑ i ∈ range 3, ∑ j ∈ range 3, (if h : i < 3 then x ⟨i, h⟩ else 0) * (fun i j => prec n i j) i j * if h : j < 3 then x ⟨j, h⟩ else 0) = star x ⬝ᵥ An n *ᵥ x
    simp [sum_range_succ, An, sy, dotProduct, mulVec, Fin.sum_univ_three, «prec»]; ring
lemma arm_eq (n : ℕ) {e : ℕ} (he : e < 6) : Sn n *ᵥ ev e = fun i : Fin 3 => arm n e i := by
  ext i; simp only [mulVec, dotProduct, ← pv_eq he]; /-> i : Fin 3  ⊢ ∑ x, Sn n i x * pv e ↑x = arm n e ↑i -/ fin_cases i <;> simp [Sn, sy, Fin.sum_univ_three, arm, sum_range_succ, cov, cof]
lemma wide_eq (n : ℕ) {e : ℕ} (he : e < 6) : ev e ⬝ᵥ (Sn n *ᵥ ev e) = wide n e := by
  rw [arm_eq n he, wide, Finset.sum_range]; /-> ⊢ (ev e ⬝ᵥ fun i => arm n e ↑i) = ∑ i, pv e ↑i * arm n e ↑i -/ simp only [dotProduct, pv_eq he]
lemma p32_eq (x : ℝ) : 1 / x * √(1 / x) = p32 x := by simp [p32, mul_comm]
lemma both_eq (a a' c : ℝ) : both (a * a') (sesqui - Numerics.bb / a + (sesqui - Numerics.bb / a')) ((a - Numerics.bb) * (a' - Numerics.bb)) c = two Numerics.bb a a' c := by
  have this (D) : Numerics.angle c D = ang c D := by
    by_cases h : 0 < D
    --> h : 0 < D
    · simp [ang_pos h, Numerics.angle, nought, h]
    --> h : ¬0 < D
    · simp [ang, Numerics.angle, nought, h]
  simp only [both, two, this, sesqui, sq]; /-> ⊢ √(a * a' - c * c) * (3 / 2 - bb / a + (3 / 2 - bb / a')) + ang c √(a * a' - c * c) * ((a - bb) * (a' - bb) + c * c + c * c) = √(a * a' - c * c) * (3 - bb / a - bb / a') + ang c √(a * a' - c * c) * ((a - bb) * (a' - bb) + 2 * (c * c)) -/ ring
lemma hue_eq (n e : ℕ) : cv e (amp n) = hue n e := by
  ext a; /-> a : ℕ  ⊢ cv e (amp n) a = hue n e a -/ simp only [cv, hue, Col, Numerics.col]
lemma tint_eq (n m e f : ℕ) : dt (cv e (amp n)) (cv f (amp m)) = tint n m (2 * (e / 2)) (2 * (f / 2)) := by
  have this (e) : cv (2 * (e / 2)) = cv e := by ext c a; /-> c : ℕ → ℝ;  a : ℕ  ⊢ cv (2 * (e / 2)) c a = cv e c a -/ simp only [cv, Col, show 2 * (e / 2) < 2 ↔ e < 2 by omega, show 2 * (e / 2) < 4 ↔ e < 4 by omega]
  simp only [tint, ← hue_eq, this, dt]
lemma tinge_eq (n m e : ℕ) : dt (cv e (amp n)) (amp m) = tinge n m (2 * (e / 2)) := by
  have this (e) : cv (2 * (e / 2)) = cv e := by ext c a; simp only [cv, Col, show 2 * (e / 2) < 2 ↔ e < 2 by omega, show 2 * (e / 2) < 4 ↔ e < 4 by omega]
  simp only [tinge, ← hue_eq, this, dt]

lemma flat_eq {n m : ℕ} (hn : (An n).PosDef) (hm : (An m).PosDef) :
    flat n m = ∑ e ∈ range 6, ∑ f ∈ range 6, dt (cv e (amp n)) (cv f (amp m)) * vv Numerics.bb (Sn m + Sn n) (Sn n) (Sn m) e f := by
  have k1 {A B : M3} (hA : A.PosDef) (hB : B.PosDef) (u v) : ip (B⁻¹ + A⁻¹) (A⁻¹ *ᵥ u) (B⁻¹ *ᵥ v) = ip (B + A) u v := by
    have : B + A = B * (B⁻¹ + A⁻¹) * A := by
      rw [Matrix.mul_add, Matrix.add_mul, mul_nonsing_inv _ hB.det_pos.ne'.isUnit, nonsing_inv_mul_cancel_right _ _ hA.det_pos.ne'.isUnit, Matrix.one_mul, add_comm]
    rw [ip, ip, this, dotProduct_comm, dot_symm hA.inv]; /-> ⊢ u ⬝ᵥ A⁻¹ *ᵥ (B⁻¹ + A⁻¹)⁻¹ *ᵥ B⁻¹ *ᵥ v = u ⬝ᵥ (B * (B⁻¹ + A⁻¹) * A)⁻¹ *ᵥ v -/ simp only [Matrix.mul_inv_rev, mulVec_mulVec]
  have k2 {A B : M3} (hA : A.PosDef) (hB : B.PosDef) (u) : vr (B⁻¹ + A⁻¹) A⁻¹ u = ip (B + A) u u := by
    rw [← k1 hA hB, vr, sub_eq_iff_eq_add, ip, ip, ← dotProduct_add, ← mulVec_add, ← add_mulVec, mulVec_mulVec, nonsing_inv_mul _ (hB.inv.add hA.inv).det_pos.ne'.isUnit, one_mulVec, dotProduct_comm]
  have k3 := k2 hm hn
  --> k3 : ∀ (u : V3), vr ((An n)⁻¹ + (An m)⁻¹) (An m)⁻¹ u = ip (An n + An m) u u
  rw [add_comm, add_comm (An n)] at k3
  --> k3 : ∀ (u : V3), vr ((An m)⁻¹ + (An n)⁻¹) (An m)⁻¹ u = ip (An m + An n) u u
  simp only [vv, ← An_inv, k1 hn hm, k2 hn hm, k3, tint_eq]
  --> ⊢ flat n m = ∑ x ∈ range 6, ∑ x_1 ∈ range 6, tint n m (2 * (x / 2)) (2 * (x_1 / 2)) * two bb (ip (An m + An n) (ev x) (ev x)) (ip (An m + An n) (ev x_1) (ev x_1)) (ip (An m + An n) (ev x) (ev x_1))
  have hP := hm.add hn
  --> hP : (An m + An n).PosDef
  rw [sum_tri, sum_add_distrib]
  unfold flat; extract_lets w0 w1 w2 w3 w4 w5 r C along v a h p w
  --> w0 w1 w2 w3 w4 w5 r : ℝ;  C : ℕ → ℕ → ℝ;  along : ℕ → ℝ → ℝ → ℝ → ℝ;  v : ℕ → ℕ → ℝ;  a h p : ℕ → ℝ
  --> w : ℕ → ℕ → ℝ  ⊢ (long)
  have e1 {e f} (he : e < 6) (hf : f < 6) : along e (v f 0) (v f 1) (v f 2) = ip (An m + An n) (ev e) (ev f) := by
    have : (An m + An n)⁻¹ = sy (C 0 0) (C 1 1) (C 2 2) (C 0 1) (C 0 2) (C 1 2) := by rw [An, An, sy_add]; /-> ⊢ (sy (prec m 0 0 + prec n 0 0) (prec m 1 1 + prec n 1 1) (prec m 2 2 + prec n 2 2) (prec m 0 1 + prec n 0 1) (prec m 0 2 + prec n 0 2) (prec m 1 2 + prec n 1 2))⁻¹ = … -/ exact sy_inv _ _ _ _ _ _
    have c1 : C 1 0 = C 0 1 := rfl; have c2 : C 2 0 = C 0 2 := rfl; have c3 : C 2 1 = C 1 2 := rfl
    have al {e} (he : e < 6) (x y z) : along e x y z = ev e 0 * x + ev e 1 * y + ev e 2 * z := by interval_cases e <;> simp [along, ev] <;> ring
    rw [ip, this]; simp only [v, al he, al hf, c1, c2, c3]; simp [sy, mulVec, dotProduct, Fin.sum_univ_three]; /-> ⊢ ev e 0 * (ev f 0 * C 0 0 + ev f 1 * C 0 1 + ev f 2 * C 0 2) + ev e 1 * (ev f 0 * C 0 1 + ev f 1 * C 1 1 + ev f 2 * C 1 2) + ev e 2 * (ev f 0 * C 0 2 + ev f 1 * C 1 2 + ev f 2 * C 2 2) = ev e 0 * (C 0 0 * ev f 0 + C 0 1 * ev f 1 + C 0 2 * ev f 2) + ev e 1 * (C 0 1 * ev f 0 + C 1 1 * ev f 1 + C 1 2 * ev f 2) + ev e 2 * (C 0 2 * ev f 0 + C 1 2 * ev f 1 + C 2 2 * ev f 2) -/ ring
  rw [Finset.mul_sum]; congr 1 <;> refine sum_congr rfl fun e he => ?_ <;> rw [mem_range] at he
  --> e : ℕ;  he : e < 6
  --> ⊢ π * (w (e / 2) (e / 2) * (mid * p e * p e / a e + a e)) = tint n m (2 * (e / 2)) (2 * (e / 2)) * two bb (ip (An m + An n) (ev e) (ev e)) (ip (An m + An n) (ev e) (ev e)) (ip (An m + An n) (ev e) (ev e))
  · have := ip_pos hP (ev_ne e)
    --> this : 0 < ip (An m + An n) (ev e) (ev e)
    simp only [p, a, w, e1 he he]; generalize ip _ _ _ = x at this
    --> x : ℝ;  this : 0 < x
    --> ⊢ π * (… * (mid * (x - bb) * (x - bb) / x + x)) = tint n m (2 * (e / 2)) (2 * (e / 2)) * two bb x x x
    simp [two, ang, sq, this.ne', abs_of_pos this, mid]; /-> ⊢ π * (… * (2⁻¹ * (x - bb) * (x - bb) / x + x)) = … * (π / 2 / x * ((x - bb) * (x - bb) + 2 * (x * x))) -/ field_simp
  --> e : ℕ;  he : e < 6  ⊢ (long)
  refine sum_congr rfl fun f hf => ?_
  --> f : ℕ;  hf : f ∈ range e
  --> ⊢ (w (e / 2) (f / 2) + w (f / 2) (e / 2)) * both (a e * a f) (h e + h f) (p e * p f) (along e (v f 0) (v f 1) (v f 2)) = tint n m (2 * (e / 2)) (2 * (f / 2)) * two bb (ip (An m + An n) (ev e) (ev e)) (ip (An m + An n) (ev f) (ev f)) (ip (An m + An n) (ev e) (ev f)) + tint n m (2 * (f / 2)) (2 * (e / 2)) * two bb (ip (An m + An n) (ev f) (ev f)) (ip (An m + An n) (ev e) (ev e)) (ip (An m + An n) (ev f) (ev e))
  have hf : f < 6 := (mem_range.1 hf).trans he
  have ts (a a' c) : two Numerics.bb a a' c = two Numerics.bb a' a c := by simp only [two, mul_comm a]; /-> ⊢ √(a' * a - c ^ 2) * (3 - bb / a - bb / a') + ang c √(a' * a - c ^ 2) * ((a - bb) * (a' - bb) + 2 * c ^ 2) = √(a' * a - c ^ 2) * (3 - bb / a' - bb / a) + ang c √(a' * a - c ^ 2) * ((a' - bb) * (a - bb) + 2 * c ^ 2) -/ ring
  simp only [p, h, both_eq]; simp only [a, w, e1 he he, e1 hf hf, e1 he hf]
  --> ⊢ (… + …) * two bb (ip (An m + An n) (ev e) (ev e)) (ip (An m + An n) (ev f) (ev f)) (ip (An m + An n) (ev e) (ev f)) = tint n m (2 * (e / 2)) (2 * (f / 2)) * two bb (ip (An m + An n) (ev e) (ev e)) (ip (An m + An n) (ev f) (ev f)) (ip (An m + An n) (ev e) (ev f)) + tint n m (2 * (f / 2)) (2 * (e / 2)) * …
  rw [ip_symm hP (ev f) (ev e), ts (ip _ (ev f) (ev f))]; /-> ⊢ … = … + … * two bb (ip (An m + An n) (ev e) (ev e)) (ip (An m + An n) (ev f) (ev f)) (ip (An m + An n) (ev e) (ev f)) -/ ring

lemma core_eq (j n m : ℕ) {W : M3} {c00 c11 c22 c01 c02 c12 : ℝ} (hW : W⁻¹ = sy c00 c11 c22 c01 c02 c12)
    (h0 : j = 0 → flat n m = ∑ e ∈ range 6, ∑ f ∈ range 6, dt (cv e (amp n)) (cv f (amp m)) * vv Numerics.bb W (Sn n) (Sn m) e f) :
    p32 W.det * core j n m c00 c11 c22 c01 c02 c12 = PV Numerics.bb lower mu W (Sn n) (Sn m) (amp n) (amp m) := by
  unfold PV; congr 1
  --> ⊢ core j n m c00 c11 c22 c01 c02 c12 = dt (amp n) (amp m) * t2 lower mu W + ∑ e ∈ range 6, dt (cv e (amp n)) (amp m) * (tv bb lower mu W (Sn n) e + tv bb lower mu W (Sn m) e) + ∑ e ∈ range 6, ∑ f ∈ range 6, dt (cv e (amp n)) (cv f (amp m)) * vv bb W (Sn n) (Sn m) e f
  unfold core; extract_lets who y z link a h p k0 k1 k2 t tt tv' vv' twin mixed
  --> who : ℕ → ℕ;  y z : ℕ → ℕ → ℕ → ℝ;  link : ℕ → ℕ → ℕ → ℕ → ℝ;  a h p : ℕ → ℕ → ℝ;  k0 k1 k2 t tt : ℝ
  --> tv' : ℕ → ℕ → ℝ;  vv' : ℕ → ℝ → ℝ → ℝ → ℝ;  twin mixed : ℕ → ℝ
  --> ⊢ (plain n m * tt + (mixed 0 + mixed 2 + mixed 4) + if j = 0 then flat n m else twin 0 + twin 2 + twin 4) = …
  have ez (o) {e} (he : e < 6) : W⁻¹ *ᵥ (Sn (who o) *ᵥ ev e) = fun i : Fin 3 => z o e i := by
    have ey {e} (he : e < 6) : W⁻¹ *ᵥ (Sn (who o) *ᵥ ev e) = fun i : Fin 3 => y o e i := by
      rw [arm_eq _ he, hW]; ext i; /-> i : Fin 3  ⊢ (sy c00 c11 c22 c01 c02 c12 *ᵥ fun i => arm (who o) e ↑i) i = y o e ↑i -/ fin_cases i <;> simp [y, sy, mulVec, dotProduct, Fin.sum_univ_three]
    have e3 : ev 3 = ev 2 + ev 1 - ev 0 := by ext i; /-> i : Fin 3  ⊢ ev 3 i = (ev 2 + ev 1 - ev 0) i -/ fin_cases i <;> norm_num [ev]
    have e4 : ev 4 = ev 2 + ev 1 := by ext i; /-> i : Fin 3  ⊢ ev 4 i = (ev 2 + ev 1) i -/ fin_cases i <;> norm_num [ev]
    have e5 : ev 5 = ev 2 - ev 0 := by ext i; /-> i : Fin 3  ⊢ ev 5 i = (ev 2 - ev 0) i -/ fin_cases i <;> norm_num [ev]
    interval_cases e <;> simp (disch := decide) only [e3, e4, e5, mulVec_add, mulVec_sub, ey] <;> rfl
  have sm (u v) : ip W u v = ip W v u := by simp [ip, hW, sy, mulVec, dotProduct, Fin.sum_univ_three]; /-> ⊢ u 0 * (c00 * v 0 + c01 * v 1 + c02 * v 2) + u 1 * (c01 * v 0 + c11 * v 1 + c12 * v 2) + u 2 * (c02 * v 0 + c12 * v 1 + c22 * v 2) = v 0 * (c00 * u 0 + c01 * u 1 + c02 * u 2) + v 1 * (c01 * u 0 + c11 * u 1 + c12 * u 2) + v 2 * (c02 * u 0 + c12 * u 1 + c22 * u 2) -/ ring
  have el (o k) {e f} (he : e < 6) (hf : f < 6) : ip W (Sn (who o) *ᵥ ev e) (Sn k *ᵥ ev f) = link o e k f := by
    rw [sm, ip, ez o he, arm_eq _ hf, dotProduct_comm, dotProduct, Fin.sum_univ_three]; /-> ⊢ z o e ↑0 * arm k f ↑0 + z o e ↑1 * arm k f ↑1 + z o e ↑2 * arm k f ↑2 = link o e k f -/ rfl
  have ea (o) {e} (he : e < 6) : vr W (Sn (who o)) (ev e) = a o e := by rw [vr, el o _ he he, wide_eq _ he]
  have et : t1 lower mu W = t := by simp [t1, t, k0, k1, k2, sesqui, ip, hW, sy, mulVec, dotProduct, Fin.sum_univ_three, sum_range_succ, un]
  have ett : t2 lower mu W = tt := by simp [t2, et, tt, k0, k1, k2, sesqui, ip, hW, sy, mulVec, dotProduct, Fin.sum_univ_three, sum_range_succ, un]; /-> ⊢ t ^ 2 + 3 / 2 * (mu 0 * mu 0 * c00 ^ 2 + mu 0 * mu 1 * c01 ^ 2 + mu 0 * mu 2 * c02 ^ 2 + (mu 1 * mu 0 * c01 ^ 2 + mu 1 * mu 1 * c11 ^ 2 + mu 1 * mu 2 * c12 ^ 2) + (mu 2 * mu 0 * c02 ^ 2 + mu 2 * mu 1 * c12 ^ 2 + mu 2 * mu 2 * c22 ^ 2)) = t * t + 3 / 2 * (mu 0 * c00 * (mu 0 * c00) + mu 1 * c11 * (mu 1 * c11) + mu 2 * c22 * (mu 2 * c22)) + 3 * (mu 0 * (mu 1 * c01 * c01 + mu 2 * c02 * c02) + mu 1 * mu 2 * c12 * c12) -/ ring
  have etv (o) {e} (he : e < 6) : tv Numerics.bb lower mu W (Sn (who o)) e = tv' o e := by
    rw [tv, et, ea o he, Finset.sum_range]; simp only [ip, ez o he, un_dot]
    --> ⊢ (t * (2 * a o e - bb) - (1 + bb / a o e / 2) * ∑ x, mu ↑x * z o e ↑x ^ 2) / √(a o e) = tv' o e
    simp only [Fin.sum_univ_three, tv', p, h, seven, mid, sesqui, Fin.val_zero, Fin.val_one, Fin.val_two]; /-> ⊢ (t * (2 * a o e - bb) - (1 + bb / a o e / 2) * (mu 0 * z o e 0 ^ 2 + mu 1 * z o e 1 ^ 2 + mu 2 * z o e 2 ^ 2)) / √(a o e) = (t * (a o e + (a o e - bb)) - (7 / 4 - 1 / 2 * (3 / 2 - bb / a o e)) * (mu 0 * z o e 0 * z o e 0 + mu 1 * z o e 1 * z o e 1 + mu 2 * z o e 2 * z o e 2)) / √(a o e) -/ ring
  have evv {e f} (he : e < 6) (hf : f < 6) : vv Numerics.bb W (Sn n) (Sn m) e f = both (a 0 e * a 1 f) (h 0 e + h 1 f) (p 0 e * p 1 f) (link 0 e m f) := by
    simp only [h, p, both_eq]; rw [← ea 0 he, ← ea 1 hf, ← el 0 m he hf]; /-> ⊢ vv bb W (Sn n) (Sn m) e f = two bb (vr W (Sn (who 0)) (ev e)) (vr W (Sn (who 1)) (ev f)) (ip W (Sn (who 0) *ᵥ ev e) (Sn m *ᵥ ev f)) -/ rfl
  have l4 (e) : link 0 e m 4 = link 0 e m 2 + link 0 e m 1 := by simp [link, arm, pv, sum_range_succ]; /-> ⊢ z 0 e 0 * (cov m 0 0 + cov m 0 1 + cov m 0 2) + z 0 e 1 * (cov m 1 0 + cov m 1 1 + cov m 1 2) + z 0 e 2 * (cov m 2 0 + cov m 2 1 + cov m 2 2) = z 0 e 0 * (cov m 0 0 + -cov m 0 1 + cov m 0 2) + z 0 e 1 * (cov m 1 0 + -cov m 1 1 + cov m 1 2) + z 0 e 2 * (cov m 2 0 + -cov m 2 1 + cov m 2 2) + (z 0 e 0 * (cov m 0 1 * 2) + z 0 e 1 * (cov m 1 1 * 2) + z 0 e 2 * (cov m 2 1 * 2)) -/ ring
  have l3 (e) : link 0 e m 3 = link 0 e m 2 + link 0 e m 1 - link 0 e m 0 := by simp [link, arm, pv, sum_range_succ]; ring
  have l5 (e) : link 0 e m 5 = link 0 e m 2 - link 0 e m 0 := by simp [link, arm, pv, sum_range_succ]; /-> ⊢ z 0 e 0 * (-cov m 0 0 + -cov m 0 1 + cov m 0 2) + z 0 e 1 * (-cov m 1 0 + -cov m 1 1 + cov m 1 2) + z 0 e 2 * (-cov m 2 0 + -cov m 2 1 + cov m 2 2) = z 0 e 0 * (cov m 0 0 + -cov m 0 1 + cov m 0 2) + z 0 e 1 * (cov m 1 0 + -cov m 1 1 + cov m 1 2) + z 0 e 2 * (cov m 2 0 + -cov m 2 1 + cov m 2 2) - (z 0 e 0 * (cov m 0 0 * 2) + z 0 e 1 * (cov m 1 0 * 2) + z 0 e 2 * (cov m 2 0 * 2)) -/ ring
  have tv0 {e} (he : e < 6) : tv Numerics.bb lower mu W (Sn n) e = tv' 0 e := etv 0 he
  have tv1 {e} (he : e < 6) : tv Numerics.bb lower mu W (Sn m) e = tv' 1 e := etv 1 he
  refine congrArg₂ _ (congrArg₂ _ (by rw [ett]; rfl) ?_) ?_
  --> ⊢ mixed 0 + mixed 2 + mixed 4 = …
  · simp (disch := decide) only [sum_range_succ, sum_range_zero, tv0, tv1, tinge_eq, mixed, Nat.reduceDiv, Nat.reduceMul]; ring
  --> ⊢ (if j = 0 then flat n m else twin 0 + twin 2 + twin 4) = …
  split_ifs with hj; /-> hj : j = 0  ⊢ flat n m = ∑ e ∈ range 6, ∑ f ∈ range 6, dt (cv e (amp n)) (cv f (amp m)) * vv bb W (Sn n) (Sn m) e f -/ exact h0 hj
  --> hj : ¬j = 0  ⊢ twin 0 + twin 2 + twin 4 = …
  simp (disch := decide) only [sum_range_succ, sum_range_zero, evv, tint_eq, twin, vv', l3, l4, l5, Nat.reduceDiv, Nat.reduceMul, Nat.reduceAdd]; ring

def Mh (s j : ℕ) : M3 := diagonal fun i => heat s j i
lemma element_eq {s : ℕ} (h0 : time s 0 = 0) (j : ℕ) {n m : ℕ} (hn : (An n).PosDef) (hm : (An m).PosDef) :
    element s j n m = PV Numerics.bb lower mu (Mh s j + Sn m + Sn n) (Sn n) (Sn m) (amp n) (amp m) := by
  have e : Mh s j = sy (heat s j 0) (heat s j 1) (heat s j 2) 0 0 0 := by ext i k; /-> i k : Fin 3  ⊢ Mh s j i k = sy (heat s j 0) (heat s j 1) (heat s j 2) 0 0 0 i k -/ fin_cases i <;> fin_cases k <;> simp [Mh, sy]
  unfold element; extract_lets w0 w1 w2 w3 w4 w5
  --> w0 w1 w2 w3 w4 w5 r✝ c00✝ c11✝ c22✝ c01✝ c02✝ c12✝ : ℝ
  --> ⊢ r✝ * √r✝ * core j n m c00✝ c11✝ c22✝ c01✝ c02✝ c12✝ = …
  have hW : Mh s j + Sn m + Sn n = sy w0 w1 w2 w3 w4 w5 := by simp only [e, Sn, sy_add, zero_add]; /-> ⊢ sy (heat s j 0 + cov m 0 0 + cov n 0 0) (heat s j 1 + cov m 1 1 + cov n 1 1) (heat s j 2 + cov m 2 2 + cov n 2 2) (cov m 0 1 + cov n 0 1) (cov m 0 2 + cov n 0 2) (cov m 1 2 + cov n 1 2) = sy w0 w1 w2 w3 w4 w5 -/ rfl
  rw [← core_eq j n m (hW ▸ sy_inv w0 w1 w2 w3 w4 w5) fun h => by simpa [h, Mh, heat, h0] using flat_eq hn hm, hW, sy_det, ← p32_eq]
lemma energy_eq (n m : ℕ) : energy n m = EV Numerics.bb lower mu (Sn m + Sn n) (Sn n) (amp n) (amp m) := by
  unfold energy; extract_lets w0 w1 w2 w3 w4 w5 r c00 c11 c22 c01 c02 c12 mean
  --> w0 w1 w2 w3 w4 w5 r c00 c11 c22 c01 c02 c12 : ℝ;  mean : ℕ → ℝ
  --> ⊢ r * √r * (plain n m * (sesqui * (mu 0 * c00 + mu 1 * c11 + mu 2 * c22) - lower) + ∑ e ∈ range 3, tinge n m (2 * e) * (mean (2 * e) + mean (2 * e + 1))) = …
  have hW : Sn m + Sn n = sy w0 w1 w2 w3 w4 w5 := sy_add ..
  have em {e} (he : e < 6) : one Numerics.bb (vr (sy w0 w1 w2 w3 w4 w5) (Sn n) (ev e)) = mean e := by
    rw [one, two_mul]; refine congrArg (fun a => (a + a - Numerics.bb) / √a) ?_
    --> ⊢ vr (sy w0 w1 w2 w3 w4 w5) (Sn n) (ev e) = wide n e - (arm n e 0 * (c00 * arm n e 0 + c01 * arm n e 1 + c02 * arm n e 2) + arm n e 1 * (c11 * arm n e 1 + c12 * arm n e 2) + arm n e 2 * (c22 * arm n e 2))
    rw [vr, wide_eq _ he, arm_eq _ he, ip, sy_inv]; simp [sy, mulVec, dotProduct, Fin.sum_univ_three, c00, c11, c22, c01, c02, c12, r]; ring
  have et : t1 lower mu (sy w0 w1 w2 w3 w4 w5) = sesqui * (mu 0 * c00 + mu 1 * c11 + mu 2 * c22) - lower := by
    simp only [t1, ip, sy_inv]; /-> ⊢ 3 / 2 * ∑ x ∈ range 3, mu x * un x ⬝ᵥ sy (cof w0 w1 w2 w3 w4 w5 0 0 * (1 / det3 w0 w1 w2 w3 w4 w5)) (cof w0 w1 w2 w3 w4 w5 1 1 * (1 / det3 w0 w1 w2 w3 w4 w5)) (cof w0 w1 w2 w3 w4 w5 2 2 * (1 / det3 w0 w1 w2 w3 w4 w5)) (cof w0 w1 w2 w3 w4 w5 0 1 * (1 / det3 w0 w1 w2 w3 w4 w5)) (cof w0 w1 w2 w3 w4 w5 0 2 * (1 / det3 w0 w1 w2 w3 w4 w5)) (cof w0 w1 w2 w3 w4 w5 1 2 * (1 / det3 w0 w1 w2 w3 w4 w5)) *ᵥ un x - lower = … -/ simp [sy, mulVec, dotProduct, Fin.sum_univ_three, c00, c11, c22, r, sum_range_succ, un, sesqui]
  rw [EV, hW, sy_det, ← p32_eq, et]; refine congrArg _ (congrArg _ ?_)
  --> ⊢ … = ∑ e ∈ range 6, dt (cv e (amp n)) (amp m) * one bb (vr (sy w0 w1 w2 w3 w4 w5) (Sn n) (ev e))
  simp (disch := decide) only [sum_range_succ, sum_range_zero, em, tinge_eq, Nat.reduceDiv, Nat.reduceMul, Nat.reduceAdd]; /-> ⊢ 0 + tinge n m 0 * (mean 0 + mean 1) + tinge n m 2 * (mean 2 + mean 3) + tinge n m 4 * (mean 4 + mean 5) = 0 + tinge n m 0 * mean 0 + tinge n m 0 * mean 1 + tinge n m 2 * mean 2 + tinge n m 2 * mean 3 + tinge n m 4 * mean 4 + tinge n m 4 * mean 5 -/ ring
lemma overlap_eq (n m : ℕ) : overlap n m = dt (amp n) (amp m) * p32 (Sn m + Sn n).det := by
  rw [Sn, Sn, sy_add, sy_det, ← p32_eq]; /-> ⊢ overlap n m = dt (amp n) (amp m) * (1 / det3 (cov m 0 0 + cov n 0 0) (cov m 1 1 + cov n 1 1) (cov m 2 2 + cov n 2 2) (cov m 0 1 + cov n 0 1) (cov m 0 2 + cov n 0 2) (cov m 1 2 + cov n 1 2) * √(1 / det3 (cov m 0 0 + cov n 0 0) (cov m 1 1 + cov n 1 1) (cov m 2 2 + cov n 2 2) (cov m 0 1 + cov n 0 1) (cov m 0 2 + cov n 0 2) (cov m 1 2 + cov n 1 2))) -/ rfl

def SS (s k : ℕ) : M3 := Sn (8 * k + 2 * 0 + s)
def CC (s k : ℕ) : ℕ → ℝ := amp (8 * k + 2 * 0 + s)
lemma index_eq {s g : ℕ} (hs : s < 2) (hg : g < 4) (k : ℕ) :
    Sn (8 * k + 2 * g + s) = Dg g * SS s k * Dg g ∧ amp (8 * k + 2 * g + s) = fun a => chi s g a * CC s k a := by
  have e {g} (hg : g < 4) : (8 * k + 2 * g + s) / 2 % 4 = g ∧ (8 * k + 2 * g + s) % 2 = s ∧ (8 * k + 2 * g + s) / 8 = k := by omega
  have s0 (i) : sgn 0 i = 1 := by simp [sgn]
  have s1 : sg = sgn := rfl
  constructor
  --> ⊢ Sn (8 * k + 2 * g + s) = Dg g * SS s k * Dg g
  · have : An (8 * k + 2 * g + s) = Dg g * An (8 * k + 2 * 0 + s) * Dg g := by
      ext i j; simp only [Dg, mul_diagonal, diagonal_mul, An, «prec», e hg, e (show 0 < 4 by norm_num), s1, s0]
      --> i j : Fin 3  ⊢ (long)
      fin_cases i <;> fin_cases j <;> simp [sy] <;> ring
    simp only [SS, ← An_inv, this, Matrix.mul_inv_rev, inv_eq_right_inv (Dg_sq g), Matrix.mul_assoc]
  --> ⊢ amp (8 * k + 2 * g + s) = fun a => chi s g a * CC s k a
  · ext a; simp only [CC, amp, chi, e hg, e (show 0 < 4 by norm_num), s1, s0]; /-> a : ℕ  ⊢ (sgn g 0 * sgn g 1) ^ (s + a) * coef s k a = (sgn g 0 * sgn g 1) ^ (s + a) * ((1 * 1) ^ (s + a) * coef s k a) -/ simp

def Phi (s : ℕ) : St := trial s (count s) (SS s) (CC s)
def Res (s : ℕ) : St := symz s (count s) fun k => res Numerics.bb lower mu (SS s k) (CC s k)
section
variable (F : Facts) {s : ℕ} (hs : s < 2)
include F hs
lemma index_pos {k g : ℕ} (hk : k < count s) (hg : g < 4) : (An (8 * k + 2 * g + s)).PosDef :=
  An_pos F (by unfold Numerics.size; /-> ⊢ 8 * k + 2 * g + s < 8 * max (count 0) (count 1) -/ interval_cases s <;> omega)
lemma Sn_pos {k g : ℕ} (hk : k < count s) (hg : g < 4) : (Sn (8 * k + 2 * g + s)).PosDef := An_inv _ ▸ (index_pos F hs hk hg).inv
lemma SS_pos (k : ℕ) (hk : k < count s) : (SS s k).PosDef := Sn_pos F hs hk (by norm_num)
lemma Phi_nice (a : ℕ) : Nice (Phi s a) := trial_nice _ _ _ (SS_pos F hs) a
lemma Phi_norm : nrm (Phi s) = basic s 0 := by
  have h := has_sym2 (m := fun _ => 1) (fun _ _ => rfl) s (count s) (ρ := fun k a ξ => CC s k a * gs (SS s k) ξ)
    (v := fun k l g => entry s 0 (8 * k + 2 * 0 + s) (8 * l + 2 * g + s)) fun k hk l hl g hg =>
    (has_OV (SS_pos F hs k hk) (Sn_pos F hs hl hg) (CC s k) (amp (8 * l + 2 * g + s))).congr (fun ξ => by simp only [index_eq hs hg, gs_fl]; simp only [mul_assoc]) (overlap_eq _ _).symm
  --> h : Has (fun ξ => 1 * dt (fun x => symz s (count s) (fun k a ξ => CC s k a * gs (SS s k) ξ) x ξ) fun x => symz s (count s) (fun k a ξ => CC s k a * gs (SS s k) ξ) x ξ) (4 * ∑ k ∈ range (count s), (∑ g ∈ range 4, entry s 0 (8 * k + 2 * 0 + s) (8 * k + 2 * g + s) + 2 * ∑ l ∈ range k, ∑ g ∈ range 4, entry s 0 (8 * k + 2 * 0 + s) (8 * l + 2 * g + s)))
  have n (a) := (Phi_nice F hs a).2.good
  --> n : ∀ (a : ℕ), Good (Phi s a)
  refine Eq.trans (((Has.sum (s := range 2) fun a _ => has_plancherel (n a) (n a)).congr (fun ξ => ?_) (by simp only [nrm, Pt, one_mul])).2.symm) h.2
  --> ξ : X
  --> ⊢ ∑ i ∈ range 2, ⟪ft (Phi s i) ξ, ft (Phi s i) ξ⟫ = 1 * dt (fun x => symz s (count s) (fun k a ξ => CC s k a * gs (SS s k) ξ) x ξ) fun x => symz s (count s) (fun k a ξ => CC s k a * gs (SS s k) ξ) x ξ
  simp [Phi, trial_ft _ _ _ (SS_pos F hs), dt, sum_range_succ, sq]
lemma Phi_energy : form Numerics.bb lam lower (Phi s) (Phi s) = basic s 1 := by
  let P (k : ℕ) : St := trial s 1 (fun _ => SS s k) fun _ => CC s k
  have hP {k} (hk : k < count s) : ∀ i < 1, (SS s k).PosDef := fun _ _ => SS_pos F hs k hk
  have n (k) (hk : k ∈ range (count s)) : ∀ a, Nice (P k a) := trial_nice _ _ _ (hP (mem_range.1 hk))
  have h {k l} (hk : k < count s) (hl : l < count s) : form Numerics.bb lam lower (P k) (P l) = 4 * ∑ g ∈ range 4, entry s 1 (8 * k + 2 * 0 + s) (8 * l + 2 * g + s) := by
    have h := has_sym1 (m := fun _ => 1) (fun _ _ => rfl) s (ρ := res Numerics.bb lower mu (SS s k) (CC s k)) (ρ' := fun a ξ => CC s l a * gs (SS s l) ξ)
      (v := fun g => entry s 1 (8 * k + 2 * 0 + s) (8 * l + 2 * g + s)) fun g hg =>
      (has_EV Numerics.bb lower mu (SS_pos F hs k hk) (Sn_pos F hs hl hg) (CC s k) (amp (8 * l + 2 * g + s))).congr (fun ξ => by simp only [index_eq hs hg, gs_fl]; simp only [mul_assoc]) (energy_eq _ _).symm
    --> h : Has (fun ξ => 1 * dt (fun a => ∑ g ∈ range 4, chi s g a * res bb lower mu (SS s k) (CC s k) a ((fl g) ξ)) fun a => ∑ g ∈ range 4, chi s g a * (CC s l a * gs (SS s l) ((fl g) ξ))) (4 * ∑ g ∈ range 4, entry s 1 (8 * k + 2 * 0 + s) (8 * l + 2 * g + s))
    refine Eq.trans ((trial_res s 1 (fun _ => CC s k) (hP hk) Numerics.bb lower lam (n l (mem_range.2 hl))).congr (fun ξ => ?_) rfl).2.symm h.2
    --> ξ : X
    --> ⊢ (dt (fun x => symz s 1 (fun k_1 => res bb lower (fun x => 4 * π * lam x) (SS s k) (CC s k)) x ξ) fun a => (ft (P l a) ξ).re) = 1 * dt (fun a => ∑ g ∈ range 4, chi s g a * res bb lower mu (SS s k) (CC s k) a ((fl g) ξ)) fun a => ∑ g ∈ range 4, chi s g a * (CC s l a * gs (SS s l) ((fl g) ξ))
    simp only [P, trial_ft _ _ _ (hP hl), symz, sum_range_one, Complex.ofReal_re, one_mul]; /-> ⊢ (dt (fun x => ∑ x_1 ∈ range 4, chi s x_1 x * res bb lower (fun x => 4 * π * lam x) (SS s k) (CC s k) x ((fl x_1) ξ)) fun a => ∑ x ∈ range 4, chi s x a * (CC s l a * gs (SS s l) ((fl x) ξ))) = dt … fun a => ∑ x ∈ range 4, chi s x a * (CC s l a * gs (SS s l) ((fl x) ξ)) -/ rfl
  have e : Phi s = fun a x => ∑ k ∈ range (count s), 1 * P k a x := by ext a x; /-> a : ℕ;  x : X  ⊢ Phi s a x = ∑ k ∈ range (count s), 1 * P k a x -/ simp only [Phi, P, trial, symz, sum_range_one, one_mul]
  have f1 {V : St} (hV : ∀ a, Nice (V a)) : form Numerics.bb lam lower (Phi s) V = ∑ k ∈ range (count s), form Numerics.bb lam lower V (P k) := by
    rw [e, form_sum _ _ _ _ (fun _ => 1) n hV]; /-> ⊢ ∑ k ∈ range (count s), 1 * form bb lam lower (P k) V = ∑ k ∈ range (count s), form bb lam lower V (P k) -/ simp only [one_mul, form_symm _ _ _ V]
  rw [f1 (Phi_nice F hs), sum_congr rfl fun k hk => f1 (n k hk), sum_tri]
  --> ⊢ ∑ k ∈ range (count s), (form bb lam lower (P k) (P k) + ∑ l ∈ range k, (form bb lam lower (P k) (P l) + form bb lam lower (P l) (P k))) = basic s 1
  simp only [basic, total]; rw [Finset.mul_sum]; refine sum_congr rfl fun k hk => ?_
  --> k : ℕ;  hk : k ∈ range (count s)
  --> ⊢ form bb lam lower (P k) (P k) + … = 4 * (∑ g ∈ range 4, entry s 1 (8 * k + 2 * 0 + s) (8 * k + 2 * g + s) + 2 * ∑ l ∈ range k, ∑ g ∈ range 4, entry s 1 (8 * k + 2 * 0 + s) (8 * l + 2 * g + s))
  rw [mem_range] at hk
  --> hk : k < count s
  rw [h hk hk, mul_add, Finset.mul_sum (range k), Finset.mul_sum (range k)]; refine congrArg _ (sum_congr rfl fun l hl => ?_)
  --> l : ℕ;  hl : l ∈ range k
  --> ⊢ form bb lam lower (P k) (P l) + form bb lam lower (P l) (P k) = 4 * (2 * …)
  rw [form_symm _ _ _ (P l), h hk ((mem_range.1 hl).trans hk)]; /-> ⊢ 4 * … + 4 * ∑ g ∈ range 4, entry s 1 (8 * k + 2 * 0 + s) (8 * l + 2 * g + s) = 4 * (2 * ∑ g ∈ range 4, entry s 1 (8 * k + 2 * 0 + s) (8 * l + 2 * g + s)) -/ ring
omit F hs in
lemma gs_heat (j : ℕ) (ξ : X) : gs (Mh s j) ξ = exp (-time s j * Tk 0 (4 * π * spare s ·) ξ) := by
  rw [gs]; congr 1
  --> ⊢ -π * qf (Mh s j) ξ = -time s j * Tk 0 (fun x => 4 * π * spare s x) ξ
  simp [qf, Mh, mulVec_diagonal, heat, Tk, sum_range_succ, EuclideanSpace.norm_sq_eq, vc, dotProduct, Fin.sum_univ_three, un]; ring
lemma Phi_residual (h0 : time s 0 = 0) {j : ℕ} (hj : 0 ≤ time s j) (hp : ∀ i < 3, 0 ≤ spare s i) :
    Has (fun ξ => gs (Mh s j) ξ * dt (Res s · ξ) (Res s · ξ)) (total s (j + 2)) :=
  has_sym2 (fun g x => by rw [gs_heat, gs_heat, Tk_fl]) s (count s) (v := fun k l g => entry s (j + 2) (8 * k + 2 * 0 + s) (8 * l + 2 * g + s)) fun k hk l hl g hg =>
    (has_PV Numerics.bb lower mu (M := Mh s j) (.diagonal fun i => by have := hp i i.2; simp only [heat, Pi.zero_apply]; positivity) (SS_pos F hs k hk) (Sn_pos F hs hl hg) (CC s k) (amp (8 * l + 2 * g + s))).congr
      (fun ξ => by simp (disch := decide) only [index_eq hs hg, dt, res_fl _ _ _ _ hg])
      (by simpa [entry, SS, CC] using (element_eq h0 j (index_pos F hs hk (show 0 < 4 by norm_num)) (index_pos F hs hl hg)).symm)
end

end TQ
end

/-! ## Step 2: Temple's argument in each sector, and the conclusion -/
noncomputable section
namespace TQ
open Real Finset Numerics
open scoped RealInnerProductSpace

lemma staircase {m : ℝ → ℝ} {g : ℕ → ℝ} (hm : Antitone m) (m0 : ∀ x, 0 ≤ m x) (N : ℕ) (h : ∀ i < N, 1 ≤ g i * m (g (i + 1))) {x : ℝ} (h0 : g 0 ≤ x) (h1 : x < g N) : 1 ≤ x * m x := by
  induction N with
  --> h : ∀ i < 0, 1 ≤ g i * m (g (i + 1));  h1 : x < g 0
  | zero => linarith
  | succ N ih =>
    --> ih : (∀ i < N, 1 ≤ g i * m (g (i + 1))) → x < g N → 1 ≤ x * m x
    --> h : ∀ i < N + 1, 1 ≤ g i * m (g (i + 1));  h1 : x < g (N + 1)
    by_cases k : x < g N
    --> k : x < g N
    · exact ih (fun i hi => h i (by omega)) k
    --> k : ¬x < g N
    have a := h N (by omega)
    --> a : 1 ≤ g N * m (g (N + 1))
    have : 0 ≤ g N := by by_contra! n; /-> n : g N < 0  ⊢ False -/ nlinarith [m0 (g (N + 1))]
    exact a.trans (mul_le_mul (not_lt.1 k) (hm h1.le) (m0 _) (by linarith))

lemma sector_bound (F : Facts) {s : ℕ} (hs : s < 4) {W : St} (hW : ∀ c, Nice (W c)) (sW : Sector s W) (pW : ∀ c x, W c (-x) = (-1) ^ (s / 2) * W c x) :
    0 ≤ form bb lam lower W W := by
  obtain ⟨g, hg, g0, ge, H0⟩ := step_one F hs
  --> g : St;  hg : ∀ (c : ℕ), Dec (g c);  g0 : mix s 0 = 0 ∧ mix s 1 = 0 → ∀ (c : ℕ) (x : X), g c x = 0
  --> ge : ∀ (c : ℕ) (x : X), g c (-x) = g c x
  --> H0 : ∀ (U : St), (∀ (c : ℕ), Test (U c)) → Sector s U → (∀ (c : ℕ) (x : X), U c (-x) = (-1) ^ (s / 2) * U c x) → 0 ≤ form bb (fun i => lam i - spare s i) (level s) U U + (∑ c ∈ range 2, Pt (fun x => 1) (g c) (U c)) ^ 2
  let ℓ (U : St) := ∑ c ∈ range 2, Pt (fun _ => 1) (g c) (U c)
  have H {U : St} (hU : ∀ c, Nice (U c)) (sU : Sector s U) (pU : ∀ c x, U c (-x) = (-1) ^ (s / 2) * U c x) (h : ℓ U = 0) :
      0 ≤ form bb (fun i => lam i - spare s i) (level s) U U := by
    have : 0 ≤ _ + ℓ U ^ 2 := extend hg U hU fun V hV k => H0 V hV (fun a x => k _ _ _ _ (by simp) (sU a x)) fun a x => k _ _ _ _ (by simp) (pU a x)
    --> this : 0 ≤ form bb (fun i => lam i - spare s i) (level s) U U + ℓ U ^ 2
    simpa [h] using this
  obtain ⟨hl, hp⟩ := F.f_level s hs
  --> hl : lower ≤ level s;  hp : ∀ i < 3, 0 ≤ spare s i
  have mono {e} (he : e ≤ level s) (U : St) : form bb (fun i => lam i - spare s i) (level s) U U ≤ form bb lam e U U := by
    unfold form; gcongr with c _ i hi; /-> c : ℕ;  a✝ : c ∈ range 2;  i : ℕ;  hi : i ∈ range 3  ⊢ 0 ≤ Kn (un i) (U c) (U c) -/ exacts [Kn_nonneg _ _, sub_le_self _ (hp i (mem_range.1 hi)), Ov_nonneg _]
  by_cases l0 : ℓ W = 0
  --> l0 : ℓ W = 0
  · exact (H hW sW pW l0).trans (mono hl W)
  --> l0 : ¬ℓ W = 0
  have h2 : s < 2 := by
    by_contra h; /-> h : ¬s < 2  ⊢ False -/ exact l0 (sum_eq_zero fun c _ => int_odd fun x => by simp [ge, pW, show s / 2 = 1 by omega])
  obtain ⟨gap, t0, pos, g1, g2, b1, b2⟩ := (F.f_temple s h2).resolve_left fun h => l0 (by simp [ℓ, Pt, g0 h])
  --> gap : lower < level s;  t0 : time s 0 = 0;  pos : ∀ j < kernels s + 1, 0 ≤ time s j ∧ 0 ≤ share s j
  --> g1 : ∀ i < 15000, 1 ≤ grid s i * ∑ j ∈ range (kernels s + 1), share s j * rexp (-time s j * (grid s (i + 1) - (level s - lower)))
  --> g2 : 1 ≤ grid s 15000 * share s 0;  b1 : basic s 1 < (level s - lower) * basic s 0
  --> b2 : ∑ j ∈ range (kernels s + 1), share s j * total s (j + 2) ≤ basic s 1
  have nΦ := Phi_nice F h2
  --> nΦ : ∀ (a : ℕ), Nice (Phi s a)
  have sΦ : Sector s (Phi s) := trial_sector _ _ _ _
  have pΦ (c x) : Phi s c (-x) = (-1) ^ (s / 2) * Phi s c x := by simp [Phi, trial, symz, GG, gs_neg, Nat.div_eq_of_lt h2]
  have lΦ : ℓ (Phi s) ≠ 0 := fun h => by
    --> h : ℓ (Phi s) = 0  ⊢ False
    have := (H nΦ sΦ pΦ h).trans (mono le_rfl _)
    --> this : 0 ≤ form bb lam (level s) (Phi s) (Phi s)
    rw [form_shift bb lower, Phi_energy F h2, Phi_norm F h2] at this; /-> this : 0 ≤ basic s 1 - (level s - lower) * basic s 0 -/ linarith
  obtain ⟨t, ht⟩ : ∃ t, t * ℓ (Phi s) = ℓ W := ⟨_, div_mul_cancel₀ _ lΦ⟩
  have nU (c) := ((nΦ c).smul (-t)).add (hW c)
  --> nU : ∀ (c : ℕ), Nice fun x => -t * Phi s c x + W c x
  have h1 := H nU (fun a x => by simp only [sΦ a x, sW a x]; ring) (fun a x => by simp only [pΦ, pW]; ring) (by
    --> ⊢ (ℓ fun c x => -t * Phi s c x + W c x) = 0
    have k {U : St} (hU : ∀ c, Nice (U c)) (c) : Has _ (Pt (fun _ => 1) (g c) (U c)) := ⟨wt_one _ ((hg c).mul (hU c).2), rfl⟩
    --> k : ∀ {U : St}, (∀ (c : ℕ), Nice (U c)) → ∀ (c : ℕ), Has (fun x => (fun x => 1) x * (g c x * U c x)) (Pt (fun x => 1) (g c) (U c))
    have e (c) : Pt (fun _ => 1) (g c) (fun x => -t * Phi s c x + W c x) = _ := ((((k nΦ c).smul (-t)).add (k hW c)).congr (fun x => by ring) rfl).2
    --> e : ∀ (c : ℕ), (Pt (fun x => 1) (g c) fun x => -t * Phi s c x + W c x) = -t * Pt (fun x => 1) (g c) (Phi s c) + Pt (fun x => 1) (g c) (W c)
    simp only [ℓ, e, sum_add_distrib, ← Finset.mul_sum] at ht ⊢; /-> ht : t * ∑ c ∈ range 2, Pt (fun x => 1) (g c) (Phi s c) = ∑ c ∈ range 2, Pt (fun x => 1) (g c) (W c)  ⊢ -t * ∑ i ∈ range 2, Pt (fun x => 1) (g i) (Phi s i) + ∑ x ∈ range 2, Pt (fun x => 1) (g x) (W x) = 0 -/ linarith)
  --> h1 : 0 ≤ form bb (fun i => lam i - spare s i) (level s) (fun c x => -t * Phi s c x + W c x) fun c x => -t * Phi s c x + W c x
  have pos' (j) (hj : j ∈ range (kernels s + 1)) := pos j (mem_range.1 hj)
  --> pos' : ∀ j ∈ range (kernels s + 1), 0 ≤ time s j ∧ 0 ≤ share s j
  let m (x : ℝ) := ∑ j ∈ range (kernels s + 1), share s j * exp (-time s j * (x - (level s - lower)))
  have h3 := res_bound (b := bb) (E := lower) (E' := level s) (lam := lam) (sp := spare s) (R := Res s) (m := fun ξ => m (Tk (lower - level s) (4 * π * spare s ·) ξ)) nU
    (trial_res s (count s) (CC s) (SS_pos F h2) bb lower lam nU)
    ((Has.sum fun j hj => (Phi_residual F h2 t0 (pos' j hj).1 hp).smul (share s j)).congr (fun ξ => by
      --> ξ : X
      --> ⊢ ∑ i ∈ range (kernels s + 1), share s i * (gs (Mh s i) ξ * dt (fun x => Res s x ξ) fun x => Res s x ξ) = m (Tk (lower - level s) (fun x => 4 * π * spare s x) ξ) * dt (fun x => Res s x ξ) fun x => Res s x ξ
      rw [Finset.sum_mul]; refine sum_congr rfl fun j _ => ?_
      --> j : ℕ;  x✝ : j ∈ range (kernels s + 1)
      --> ⊢ share s j * (gs (Mh s j) ξ * …) = share s j * rexp (-time s j * (Tk (lower - level s) (fun x => 4 * π * spare s x) ξ - (level s - lower))) * …
      rw [gs_heat, mul_assoc]; congr 4; simp only [Tk]; ring) rfl) (fun ξ => by
      --> ξ : X
      --> ⊢ 0 < Tk (lower - level s) (fun x => 4 * π * spare s x) ξ ∧ 1 ≤ Tk (lower - level s) (fun x => 4 * π * spare s x) ξ * m (Tk (lower - level s) (fun x => 4 * π * spare s x) ξ)
      have x0 : level s - lower ≤ Tk (lower - level s) (4 * π * spare s ·) ξ := by
        have : 0 ≤ ∑ i ∈ range 3, 4 * π * spare s i * (π * ‖vc (un i) ξ‖ ^ 2) := sum_nonneg fun i hi => by have := hp i (mem_range.1 hi); /-> i : ℕ;  hi : i ∈ range 3;  this : 0 ≤ spare s i  ⊢ 0 ≤ 4 * π * spare s i * (π * ‖vc (un i) ξ‖ ^ 2) -/ positivity
        unfold Tk; /-> ⊢ level s - lower ≤ ∑ i ∈ range 3, (fun x => 4 * π * spare s x) i * (π * ‖vc (un i) ξ‖ ^ 2) - (lower - level s) -/ linarith
      generalize Tk _ _ ξ = x at x0
      --> x : ℝ;  x0 : level s - lower ≤ x  ⊢ 0 < x ∧ 1 ≤ x * m x
      have m0 (x j) (hj : j ∈ range (kernels s + 1)) : 0 ≤ share s j * exp (-time s j * (x - (level s - lower))) := mul_nonneg (pos' j hj).2 (exp_pos _).le
      refine ⟨by linarith, ?_⟩
      --> ⊢ 1 ≤ x * m x
      generalize 15000 = N at g1 g2
      --> N : ℕ
      --> g1 : ∀ i < N, 1 ≤ grid s i * ∑ j ∈ range (kernels s + 1), share s j * rexp (-time s j * (grid s (i + 1) - (level s - lower)))
      --> g2 : 1 ≤ grid s N * share s 0
      by_cases k : x < grid s N
      --> k : x < grid s N
      · refine staircase (m := m) (fun a b h => sum_le_sum fun j hj => mul_le_mul_of_nonneg_left (exp_le_exp.2 ?_) (pos' j hj).2) (fun x => sum_nonneg (m0 x)) N g1 (by simpa [grid] using x0) k
        --> a b : ℝ;  h : a ≤ b;  j : ℕ;  hj : j ∈ range (kernels s + 1)
        --> ⊢ -time s j * (b - (level s - lower)) ≤ -time s j * (a - (level s - lower))
        nlinarith [(pos' j hj).1]
      --> k : ¬x < grid s N
      · exact g2.trans (mul_le_mul (not_lt.1 k) (le_trans (by simp [t0]) (single_le_sum (m0 x) (mem_range.2 (Nat.succ_pos _)))) (pos 0 (by omega)).2 (by linarith))) t
  --> h3 : 0 ≤ (t ^ 2 * ∑ i ∈ range (kernels s + 1), share s i * total s (i + 2) + 2 * t * form bb lam lower (trial s (count s) (SS s) (CC s)) fun a x => -t * Phi s a x + W a x) + ((form bb lam lower (fun a x => -t * Phi s a x + W a x) fun a x => -t * Phi s a x + W a x) - form bb (fun i => lam i - spare s i) (level s) (fun a x => -t * Phi s a x + W a x) fun a x => -t * Phi s a x + W a x)
  have e := form_two bb lower lam nΦ nU t
  --> e : (form bb lam lower (fun a x => t * Phi s a x + (-t * Phi s a x + W a x)) fun a x => t * Phi s a x + (-t * Phi s a x + W a x)) = (t ^ 2 * form bb lam lower (Phi s) (Phi s) + 2 * t * form bb lam lower (Phi s) fun a x => -t * Phi s a x + W a x) + form bb lam lower (fun a x => -t * Phi s a x + W a x) fun a x => -t * Phi s a x + W a x
  rw [show (fun a x => t * Phi s a x + (-t * Phi s a x + W a x)) = W by ext; ring, Phi_energy F h2] at e
  --> e : form bb lam lower W W = (t ^ 2 * basic s 1 + …) + …
  rw [← Phi] at h3
  --> h3 : 0 ≤ (… + 2 * t * form bb lam lower (Phi s) fun a x => -t * Phi s a x + W a x) + …
  linarith [mul_le_mul_of_nonneg_left b2 (sq_nonneg t)]

lemma form_bound (F : Facts) : ∀ U : St, (∀ c, Nice (U c)) → 0 ≤ form bb lam lower U U := by
  refine of_sectors fun s hs U hU sU => ?_
  --> s : ℕ;  hs : s < 2;  U : St;  hU : ∀ (a : ℕ), Nice (U a);  sU : Sector s U
  have nN (c) : Nice fun x => U c (-x) := by
    have D {f : X → ℝ} (h : Dec f) : Dec fun x => f (-x) := by
      obtain ⟨hf, b, hb, C, hC, H⟩ := h
      --> hf : Continuous f;  b : ℝ;  hb : b > 0;  C : ℝ;  hC : C ≥ 0
      --> H : ∀ (x : X), |f x| ≤ C * rexp (-b * ‖x‖ ^ 2)
      exact ⟨hf.comp continuous_neg, b, hb, C, hC, fun x => by simpa using H (-x)⟩
    have d (x) : HasFDerivAt (fun x => U c (-x)) _ x := ((hU c).diff _).hasFDerivAt.comp x (hasFDerivAt_id x).fun_neg
    --> d : ∀ (x : X), HasFDerivAt (fun x => U c (-x)) (fderiv ℝ (U c) (-x) ∘SL (-ContinuousLinearMap.id ℝ X)) x
    exact ⟨(hU c).1.comp contDiff_neg, D (hU c).2, fun v => by simpa [(d _).fderiv] using D ((hU c).3 (-v))⟩
  let P (z : ℝ) : St := fun a x => 1 / 2 * (U a x + z * U a (-x))
  have n (z a) : Nice (P z a) := ((hU a).add ((nN a).smul _)).smul _
  have k (z) : Sector s (P z) := fun a x => by simp only [P, ← map_neg (fl 2), sU a]; /-> z : ℝ;  a : ℕ;  x : X  ⊢ 1 / 2 * ((-1) ^ (s + a) * U a x + z * ((-1) ^ (s + a) * U a (-x))) = (-1) ^ (s + a) * (1 / 2 * (U a x + z * U a (-x))) -/ ring
  have p0 (a x) : P 1 a (-x) = 1 * P 1 a x := by simp only [P, neg_neg]; /-> ⊢ 1 / 2 * (U a (-x) + 1 * U a x) = 1 * (1 / 2 * (U a x + 1 * U a (-x))) -/ ring
  have p1 (a x) : P (-1) a (-x) = -1 * P (-1) a x := by simp only [P, neg_neg]; /-> ⊢ 1 / 2 * (U a (-x) + -1 * U a x) = -1 * (1 / 2 * (U a x + -1 * U a (-x))) -/ ring
  have e : U = fun a x => 1 * P 1 a x + P (-1) a x := by ext a x; simp only [P]; /-> a : ℕ;  x : X  ⊢ U a x = 1 * (1 / 2 * (U a x + 1 * U a (-x))) + 1 / 2 * (U a x + -1 * U a (-x)) -/ ring
  clear_value P
  have o1 (w a) : Kn w (P 1 a) (P (-1) a) = 0 := int_odd fun x => by simp [inner_grd, der_neg (n _ a) (p0 a), der_neg (n _ a) (p1 a)]
  have o2 (a c) : Pt (fun _ => 1) (P 1 a) (P (-1) c) = 0 := int_odd fun x => by simp [p0, p1]
  --> o2 : ∀ (a c : ℕ), Pt (fun x => 1) (P 1 a) (P (-1) c) = 0
  have o3 (e a c) : Pt (fun x => pot bb ‖vc (ev e) x‖) (P 1 a) (P (-1) c) = 0 := int_odd fun x => by simp [p0, p1, ← rr_zero, rr_neg]
  have o : form bb lam lower (P 1) (P (-1)) = 0 := by simp [form, o1, o2, o3]
  rw [e, form_two _ _ _ (n _) (n _), o]
  --> ⊢ 0 ≤ 1 ^ 2 * form bb lam lower (P 1) (P 1) + 2 * 1 * 0 + form bb lam lower (P (-1)) (P (-1))
  linarith [sector_bound F (s := s) (by omega) (n 1) (k 1) (by simpa [Nat.div_eq_of_lt hs] using p0),
    sector_bound F (s := s + 2) (by omega) (n (-1)) (fun a x => by rw [k]; ring) (by simpa [Nat.div_eq_of_lt hs] using p1)]

theorem bounds (F : Facts) : Claim lower ∧ ¬Claim upper := by
  have e1 : bc = bb := by rw [bc, bb, show coulomb = strength by norm_num [coulomb, strength]]; /-> ⊢ 2 * strength / len = 2 * strength / length -/ rfl
  have e2 : lamb = lam := by
    ext i; rw [lamb, lam, show quarkMass = quark by norm_num [quarkMass, quark], show antiquarkMass = antiquark by norm_num [antiquarkMass, antiquark]]; /-> i : ℕ  ⊢ ((if i = 1 then 0 else 1 / quark) + if i = 0 then 0 else 1 / antiquark) / (4 * len ^ 2) = ((if i = 1 then 0 else 1 / quark) + if i = 0 then 0 else 1 / antiquark) / (4 * length ^ 2) -/ rfl
  refine ⟨claim_of (e1 ▸ e2 ▸ form_bound F), fun h => ?_⟩
  --> h : Claim upper  ⊢ False
  obtain ⟨hs, k⟩ := F.f_upper
  --> hs : best < 2;  k : basic best 1 < (upper - lower) * basic best 0
  have := of_claim h _ (Phi_nice F hs)
  --> this : 0 ≤ form bc lamb upper (Phi best) (Phi best)
  rw [e1, e2, form_shift bb lower, Phi_energy F hs, Phi_norm F hs] at this; /-> this : 0 ≤ basic best 1 - (upper - lower) * basic best 0 -/ linarith

end TQ
end

theorem main : Facts → Claim (1.2499586301444) ∧ ¬Claim (1.2499586313002) :=
  TQ.bounds
```
